# Vacuum energy of compact U(1) gauge theory: bounds proved in Lean

## Problem

I want a rigorous lower bound on the vacuum energy per plaquette of compact U(1) lattice gauge theory in two space dimensions, the simplest gauge theory in which monopoles confine charges. Each link of a square lattice has an angle, and an integer electric field E conjugate to it, and the electric field has no divergence at any site. Kogut and Susskind's Hamiltonian is H = (g²/2) Σ E² − (1/g²) Σ cos B, in units of the inverse lattice spacing. The first sum is over the links and the second over the plaquettes, and B is the oriented sum of the four angles around a plaquette. Here g² = 1. The lattice is periodic, with L × L sites, in the limit of large L. The known value, from my own quantum Monte Carlo calculation, is -0.23255.

Please use Barta's inequality, by which the ground-state energy is at least the infimum, over all configurations, of the local energy (Hφ)/φ of any positive trial function φ. The configurations can be the angles or the electric fields. I want the tightest bound that this approach can give.

## Result

The exact value is between -0.232545433632880 and -0.232545397797424. The bounds differ by 1.5e-7 of the size of the lower one. The known value quoted above is only approximate. The proof may go beyond the method asked for, which alone could give a much weaker bound.

## The claim in Lean 4

```lean
import Mathlib

/-- The square of the gauge coupling. -/
noncomputable def couplingSquared : ℝ := 1

/-- The sites of a periodic square lattice of side `L`. -/
abbrev Site (L : ℕ) := ZMod L × ZMod L

/-- The electric field on each link. The link `(x, 0)` runs from `x` to `x + (1, 0)`, and `(x, 1)`
from `x` to `x + (0, 1)`. -/
abbrev ElectricField (L : ℕ) := Site L × Fin 2 → ℤ

/-- Gauss's law: as much flux leaves each site as enters it. -/
def ObeysGauss {L : ℕ} (E : ElectricField L) : Prop :=
  ∀ x, E (x, 0) + E (x, 1) = E (x - (1, 0), 0) + E (x - (0, 1), 1)

/-- One unit of flux around the plaquette whose lower left corner is `x`. The operator `exp (i B)`
of that plaquette adds it to the electric field. -/
def loop {L : ℕ} (x : Site L) : ElectricField L :=
  Pi.single (x, 0) 1 + Pi.single (x + (1, 0), 1) 1 - Pi.single (x + (0, 1), 0) 1 -
    Pi.single (x, 1) 1

/-- A wavefunction is a finite combination of electric fields. The Hamiltonian is real, so real
amplitudes are enough. -/
abbrev Wavefunction (L : ℕ) := ElectricField L →₀ ℝ

/-- `ψ` is a normalised state with no charges. -/
def IsState {L : ℕ} (ψ : Wavefunction L) : Prop :=
  (∀ E ∈ ψ.support, ObeysGauss E) ∧ ∑ E ∈ ψ.support, ψ E ^ 2 = 1

/-- The energy ⟨ψ, H ψ⟩. For a real `ψ`, the mean of `cos B` is that of `exp (i B)`. -/
noncomputable def energy {L : ℕ} [NeZero L] (ψ : Wavefunction L) : ℝ :=
  ∑ E ∈ ψ.support, ψ E *
    (couplingSquared / 2 * (∑ l, (E l : ℝ) ^ 2) * ψ E - (∑ x, ψ (E + loop x)) / couplingSquared)

/-- On every large enough lattice, every state's energy per plaquette is at least `bound`. -/
def Claim (bound : ℝ) : Prop :=
  ∀ᶠ L : ℕ in Filter.atTop, ∀ [NeZero L], ∀ ψ : Wavefunction L, IsState ψ →
    L ^ 2 * bound ≤ energy ψ
```

## Numerical facts

These assertions were checked in ball arithmetic. The proof assumes them, as the proposition `Facts` about exact real numbers, with their definitions in the namespace `Numerics`. A body of `...` stands for an array in the certificate.

```python
# Written by solver/gen_numerics.py. solver/README.md has the argument.
bits = 128
gsq = 1 / 1
gam = gsq ** 2 / 2

# Roughly the floor. The proof doesn't rely on what it returns.
def bisect(y: Nat, x: Real, i: Nat, j: Nat) -> Nat:
    return i if y == 0 else bisect(y - 1, x, i + j if real(i + j) < x else i, j // 2)
def nearest(x: Real) -> Nat:
    return bisect(64, x + 0.4999991234567891, 0, 9223372036854775808)

# ---- Clusters. Cluster k has the Hamiltonian n.Qm.n - sum Jv cos(theta), whose lowest energy is between lb and ub.
def nodes() -> Nat: ...
def size(i: Nat) -> Nat: ...
def qAt(i: Nat) -> Nat: ...
def jAt(i: Nat) -> Nat: ...
def rule(i: Nat) -> Nat: ...
def mode(i: Nat) -> Nat: ...
def ref(i: Nat, j: Nat) -> Nat: ...
def window(i: Nat, j: Nat) -> Nat: ...
def qData(i: Nat) -> Real: ...
def jData(i: Nat) -> Real: ...
def lb(i: Nat) -> Real: ...
def ub(i: Nat) -> Real: ...

def Qm(k: Nat, i: Nat, j: Nat) -> Real:
    x = size(k) - 1 - min(i, j)
    return qData(qAt(k) + x * (x + 1) // 2 + (size(k) - 1 - max(i, j)))
def Jv(k: Nat, i: Nat) -> Real:
    return jData(jAt(k) + i)
def sumJ(k: Nat) -> Real:
    return sum(Jv(k, i) for i in range(size(k)))
assert all(psd(size(k), lambda i, j: Qm(k, i, j)) and all(0 <= Jv(k, i) for i in range(size(k))) and (rule(k) == 1 or rule(k) == 2 or mode(k) == 2 or lb(k) <= -sumJ(k)) and (mode(k) == 1 or 0 <= ub(k)) for k in range(nodes()))

# ---- Rule 1: Barta's inequality. The trial function comes from Gauss-Seidel sweeps, which the proof needn't know.
def reach(i: Nat) -> Nat: ...
def sweeps(i: Nat) -> Nat: ...
def trialE(i: Nat) -> Nat: ...
def trialRate(i: Nat) -> Nat: ...
def smallest() -> Nat: ...

def base(k: Nat) -> Nat:
    return 2 * reach(k) + 1
@table(nodes(), smallest() + 1)
def place(k: Nat, j: Nat) -> Nat:
    return base(k) ** j
def digit(k: Nat, x: Nat, j: Nat) -> Nat:
    return x // place(k, j) % base(k)
def configs(k: Nat) -> Nat:
    return place(k, size(k)) if rule(k) == 1 else 0
@table(nodes(), smallest(), smallest())
def roughQ(k: Nat, i: Nat, j: Nat) -> Nat:
    return nearest((Qm(k, i, j) + 1024) * 4194304) if rule(k) == 1 and max(i, j) < size(k) else 0
@table(nodes(), smallest())
def roughJ(k: Nat, i: Nat) -> Nat:
    return nearest(Jv(k, i) * 2097152) if rule(k) == 1 and i < size(k) else 0

@table(nodes() + 1)
def configStart(x: Nat) -> Nat:
    i = x - 1
    return 0 if x == 0 else configStart(x - 1) + configs(i)
def configSearch(y: Nat, x: Nat, i: Nat, j: Nat) -> Nat:
    h = (i + j) // 2
    return i if y == 0 else i if h == i else configSearch(y - 1, x, h, j) if configStart(h) <= x else configSearch(y - 1, x, i, h)
def configOwner(x: Nat) -> Nat:
    return configSearch(40, x, 0, nodes())

@table(nodes() + 1)
def sweepStart(x: Nat) -> Nat:
    i = x - 1
    return 0 if x == 0 else sweepStart(x - 1) + configs(i) * sweeps(i)
def sweepSearch(y: Nat, x: Nat, i: Nat, j: Nat) -> Nat:
    h = (i + j) // 2
    return i if y == 0 else i if h == i else sweepSearch(y - 1, x, h, j) if sweepStart(h) <= x else sweepSearch(y - 1, x, i, h)
def sweepOwner(x: Nat) -> Nat:
    return sweepSearch(40, x, 0, nodes())

@table(configStart(nodes()))
def roughV(y: Nat) -> Nat:
    k = configOwner(y)
    x = y - configStart(k)
    def pair(i: Nat, j: Nat) -> Nat:
        a = digit(k, x, i)
        b = digit(k, x, j)
        h = reach(k)
        return roughQ(k, i, j) * (a * b + 2 * h * h - h * (a + b)) + 4294967296 * (h * (a + b) - a * b) + (8589934592 - roughQ(k, i, j)) * h * h
    return sum(pair(i, j) for i in range(size(k)) for j in range(size(k))) - 12884901888 * (reach(k) * size(k)) ** 2
@table(sweepStart(nodes()))
def sweep(y: Nat) -> Nat:
    k = sweepOwner(y)
    n = configs(k)
    x = (y - sweepStart(k)) % n
    v = roughV(configStart(k) + x)
    h = 2 * reach(k)
    def back(j: Nat) -> Nat:
        return 0 if y == 0 else sweep(y - 1 - j)
    def near(j: Nat, a: Nat) -> Nat:
        return roughJ(k, j) * (back((place(k, j) if 0 < a else n) - 1) + back((n - place(k, j) if a < h else n) - 1))
    return 2 ** (35 - v // trialRate(k)) if y < sweepStart(k) + n else sum(near(j, digit(k, x, j)) for j in range(size(k))) // (v + trialE(k)) + 200
def phi(k: Nat, x: Nat) -> Nat:
    return sweep(sweepStart(k + 1) - configs(k) + x) + 1
def localEnergy(k: Nat, x: Nat) -> Real:
    @table(size(k))
    def n(i: Nat) -> Real:
        return real(digit(k, x, i)) - reach(k)
    return sum(n(i) * sum(Qm(k, i, j) * n(j) for j in range(size(k))) for i in range(size(k))) - sum(Jv(k, j) * real(phi(k, x + place(k, j) if digit(k, x, j) + 1 < base(k) else x) + phi(k, x - place(k, j) if 0 < digit(k, x, j) else x)) for j in range(size(k))) / 2 / phi(k, x)
def farSlope(k: Nat) -> Real:
    return (lb(k) + sumJ(k)) / (real(reach(k)) + 1) ** 2
assert all(rule(k) != 1 or (0 <= farSlope(k) and all(psd(size(k), lambda i, j: Qm(k, i, j) - (farSlope(k) if i == h and j == h else 0)) for h in range(size(k))) and all(lb(k) <= localEnergy(k, x) for x in range(place(k, size(k))))) for k in range(nodes()))

# ---- Rule 2: Ginibre's inequality removes the first plaquette, using a softer window around it.
# If the window is the whole cluster, this only puts the plaquettes in another order.
def isRest(k: Nat, r: Nat) -> Nat:
    return 1 if size(r) + 1 == size(k) and all(Jv(r, i) == Jv(k, i + 1) and all(Qm(r, i, j) == Qm(k, i + 1, j + 1) for j in range(size(r))) for i in range(size(r))) else 0
def spread(k: Nat, i: Nat, j: Nat) -> Real:
    return sum(sum(Qm(ref(k, 1), x, y) if window(k, y) == j else 0 for y in range(size(ref(k, 1)))) if window(k, x) == i else 0 for x in range(size(ref(k, 1))))
assert all(rule(k) != 2 or (all(ref(k, x) < k for x in range(3)) and all(window(k, x) < size(k) and Jv(k, window(k, x)) == Jv(ref(k, 1), x) and all(window(k, y) != window(k, x) for y in range(x)) for x in range(size(ref(k, 1)))) and psd(size(k), lambda i, j: Qm(k, i, j) - spread(k, i, j)) and (lb(k) <= lb(ref(k, 1)) if size(ref(k, 1)) == size(k) else isRest(k, ref(k, 0)) == 1 and isRest(ref(k, 1), ref(k, 2)) == 1 and window(k, 0) == 0 and lb(k) <= lb(ref(k, 0)) + lb(ref(k, 1)) - ub(ref(k, 2)))) for k in range(nodes()))

# ---- Matrix product states. Up to `word`, this only unpacks them, and the proof doesn't rely on how.
def states(i: Nat) -> Nat: ...
def band(i: Nat) -> Nat: ...
def span(i: Nat) -> Nat: ...
def dimData(i: Nat) -> Nat: ...
def topData(i: Nat) -> Nat: ...
def naData(i: Nat, j: Nat) -> Nat: ...
def hasCol(i: Nat) -> Nat: ...
def pushData(i: Nat) -> Nat: ...
def heldData(i: Nat, j: Nat) -> Nat: ...
def basisOf(i: Nat) -> Nat: ...
def stepData(i: Nat) -> Nat: ...
def mostStates() -> Nat: ...
def mostBand() -> Nat: ...
def mostSpan() -> Nat: ...
def basisData(i: Nat, j: Nat, x: Nat, y: Nat) -> Real: ...

def length(k: Nat) -> Nat:
    return 0 if mode(k) == 0 else size(k)

@table(nodes() + 1)
def siteStart(x: Nat) -> Nat:
    i = x - 1
    return 0 if x == 0 else siteStart(x - 1) + length(i)
def siteSearch(y: Nat, x: Nat, i: Nat, j: Nat) -> Nat:
    h = (i + j) // 2
    return i if y == 0 else i if h == i else siteSearch(y - 1, x, h, j) if siteStart(h) <= x else siteSearch(y - 1, x, i, h)
def siteOwner(x: Nat) -> Nat:
    return siteSearch(40, x, 0, nodes())

sites = siteStart(nodes())
def site(k: Nat, i: Nat) -> Nat:
    return siteStart(k) + min(i, size(k) - 1)
def dim(k: Nat, i: Nat) -> Nat:
    return 1 if i == 0 else dimData(site(k, i - 1))
def na(k: Nat, i: Nat, s: Nat) -> Nat:
    return naData(site(k, i), s)
@table(sites, mostStates() + 1)
def rowSum(u: Nat, s: Nat) -> Nat:
    return sum(naData(u, t) for t in range(s))
def rows(k: Nat, i: Nat) -> Nat:
    return rowSum(site(k, i), mostStates())

@table(sites + 1)
def rowStart(x: Nat) -> Nat:
    i = x - 1
    return 0 if x == 0 else rowStart(x - 1) + rowSum(i, mostStates())
def rowSearch(y: Nat, x: Nat, i: Nat, j: Nat) -> Nat:
    h = (i + j) // 2
    return i if y == 0 else i if h == i else rowSearch(y - 1, x, h, j) if rowStart(h) <= x else rowSearch(y - 1, x, i, h)
def rowOwner(x: Nat) -> Nat:
    return rowSearch(40, x, 0, sites)

@table(rowStart(sites))
def rowState(r: Nat) -> Nat:
    u = rowOwner(r)
    return sum(1 if rowStart(u) + rowSum(u, s + 1) <= r else 0 for s in range(mostStates()))

@table(sites + 1)
def bondStart(x: Nat) -> Nat:
    i = x - 1
    return 0 if x == 0 else bondStart(x - 1) + 2 * dimData(i)
def bondSearch(y: Nat, x: Nat, i: Nat, j: Nat) -> Nat:
    h = (i + j) // 2
    return i if y == 0 else i if h == i else bondSearch(y - 1, x, h, j) if bondStart(h) <= x else bondSearch(y - 1, x, i, h)
def bondOwner(x: Nat) -> Nat:
    return bondSearch(40, x, 0, sites)

@table(sites + 1)
def cellStart(x: Nat) -> Nat:
    i = x - 1
    return 0 if x == 0 else cellStart(x - 1) + 2 * states(siteOwner(i)) * dimData(i)
def cellSearch(y: Nat, x: Nat, i: Nat, j: Nat) -> Nat:
    h = (i + j) // 2
    return i if y == 0 else i if h == i else cellSearch(y - 1, x, h, j) if cellStart(h) <= x else cellSearch(y - 1, x, i, h)
def cellOwner(x: Nat) -> Nat:
    return cellSearch(40, x, 0, sites)

@table(cellStart(sites) + 1)
def columnStart(x: Nat) -> Nat:
    i = x - 1
    return 0 if x == 0 else columnStart(x - 1) + hasCol(i)
def columnSearch(y: Nat, x: Nat, i: Nat, j: Nat) -> Nat:
    h = (i + j) // 2
    return i if y == 0 else i if h == i else columnSearch(y - 1, x, h, j) if columnStart(h) <= x else columnSearch(y - 1, x, i, h)
def columnOwner(x: Nat) -> Nat:
    return columnSearch(40, x, 0, cellStart(sites))

columns = columnStart(cellStart(sites))
def firstCol(k: Nat, i: Nat) -> Nat:
    return columnStart(cellStart(site(k, i)))
def cols(k: Nat, i: Nat) -> Nat:
    return (columnStart(cellStart(site(k, i) + 1)) - firstCol(k, i)) // 2
# For a site, left parity, local state and right state: 0 if that column of the tensor is empty, or else 1 + its number.
@table(cellStart(sites))
def colAt(x: Nat) -> Nat:
    u = cellOwner(x)
    h = (cellStart(u) + cellStart(u + 1)) // 2
    return hasCol(x) * (columnStart(x + 1) - columnStart(cellStart(u) if x < h else h))
def steps(u: Nat, p: Nat, b: Nat) -> Nat:
    x = stepData(bondStart(u) + p * dimData(u) + b)
    return (16 + x % 16) * 2 ** (x // 16) // 16
def gauge(u: Nat, b: Nat) -> Nat:
    return 1 if b < topData(u) else 4
# A column's site, left parity, place in its block, right state, length, number of unscaled left states, and divisor.
@table(columns, 7)
def column(c: Nat, x: Nat) -> Nat:
    y = columnOwner(c)
    u = cellOwner(y)
    b = (y - cellStart(u)) % dimData(u)
    s = (y - cellStart(u)) // dimData(u) % states(siteOwner(u))
    p = (y - cellStart(u)) // dimData(u) // states(siteOwner(u))
    return u if x == 0 else p if x == 1 else c - columnStart(y - b) if x == 2 else b if x == 3 else naData(u, s) if x == 4 else (1 if siteStart(siteOwner(u)) == u else topData(u - 1)) if x == 5 else steps(u, (p + s) % 2, b)

@table(columns + 1)
def entryStart(x: Nat) -> Nat:
    i = x - 1
    return 0 if x == 0 else entryStart(x - 1) + column(i, 4)
def entrySearch(y: Nat, x: Nat, i: Nat, j: Nat) -> Nat:
    h = (i + j) // 2
    return i if y == 0 else i if h == i else entrySearch(y - 1, x, h, j) if entryStart(h) <= x else entrySearch(y - 1, x, i, h)
def entryOwner(x: Nat) -> Nat:
    return entrySearch(40, x, 0, columns)

def stream(i: Nat) -> Nat: ...
def context(i: Nat) -> Nat: ...
def tokenLog(i: Nat) -> Nat: ...
def frequency(i: Nat, j: Nat) -> Nat: ...
@table(114, 121)
def below(c: Nat, t: Nat) -> Nat:
    return sum(frequency(c, j) for j in range(t))
@table(114, 16384)
def token(c: Nat, x: Nat) -> Nat:
    return sum(1 if below(c, t + 1) <= x else 0 for t in range(120))
@table(33)
def two(n: Nat) -> Nat:
    return 2 ** n
@table(32768)
def lacking(x: Nat) -> Nat:
    return sum(1 if x * two(n) < 16384 else 0 for n in range(14))
def read(x: Nat, n: Nat) -> Nat:
    return (stream(x // 32) + 4294967296 * stream(x // 32 + 1)) // two(x % 32) % two(n)
@table(entryStart(columns))
def position(x: Nat) -> Nat:
    c = entryOwner(x)
    return x - entryStart(c) + 1024 * (column(c, 2) + 1024 * column(c, 4))
# Entry 2x is the decoder's state after value x. Entry 2x + 1 is that value and two running means of the values' sizes.
@table(2 * entryStart(columns))
def decoded(y: Nat) -> Nat:
    def back(j: Nat) -> Nat:
        return 0 if y == 0 else decoded(y - 1 - (j + y % 2))
    old = 1048576 + read(0, 20) + 85899345920 if y < 2 else back(1)
    a = position(y // 2) % 1024
    b = position(y // 2) // 1024 % 1024
    r = 0 if b == 0 else back(position(y // 2) // 1048576 * 2 - 2) % 4096
    m = 4096 if a == 0 else back(0) // 4096 % 8192
    c = context(min(r + m - 4096, 4095))
    t = token(c, old % 16384)
    s = frequency(c, t) * (old % 4294967296 // 16384) + old % 16384 - below(c, t)
    n = lacking(s // 64)
    e = t // 4 - 1
    x = old // 4294967296
    return s * two(n) + read(x, n) + 4294967296 * (x + n + (0 if t == 0 else e + 1)) if y % 2 == 0 else (r * min(b, 9) + tokenLog(t) + min(b, 9) // 2) // min(b + 1, 10) + 4096 * ((m * min(a, 11) + 4096 + tokenLog(t) + min(a, 11) // 2 - r) // min(a + 1, 12) + 8192 * (0 if t == 0 else (t - 4 * e) * two(e + 1) + read(x + n, e + 1) - 1))
def value(x: Nat) -> Nat:
    return decoded(2 * x + 1) // 33554432

# Each column has four lists: of small and large positive entries, then of small and large negative ones.
def kindOf(v: Nat, g: Nat) -> Nat:
    return 4 if v == 0 else (v + 1) % 2 * 2 + (0 if v < 255 and g == 1 else 1)
# The left states from plainFrom to plainTo have the same scale as the column's right state.
def plainFrom(c: Nat) -> Nat:
    return 0 if gauge(column(c, 0), column(c, 3)) == 1 else column(c, 5)
def plainTo(c: Nat) -> Nat:
    return column(c, 5) if gauge(column(c, 0), column(c, 3)) == 1 else 512
@table(4 * columns)
def words(l: Nat) -> Nat:
    x = entryStart(l // 4)
    i = plainFrom(l // 4)
    j = plainTo(l // 4)
    n = sum(1 if kindOf(value(x + a), 1 if i <= a and a < j else 0) == l % 4 else 0 for a in range(column(l // 4, 4)))
    return n if l % 2 == 1 else (n + 3) // 4

@table(4 * columns + 1)
def wordStart(x: Nat) -> Nat:
    i = x - 1
    return 0 if x == 0 else wordStart(x - 1) + words(i)
def wordSearch(y: Nat, x: Nat, i: Nat, j: Nat) -> Nat:
    h = (i + j) // 2
    return i if y == 0 else i if h == i else wordSearch(y - 1, x, h, j) if wordStart(h) <= x else wordSearch(y - 1, x, i, h)
def wordOwner(x: Nat) -> Nat:
    return wordSearch(40, x, 0, 4 * columns)

def find(r: Nat, n: Nat, x: Nat, i: Nat, j: Nat, t: Nat) -> Nat:
    return 0 if r == 0 else find(r - 1, n, x, i, j, t) if kindOf(value(x + r - 1), 1 if i < r and r <= j else 0) != t else r if n == 0 else find(r - 1, n - 1, x, i, j, t)
@table(wordStart(4 * columns))
def word(y: Nat) -> Nat:
    l = wordOwner(y)
    c = l // 4
    x = entryStart(c)
    def after(r: Nat, n: Nat) -> Nat:
        return find(r, n, x, plainFrom(c), plainTo(c), l % 4)
    def small(r: Nat) -> Nat:
        return 0 if r == 0 else r - 1 + 512 * ((value(x + r - 1) + 1) // 2)
    r0 = after(column(c, 4), (y - wordStart(l)) * (1 if l % 2 == 1 else 4))
    r1 = after(r0 - 1, 0)
    r2 = after(r1 - 1, 0)
    return small(r0) + 65536 * (small(r1) + 65536 * (small(r2) + 65536 * small(after(r2 - 1, 0)))) if l % 2 == 0 else r0 - 1 + 512 * ((value(x + r0 - 1) + 1) // 2 * (2147483648 * (1 if r0 <= column(c, 5) else 4) // gauge(column(c, 0), column(c, 3))) // column(c, 6))
@table(2 * columns)
def divisor(l: Nat) -> Nat:
    return column(l // 2, 6) - 1 + 1
@table(2 * columns)
def header(l: Nat) -> Nat:
    return words(2 * l) + 1024 * (words(2 * l + 1) + 1024 * wordStart(2 * l))
def smalls(l: Nat) -> Nat:
    return header(l) % 1024
def larges(l: Nat) -> Nat:
    return header(l) // 1024 % 1024
def smallAt(l: Nat) -> Nat:
    return header(l) // 1048576
def largeAt(l: Nat) -> Nat:
    return smallAt(l) + smalls(l)

# Fixed-point arithmetic. A Nat x stands for x - 2^59.
def mulFine(x: Nat, v: Nat) -> Nat:
    return x // 2147483648 * v + x % 2147483648 * (v // 2147483648) + x % 2147483648 * (v % 2147483648) // 2147483648
def mulWide(x: Nat, v: Nat) -> Nat:
    return x // 268435456 * (v // 268435456) + (x // 268435456 * (v % 268435456) + x % 268435456 * (v // 268435456) + x % 268435456 * (v % 268435456) // 268435456) // 268435456
def scaled(x: Nat, v: Nat) -> Nat:
    return x // v * 512 + x % v * 512 // v
def dotZero(w: Nat, q: Nat, l: Nat) -> Nat:
    def four(y: Nat) -> Nat:
        x = word(y)
        r = q
        return 576460752303423488 // 512 * (x // 512 % 128) + 576460752303423488 // 512 * (x // 33554432 % 128) + 576460752303423488 // 512 * (x // 2199023255552 % 128) + 576460752303423488 // 512 * (x // 144115188075855872 % 128) if w == 1 else 576460752303423488 // 512 * (x // 512 % 128) + 576460752303423488 // 512 * (x // 33554432 % 128) + 576460752303423488 // 512 * (x // 2199023255552 % 128) + 576460752303423488 // 512 * (x // 144115188075855872 % 128)
    def one(x: Nat) -> Nat:
        r = q
        return mulFine(576460752303423488 if w == 1 else 576460752303423488, x // 512)
    h = header(l)
    x0 = h // 1048576
    x1 = x0 + h % 1024
    return scaled(sum(four(x0 + y) for y in range(h % 1024)), divisor(l)) + (0 if h // 1024 % 1024 == 0 else sum(one(word(x1 + y)) for y in range(h // 1024 % 1024)))
@table(2 * columns)
def bias(l: Nat) -> Nat:
    return dotZero(0, 0, l + 1 - 2 * (l % 2)) - dotZero(0, 0, l)
def smallSum(l: Nat) -> Real:
    return sum(word(smallAt(l) + y) // (65536 ** j * 512) % 128 for y in range(smalls(l)) for j in range(4)) / divisor(l)
def largeSum(l: Nat) -> Real:
    return sum(word(largeAt(l) + y) // 512 for y in range(larges(l))) / 2147483648
@table(columns)
def colNorm(l: Nat) -> Real:
    return smallSum(2 * l) + largeSum(2 * l) + (smallSum(2 * l + 1) + largeSum(2 * l + 1))
def listError(l: Nat) -> Real:
    return 512 * smallSum(l) + 1 + larges(l)
@table(columns)
def colError(l: Nat) -> Real:
    return max(listError(2 * l), listError(2 * l + 1)) + 8 + abs(real(bias(2 * l)) - bias(2 * l + 1) + 576460752303423488 * (smallSum(2 * l) + largeSum(2 * l) - (smallSum(2 * l + 1) + largeSum(2 * l + 1))))
def listFits(l: Nat, n: Nat) -> Nat:
    return 1 if all(word(smallAt(l) + y) // 65536 ** j % 512 < n for y in range(smalls(l)) for j in range(4)) and all(word(largeAt(l) + y) % 512 < n for y in range(larges(l))) else 0
def colNo(k: Nat, i: Nat, p: Nat, s: Nat, b: Nat) -> Nat:
    return colAt(cellStart(site(k, i)) + ((p + s) % 2 * states(k) + s) * dim(k, i + 1) + b)
def colOf(k: Nat, i: Nat, p: Nat, s: Nat, b: Nat) -> Nat:
    return firstCol(k, i) + (p + s) % 2 * cols(k, i) + (colNo(k, i, p, s, b) - 1)

# ---- Contraction z = 0 bounds the norm of a state from below. For z = 1 and 2 it bounds that of (H - target) times it
# from above, and for z = 2 the norm is weighted by a product of decaying functions of the plaquettes' levels.
def unit(i: Nat, j: Nat) -> Nat: ...
def copyCount(i: Nat) -> Nat: ...
def mixedCount(i: Nat) -> Nat: ...
def mixedOut(i: Nat, j: Nat) -> Nat: ...
def mixedIndex(i: Nat, j: Nat) -> Nat: ...
def slotCount(i: Nat) -> Nat: ...
def slotData(i: Nat, j: Nat) -> Nat: ...
def slotIndex(i: Nat, j: Nat) -> Nat: ...
def terms(i: Nat) -> Nat: ...
def termData(i: Nat) -> Nat: ...
def scale(i: Nat, j: Nat) -> Real: ...
def shift(i: Nat) -> Real: ...
def share(i: Nat) -> Real: ...
def level(i: Nat, j: Nat) -> Real: ...
def decay(i: Nat) -> Real: ...
def weight(i: Nat) -> Real: ...
def gap(i: Nat) -> Real: ...
def mass(i: Nat) -> Real: ...
def chanWeight(i: Nat, j: Nat, x: Nat) -> Real: ...

def chans(k: Nat, z: Nat) -> Nat:
    return 1 if z == 0 else band(k) + 2
def par(k: Nat, c: Nat) -> Nat:
    return 1 if 0 < c and c <= band(k) else 0
def push(k: Nat, i: Nat) -> Nat:
    return pushData(site(k, i))
def held(k: Nat, i: Nat, c: Nat) -> Nat:
    return 0 if i == 0 else i - heldData(site(k, i - 1), c - 1)
def link(k: Nat, i: Nat, c: Nat) -> Real:
    return Qm(k, held(k, i, c) - 1, i) + Qm(k, i, held(k, i, c) - 1) if 0 < held(k, i, c) else 0
def source(k: Nat, i: Nat, e: Nat) -> Nat:
    return e - push(k, i) if e <= band(k) else 0
def sources(k: Nat, e: Nat) -> Nat:
    return 1 if e <= band(k) else band(k) + 2
def heights(k: Nat) -> Nat:
    return 2 * span(k) + 1
def vec(k: Nat, i: Nat, s: Nat, h: Nat) -> Real:
    return basisData(basisOf(site(k, i)), s, h, 0) + basisData(basisOf(site(k, i)), s, h, 1) if 0 < h and h < 2 * span(k) else 0
def target(k: Nat, z: Nat) -> Real:
    return (ub(k) if mode(k) == 1 else lb(k)) + (shift(k) if z == 1 else 0)
def mu(k: Nat, z: Nat, i: Nat) -> Real:
    return share(site(k, i)) + (target(k, z) - sum(share(site(k, j)) for j in range(size(k))) if i == size(k) - 1 else 0)
def lev(k: Nat, i: Nat, t: Nat) -> Real:
    return level(site(k, i), t)
def damp(k: Nat, i: Nat, t: Nat) -> Real:
    return exp(-decay(k) * (lev(k, i, t) - lev(k, i, 0)))
almost = 0.99999999999999999
def proj(k: Nat, i: Nat, t: Nat, h: Nat, g: Nat) -> Real:
    return almost * (vec(k, i, t, h) * vec(k, i, t, g))
def metric(k: Nat, z: Nat, i: Nat, h: Nat, g: Nat) -> Real:
    return (damp(k, i, states(k)) if h == g else 0) + sum((damp(k, i, t) - damp(k, i, states(k))) * proj(k, i, t, h, g) for t in range(states(k))) if z == 2 else real(1) if h == g else real(0)
# The local operator of step x of the matrix product operator, applied to local state s, at height h - span.
def act(k: Nat, z: Nat, i: Nat, x: Nat, s: Nat, h: Nat) -> Real:
    n = real(h) - span(k)
    v = vec(k, i, s, h)
    c = x - (band(k) + 1)
    return (n * v if x == 1 and push(k, i) == 1 else v) if x <= band(k) else scale(k, z) * ((Qm(k, i, i) * n ** 2 - mu(k, z, i)) * v - Jv(k, i) / 2 * (vec(k, i, s, h + 1) + vec(k, i, s, h - 1))) if c == 0 else scale(k, z) * link(k, i, c) * n * v if c <= band(k) else v

@table(nodes() + 1)
def jobStart(x: Nat) -> Nat:
    i = x - 1
    return 0 if x == 0 else jobStart(x - 1) + length(i) * (mode(i) + 1)
def jobSearch(y: Nat, x: Nat, i: Nat, j: Nat) -> Nat:
    h = (i + j) // 2
    return i if y == 0 else i if h == i else jobSearch(y - 1, x, h, j) if jobStart(h) <= x else jobSearch(y - 1, x, i, h)
def jobOwner(x: Nat) -> Nat:
    return jobSearch(40, x, 0, nodes())

jobs = jobStart(nodes())
def job(k: Nat, z: Nat, i: Nat) -> Nat:
    return jobStart(k) + z * size(k) + min(i, size(k) - 1)
@table(jobs)
def jobK(v: Nat) -> Nat:
    return jobOwner(v)
def jobZ(v: Nat) -> Nat:
    return (v - jobStart(jobK(v))) // size(jobK(v))
def jobI(v: Nat) -> Nat:
    return (v - jobStart(jobK(v))) % size(jobK(v))
def inUse(v: Nat, x: Nat, s: Nat, h: Nat) -> Nat:
    return 1 if x < 2 * chans(jobK(v), jobZ(v)) - 1 and s < states(jobK(v)) and h < heights(jobK(v)) else 0
@table(jobs, 2 * mostSpan() + 1, 2 * mostSpan() + 1)
def metricT(v: Nat, h: Nat, g: Nat) -> Real:
    return metric(jobK(v), jobZ(v), jobI(v), h, g)
@table(jobs, 2 * mostBand() + 3, mostStates(), 2 * mostSpan() + 1)
def actT(v: Nat, x: Nat, s: Nat, h: Nat) -> Real:
    return act(jobK(v), jobZ(v), jobI(v), x, s, h)
@table(jobs, 2 * mostBand() + 3, mostStates(), 2 * mostSpan() + 1)
def actZ(v: Nat, x: Nat, s: Nat, h: Nat) -> Real:
    return sum(metricT(v, h, g) * actT(v, x, s, g) for g in range(heights(jobK(v))))
def mixer(v: Nat, x: Nat, y: Nat, s: Nat, t: Nat) -> Real:
    return sum(actT(v, x, s, h) * actZ(v, y, t, h) for h in range(heights(jobK(v))))

# Bookkeeping of pairs of channels, and the rounded nonzero entries of `mixer`. The proof uses only what is asserted.
def rank(k: Nat, e: Nat) -> Nat:
    return band(k) - e if e <= band(k) else e
def before(k: Nat, c: Nat, a: Nat, e: Nat, b: Nat) -> Nat:
    return 1 if rank(k, c) < rank(k, e) or (c == e and a <= b) else 0
def outs(k: Nat, z: Nat, i: Nat) -> Nat:
    return chans(k, z) * (chans(k, z) + 1) // 2 if i < size(k) else 0
def outOf(k: Nat, z: Nat, c: Nat, e: Nat) -> Nat:
    return 0 if z == 0 else rank(k, e) * (rank(k, e) + 1) // 2 + rank(k, c)
@table(136)
def root(o: Nat) -> Nat:
    return sum(1 if (j + 1) * (j + 2) // 2 <= o else 0 for j in range(16))
def outA(k: Nat, z: Nat, o: Nat) -> Nat:
    return 0 if z == 0 else rank(k, o - root(o) * (root(o) + 1) // 2)
def outB(k: Nat, z: Nat, o: Nat) -> Nat:
    return 0 if z == 0 else rank(k, root(o))
def slots(k: Nat, z: Nat, i: Nat) -> Nat:
    return slotCount(job(k, z, i)) if i < size(k) else 0
def slotA(k: Nat, z: Nat, i: Nat, t: Nat) -> Nat:
    return slotData(job(k, z, i), t) // (mostBand() + 2)
def slotB(k: Nat, z: Nat, i: Nat, t: Nat) -> Nat:
    return slotData(job(k, z, i), t) % (mostBand() + 2)
def copied(k: Nat, z: Nat, i: Nat) -> Nat:
    return copyCount(job(k, z, i)) if i < size(k) else 0
def mixed(k: Nat, z: Nat, i: Nat) -> Nat:
    return mixedCount(job(k, z, i)) if i < size(k) else 0
@table(jobs, (mostBand() + 2) ** 2)
def slotPar(v: Nat, t: Nat) -> Nat:
    return par(jobK(v), slotA(jobK(v), jobZ(v), jobI(v), t)) + par(jobK(v), slotB(jobK(v), jobZ(v), jobI(v), t))
@table(jobs, (mostBand() + 2) ** 2)
def slotOut(v: Nat, t: Nat) -> Nat:
    return outOf(jobK(v), jobZ(v), slotA(jobK(v), jobZ(v), jobI(v), t), slotB(jobK(v), jobZ(v), jobI(v), t))
@table(jobs, 136)
def outPar(v: Nat, o: Nat) -> Nat:
    return par(jobK(v), outA(jobK(v), jobZ(v), o)) + par(jobK(v), outB(jobK(v), jobZ(v), o))

@table(jobs + 1)
def mixRowStart(x: Nat) -> Nat:
    i = x - 1
    return 0 if x == 0 else mixRowStart(x - 1) + outs(jobK(i), jobZ(i), 0) * states(jobK(i))
def mixRowSearch(y: Nat, x: Nat, i: Nat, j: Nat) -> Nat:
    h = (i + j) // 2
    return i if y == 0 else i if h == i else mixRowSearch(y - 1, x, h, j) if mixRowStart(h) <= x else mixRowSearch(y - 1, x, i, h)
def mixRowOwner(x: Nat) -> Nat:
    return mixRowSearch(40, x, 0, jobs)

@table(mixRowStart(jobs) + 1)
def termStart(x: Nat) -> Nat:
    i = x - 1
    return 0 if x == 0 else termStart(x - 1) + terms(i)
def termSearch(y: Nat, x: Nat, i: Nat, j: Nat) -> Nat:
    h = (i + j) // 2
    return i if y == 0 else i if h == i else termSearch(y - 1, x, h, j) if termStart(h) <= x else termSearch(y - 1, x, i, h)
def termOwner(x: Nat) -> Nat:
    return termSearch(40, x, 0, mixRowStart(jobs))

allTerms = termStart(mixRowStart(jobs))
def firstRow(k: Nat, z: Nat, i: Nat) -> Nat:
    return mixRowStart(job(k, z, i))
def termA(x: Nat) -> Nat:
    return termData(x) // 512
def termB(x: Nat) -> Nat:
    return termData(x) // 32 % 16
def termPart(x: Nat, j: Nat) -> Nat:
    y = termOwner(x)
    v = mixRowOwner(y)
    k = jobK(v)
    i = jobI(v)
    c = outA(k, jobZ(v), (y - mixRowStart(v)) // states(k))
    e = outB(k, jobZ(v), (y - mixRowStart(v)) // states(k))
    r = 0 if j == 0 else mixer(v, c + termA(x), e + termB(x), (y - mixRowStart(v)) % states(k), termData(x) % 32) * 72057594037927936
    return slotIndex(v, (source(k, i, c) + termA(x)) * (mostBand() + 2) + source(k, i, e) + termB(x)) if j == 0 else nearest(abs(r)) if j == 1 else 1 if r < -0.123456789 else 0
@table(allTerms)
def termAbs(x: Nat) -> Nat:
    return termPart(x, 1)
@table(allTerms)
def termInfo(x: Nat) -> Nat:
    return termData(x) % 32 + 32 * termPart(x, 2) + 64 * termPart(x, 0)
def termS(x: Nat) -> Nat:
    return termInfo(x) % 32
def termSign(x: Nat) -> Nat:
    return termInfo(x) // 32 % 2
def termSlot(x: Nat) -> Nat:
    return termInfo(x) // 64
def mixTerm(v: Nat, x: Nat, s: Nat, g: Nat) -> Nat:
    return mulWide(v - 576460752303423488 if s == g else 576460752303423488 - v, termAbs(x))
def termValue(x: Nat) -> Real:
    return (1 - 2 * real(termSign(x))) * termAbs(x) / 72057594037927936

# Bounds on the rounding errors. Adding `pad` to the diagonal of a Gram matrix, or subtracting it, outweighs them.
def rowError(k: Nat, z: Nat, i: Nat, c: Nat, e: Nat, s: Nat) -> Real:
    y = firstRow(k, z, i) + outOf(k, z, c, e) * states(k) + s
    def each(a: Nat, b: Nat, t: Nat) -> Real:
        return abs(mixer(job(k, z, i), c + a, e + b, s, t) - sum(termValue(termStart(y) + j) if termA(termStart(y) + j) == a and termB(termStart(y) + j) == b and termS(termStart(y) + j) == t else 0 for j in range(terms(y))))
    return 9147936743096320 * sum(each(a, b, t) for a in range(sources(k, c)) for b in range(sources(k, e)) for t in range(states(k))) + sum(abs(termValue(termStart(y) + j)) + 1 / 64 for j in range(terms(y)))
def worstRow(o: Nat, k: Nat, z: Nat, i: Nat, s: Nat) -> Real:
    return 0 if o == 0 else max(worstRow(o - 1, k, z, i, s), rowError(k, z, i, outA(k, z, o - 1), outB(k, z, o - 1), s))
@table(jobs, mostStates())
def gain(v: Nat, s: Nat) -> Real:
    return worstRow(outs(jobK(v), jobZ(v), 0), jobK(v), jobZ(v), jobI(v), s) + 0.001 if s < states(jobK(v)) else 0
def errorOf(k: Nat, i: Nat, p: Nat, b: Nat) -> Real:
    return 64 + sum(colError(colOf(k, i, p, s, b)) + 64 * colNorm(colOf(k, i, p, s, b)) if 0 < colNo(k, i, p, s, b) else 0 for s in range(states(k)))
def gainOf(k: Nat, z: Nat, i: Nat, p: Nat, b: Nat) -> Real:
    return 5 / 4 + sum(colNorm(colOf(k, i, p, s, b)) * gain(job(k, z, i), s) if 0 < colNo(k, i, p, s, b) else 0 for s in range(states(k)))
def worth(k: Nat, z: Nat, i: Nat, e: Nat, p: Nat, b: Nat) -> Real:
    return chanWeight(k, z, 0 if e == 0 else 1 if e <= band(k) else 2) * (steps(site(k, i), p, b) * gauge(site(k, i), b))
@table(jobs)
def errorSum(v: Nat) -> Real:
    return sum(errorOf(jobK(v), jobI(v), p, b) * worth(jobK(v), jobZ(v), jobI(v), e, p, b) for e in range(chans(jobK(v), jobZ(v))) for p in range(2) for b in range(dim(jobK(v), jobI(v) + 1)))
@table(jobs)
def gainSum(v: Nat) -> Real:
    return sum(gainOf(jobK(v), jobZ(v), jobI(v), p, b) * worth(jobK(v), jobZ(v), jobI(v), e, p, b) for e in range(chans(jobK(v), jobZ(v))) for p in range(2) for b in range(dim(jobK(v), jobI(v) + 1)))
def needed(k: Nat, z: Nat, i: Nat, e: Nat, p: Nat, b: Nat) -> Real:
    return (gainOf(k, z, i, p, b) * errorSum(job(k, z, i)) + errorOf(k, i, p, b) * gainSum(job(k, z, i))) / worth(k, z, i, e, p, b)
def pad(k: Nat, z: Nat, i: Nat, e: Nat, p: Nat, b: Nat) -> Nat:
    return 0 if i == 0 else nearest(needed(k, z, i - 1, e, p, b)) + 1
# Where the entry between channel c, parity p, state a and channel e, parity q, state b is kept.
def cell(k: Nat, z: Nat, m: Nat, c: Nat, p: Nat, a: Nat, e: Nat, q: Nat, b: Nat) -> Nat:
    return m * (a + m * (p + 2 * outOf(k, z, c, e))) + b if before(k, c, a, e, b) == 1 else m * (b + m * (q + 2 * outOf(k, z, e, c))) + a
def original(k: Nat, z: Nat, i: Nat, x: Nat) -> Nat:
    m = dim(k, i)
    c = slotA(k, z, i, x // m // m // 2)
    e = slotB(k, z, i, x // m // m // 2)
    return cell(k, z, m, c, x // m // m % 2, x // m % m, e, (x // m // m % 2 + par(k, c) + par(k, e)) % 2, x % m)
def padded(k: Nat, z: Nat, i: Nat, x: Nat, v: Nat) -> Nat:
    m = dim(k, i)
    t = x // m // m // 2
    y = pad(k, z, i, slotA(k, z, i, t), x // m // m % 2, x // m % m) if x // m % m == x % m and slotA(k, z, i, t) == slotB(k, z, i, t) else 0
    return v - y if z == 0 else v + y
def termFits(k: Nat, z: Nat, i: Nat, c: Nat, e: Nat, s: Nat, x: Nat) -> Nat:
    return 1 if termA(x) < sources(k, c) and termB(x) < sources(k, e) and termS(x) < states(k) and termSign(x) < 2 and termSlot(x) < slots(k, z, i) and slotA(k, z, i, termSlot(x)) == source(k, i, c) + termA(x) and slotB(k, z, i, termSlot(x)) == source(k, i, e) + termB(x) and (par(k, c) + par(k, e) + par(k, source(k, i, c) + termA(x)) + par(k, source(k, i, e) + termB(x)) + s + termS(x)) % 2 == 0 else 0
assert all(mode(k) == 0 or (0 < size(k) and all(0 < unit(k, z) and unit(k, z) <= 576460752303423488 and 0 < scale(k, z) and 0 < dim(k, i + 1) and jobK(job(k, z, i)) == k and jobZ(job(k, z, i)) == z and jobI(job(k, z, i)) == i for z in range(mode(k) + 1) for i in range(size(k)))) for k in range(nodes()))
assert all(mode(k) == 0 or all(na(k, i, s) <= dim(k, i) and rowSum(site(k, i), s) + na(k, i, s) <= rows(k, i) and all(rowState(rowStart(site(k, i)) + (rowSum(site(k, i), s) + a)) == s for a in range(na(k, i, s))) and all(colNo(k, i, p, s, b) == 0 or (colNo(k, i, p, s, b) <= cols(k, i) and listFits(2 * colOf(k, i, p, s, b), na(k, i, s)) == 1 and listFits(2 * colOf(k, i, p, s, b) + 1, na(k, i, s)) == 1) for p in range(2) for b in range(dim(k, i + 1))) for i in range(size(k)) for s in range(states(k))) for k in range(nodes()))
assert all(mode(k) == 0 or all(rank(k, e) < rank(k, c) or (outOf(k, z, c, e) < outs(k, z, i) and outA(k, z, outOf(k, z, c, e)) == c and outB(k, z, outOf(k, z, c, e)) == e and all(rowError(k, z, i, c, e, s) <= gain(job(k, z, i), s) and all(termFits(k, z, i, c, e, s, termStart(firstRow(k, z, i) + outOf(k, z, c, e) * states(k) + s) + j) == 1 for j in range(terms(firstRow(k, z, i) + outOf(k, z, c, e) * states(k) + s))) for s in range(states(k))) and (all(sum(abs(termValue(termStart(firstRow(k, z, i) + outOf(k, z, c, e) * states(k) + s) + j)) + 1 / 8 for j in range(terms(firstRow(k, z, i) + outOf(k, z, c, e) * states(k) + s))) <= 5 / 4 for s in range(states(k))) if mixedIndex(job(k, z, i), outOf(k, z, c, e)) == 0 else mixedIndex(job(k, z, i), outOf(k, z, c, e)) - 1 < mixed(k, z, i) and mixedOut(job(k, z, i), mixedIndex(job(k, z, i), outOf(k, z, c, e)) - 1) == outOf(k, z, c, e))) for z in range(mode(k) + 1) for i in range(size(k)) for c in range(chans(k, z)) for e in range(chans(k, z))) for k in range(nodes()))
assert all(mode(k) == 0 or all(0 < worth(k, z, i, e, p, b) and needed(k, z, i, e, p, b) <= pad(k, z, i + 1, e, p, b) and pad(k, z, i + 1, e, p, b) <= 9007199254740992 for z in range(mode(k) + 1) for i in range(size(k)) for e in range(chans(k, z)) for p in range(2) for b in range(dim(k, i + 1))) for k in range(nodes()))
assert all(mode(k) == 0 or all((push(k, i) <= 1 and all(held(k, i, c + 1) <= i and held(k, i + 1, c + 1) == (i + 1 if c == 0 and push(k, i) == 1 else held(k, i, c + 1 - push(k, i))) for c in range(band(k))) and all(Qm(k, j, i) + Qm(k, i, j) == sum(link(k, i, c + 1) if held(k, i, c + 1) == j + 1 else 0 for c in range(band(k))) for j in range(i))) and all(t < copied(k, z, i) or rank(k, slotA(k, z, i, t)) < rank(k, slotB(k, z, i, t)) for z in range(mode(k) + 1) for t in range(slots(k, z, i))) for i in range(size(k))) for k in range(nodes()))

# The contraction itself. It is written out site by site, because a table that uses itself runs on only one core.
def outside(x: Nat) -> Nat:
    return (1 - x) + (x - 1152921504606846976)
def carry(k: Nat, i: Nat, r: Nat, bad: Nat, x: Nat) -> Nat:
    return (x if i < size(k) else r) if 0 < r and bad == 0 else 0
def start(k: Nat, z: Nat, o: Nat, p: Nat) -> Nat:
    return 576460752303423488 + (unit(k, z) if outA(k, z, o) == 0 and outB(k, z, o) == 0 and p == 0 else 0)
def contract(k: Nat, z: Nat) -> Nat:
    d = states(k)
    def R_(x: Nat) -> Nat:
        return start(k, z, x // 2, x % 2)
    res_ = 1
    m_0 = dim(k, 0)
    n_0 = dim(k, 0 + 1)
    nf_0 = copied(k, z, 0)
    nc_0 = cols(k, 0)
    nr_0 = rows(k, 0)
    l_0 = firstCol(k, 0)
    y_0 = firstRow(k, z, 0)
    c_0 = cellStart(site(k, 0))
    u_0 = site(k, 0)
    v_0 = job(k, z, 0)
    @table(m_0 * (m_0 * (2 * nf_0)))
    def F_0(x: Nat) -> Nat:
        return padded(k, z, 0, x, R_(original(k, z, 0, x)))
    def dotF_0(w: Nat, q: Nat, l: Nat) -> Nat:
        def four(y: Nat) -> Nat:
            x = word(y)
            r = q
            return F_0(r + x // 1 % 512) // 512 * (x // 512 % 128) + F_0(r + x // 65536 % 512) // 512 * (x // 33554432 % 128) + F_0(r + x // 4294967296 % 512) // 512 * (x // 2199023255552 % 128) + F_0(r + x // 281474976710656 % 512) // 512 * (x // 144115188075855872 % 128… (the rest is unrolled code or a table)
def bound(k: Nat, z: Nat, x: Nat) -> Real:
    return (real(x) - 576460752303423488 + (-1 if z == 0 else 1) * pad(k, z, size(k), chans(k, z) - 1, 0, 0)) / unit(k, z)
def slack(k: Nat) -> Real:
    x = contract(k, 0)
    y = contract(k, 1)
    v = contract(k, 2) if mode(k) == 2 else 1
    r = shift(k) ** 2 * bound(k, 0, x) - bound(k, 1, y) / scale(k, 1) ** 2 - (weight(k) * (bound(k, 2, v) / scale(k, 2) ** 2) if mode(k) == 2 else 0)
    return (show(r) if 15 < size(k) else r) if 0 < x and 0 < y and 0 < v else 0
def passes(k: Nat) -> Nat:
    return 1 if nodes() <= k or mode(k) == 0 or (size(k) <= 56 and 0 < slack(k)) else 0
# Loops of seven steps leave all the cores to each contraction in turn.
assert nodes() <= 16807 and all(passes(a + 7 * (b + 7 * (c + 7 * (e + 7 * g)))) == 1 for g in range(7) for e in range(7) for c in range(7) for b in range(7) for a in range(7))

# ---- Mode 1: the variational principle. Mode 2: Temple's inequality, with H >= H(ref) + a sum of one-plaquette terms.
assert all(mode(k) != 1 or shift(k) < 0 for k in range(nodes()))
def beta(k: Nat, i: Nat) -> Real:
    return Jv(k, i) - Jv(ref(k, 0), i)
@table(nodes())
def deficit(k: Nat) -> Real:
    return lb(k) - lb(ref(k, 0)) - sum(lev(k, i, 0) for i in range(size(k))) if mode(k) == 2 else 0
def grid(k: Nat, j: Nat) -> Real:
    return gap(k) + j * (shift(k) / 2000)
def rotor(k: Nat, i: Nat, h: Nat, g: Nat) -> Real:
    return (mass(site(k, i)) * (real(h) - span(k)) ** 2 - lev(k, i, states(k)) - (beta(k, i) / 2 if h == 0 else 0) - (beta(k, i) / 2 if h == 2 * span(k) else 0) if h == g else 0) - (beta(k, i) if h + 1 == g else 0) - sum((lev(k, i, t) - lev(k, i, states(k))) * proj(k, i, t, h, g) for t in range(states(k)))
assert all(mode(k) != 2 or (ref(k, 0) < k and size(ref(k, 0)) == size(k) and psd(size(k), lambda i, j: Qm(k, i, j) - Qm(ref(k, 0), i, j) - (mass(site(k, i)) if i == j else 0)) and 0 < shift(k) and 0 <= weight(k) and 0 <= decay(k) and 0 <= gap(k) and deficit(k) < gap(k) and all(2 * shift(k) <= (grid(k, j) - deficit(k)) * (1 + weight(k) * exp(-decay(k) * grid(k, j + 1))) for j in range(4000)) and all(0 <= beta(k, i) and 0 <= mass(site(k, i)) and beta(k, i) + lev(k, i, states(k)) <= mass(site(k, i)) * (real(span(k)) + 1) ** 2 and all(lev(k, i, 0) + gap(k) <= lev(k, i, t + 1) for t in range(states(k))) and psd(heights(k), lambda h, g: rotor(k, i, h, g)) and psd(heights(k), lambda h, g: (real(1) if h == g else real(0)) - sum(proj(k, i, t, h, g) for t in range(states(k)))) for i in range(size(k)))) for k in range(nodes()))

# ---- Four infinite strips, each bounded by the difference of two clusters. Strips 0 and 3 are bounded from below.
def lastRow(i: Nat) -> Nat: ...
def lastCol(i: Nat) -> Nat: ...
def extra(i: Nat) -> Nat: ...
def above(i: Nat) -> Nat: ...
def teeth(i: Nat) -> Nat: ...
def notch(i: Nat) -> Nat: ...
def pairOf(i: Nat, j: Nat) -> Nat: ...
def atX(i: Nat, j: Nat, x: Nat) -> Nat: ...
def atY(i: Nat, j: Nat, x: Nat) -> Nat: ...
def number(i: Nat, j: Nat, x: Nat, y: Nat) -> Nat: ...
def side(i: Nat, j: Nat) -> Real: ...
def ends(i: Nat, j: Nat, x: Nat) -> Real: ...

def form(r: Nat, k: Nat, i: Nat, j: Nat, c: Nat, e: Nat, g: Real) -> Real:
    m = lastRow(r)
    def n(x: Nat, y: Nat) -> Real:
        return (real(1) if x == i and y == j else real(0)) + g * (real(1) if x == c and y == e else real(0))
    def end(x: Nat) -> Real:
        return sum(n(x, a) * ends(r, a, b) * n(x, b) for a in range(m + 1) for b in range(m + 1))
    return (end(0) if above(r) == 1 else gam * (side(r, 1) * n(0, 0) ** 2 + sum(n(0, y) ** 2 for y in range(m + 1)) + side(r, 3) * n(0, m) ** 2)) + sum(gam * (side(r, 0) * n(x, 0) ** 2 + sum((n(x, y) - n(x, y + 1)) ** 2 for y in range(m)) + side(r, 2) * n(x, m) ** 2) for x in range(k + 1)) + sum(gam * (side(r, 1) * (n(x, 0) - n(x + 1, 0)) ** 2 + sum((n(x, y) - n(x + 1, y)) ** 2 for y in range(m + 1)) + side(r, 3) * (n(x, m) - n(x + 1, m)) ** 2) for x in range(k)) + end(k)
def exact(r: Nat, k: Nat, i: Nat, j: Nat, c: Nat, e: Nat) -> Real:
    return (form(r, k, i, j, c, e, 1) - form(r, k, i, j, c, e, -1)) / 4
def twoCols(r: Nat, k: Nat, i: Nat, j: Nat) -> Real:
    return exact(r, k, i % 2, i // 2, j % 2, j // 2)
def wanted(r: Nat, x: Nat, i: Nat, j: Nat) -> Real:
    return exact(r, lastCol(r) + extra(r) * x, atX(r, x, i), atY(r, x, i), atX(r, x, j), atY(r, x, j))
def present(r: Nat, a: Nat, b: Nat) -> Nat:
    return 1 if (teeth(r) != 1 or b != 0 or a % 2 == 1) and (2 <= a or notch(r) <= b + 2 * a) else 0
def slope(r: Nat) -> Real:
    return (ub(pairOf(r, 1)) - lb(pairOf(r, 0)) if above(r) == 1 else lb(pairOf(r, 1)) - ub(pairOf(r, 0))) / extra(r)
assert all(all(0 <= side(r, x) for x in range(4)) and psd(lastRow(r) + 1, lambda i, j: ends(r, i, j)) and (((lastCol(r) % 2 == 1 and teeth(r) == 0) or (lastCol(r) % 2 == 0 and extra(r) % 2 == 0)) if above(r) == 1 else (teeth(r) == 0 or extra(r) % 2 == 0) and psd(2 * (lastRow(r) + 1), lambda i, j: twoCols(r, 1, i, j) - twoCols(r, 0, i, j))) and all(pairOf(r, x) < nodes() and all(Jv(pairOf(r, x), i) == 1 and atX(r, x, i) <= lastCol(r) + extra(r) * x and atY(r, x, i) < lastRow(r) + 1 and present(r, atX(r, x, i), atY(r, x, i)) == 1 and number(r, x, atX(r, x, i), atY(r, x, i)) == i for i in range(size(pairOf(r, x)))) and all(present(r, a, b) != 1 or (number(r, x, a, b) < size(pairOf(r, x)) and atX(r, x, number(r, x, a, b)) == a and atY(r, x, number(r, x, a, b)) == b) for a in range(lastCol(r) + extra(r) * x + 1) for b in range(lastRow(r) + 1)) and (psd(size(pairOf(r, x)), lambda i, j: Qm(pairOf(r, x), i, j) - wanted(r, x, i, j)) if above(r) == x else psd(size(pairOf(r, x)), lambda i, j: wanted(r, x, i, j) - Qm(pairOf(r, x), i, j))) for x in range(2)) and 0 < extra(r) and (notch(r) == 0 or (above(r) == 0 and 0 < lastCol(r))) for r in range(4))
assert teeth(1) == teeth(0) and above(0) == 0 and above(1) == 1 and lastRow(0) == lastRow(1) + 1 and all(side(r, 0) == 1 and side(r, 1) == 0 and side(r, 2) == 0 for r in range(2)) and side(1, 3) == side(0, 3) and 4 * side(0, 3) * (1 + side(0, 3)) <= 1
assert teeth(2) == 0 and teeth(3) == 0 and above(2) == 1 and above(3) == 0 and lastRow(2) == lastRow(3) + 1 and lastRow(3) % 2 == 1 and side(2, 2) == side(2, 0) and side(2, 3) == side(2, 1) and all(side(3, x) == side(2, x) for x in range(4))
assert -0.232545433632880 * gsq < show(slope(0) - slope(1))
assert show(slope(2) - slope(3)) < -0.232545397797424 * gsq
```

The certificate's arrays, by value or by size: size: 744; qAt: 744; jAt: 744; rule: 744; mode: 744; ref: 744 × 3; window: 744 × 56; lb: 744; ub: 744; states: 744; band: 744; span: 744; shift: 744; scale: 744 × 3; unit: 744 × 3; chanWeight: 744 × 3 × 3; reach: 744; sweeps: 744; trialE: 744; trialRate: 744; decay: 744; weight: 744; gap: 744; dimData: 1578; topData: 1578; naData: 1578 × 11; pushData: 1578; heldData: 1578 × 9; share: 1578; basisOf: 1578; mass: 1578; level: 1578 × 12; slotCount: 3561; slotData: 3561 × 121; slotIndex: 3561 × 121; copyCount: 3561; mixedCount: 3561; mixedOut: 3561 × 121; mixedIndex: 3561 × 121; lastRow = [6, 5, 4, 3]; lastCol = [7, 4, 3, 6]; extra = [2, 4, 4, 3]; above = [0, 1, 1, 0]; side: 4 × 4; teeth = [1, 1, 0, 0]; notch = [6, 0, 0, 0]; atX: 4 × 2 × 64; atY: 4 × 2 × 64; number: 4 × 2 × 32 × 12; pairOf = [[743, 742], [584, 585], [633, 634], [635, 741]]; ends: 4 × 12 × 12; nodes = 744; smallest = 6; mostStates = 11; mostBand = 9; mostSpan = 7; qData: 20809; jData: 2378; hasCol: 704112; stepData: 87076; terms: 500569; termData: 2419541; basisData: 601 × 11 × 15 × 2; stream: 4645250; context: 4096; tokenLog: 120; frequency: 114 × 120.

The calls to `show` printed:

```text
[1.793352631321595594888538e-6 +/- 4.64e-31]
[1.319095219355717128879080e-6 +/- 2.39e-31]
[8.072509044414185626399491e-10 +/- 4.49e-35]
[4.115346775627236947883436e-10 +/- 4.52e-35]
[1.061212927115770945936163e-9 +/- 3.45e-34]
[3.374796063445294565089117e-10 +/- 4.81e-35]
[2.536703590547059905230859e-10 +/- 2.87e-35]
[8.880581097241521664165660e-10 +/- 1.07e-35]
[1.924574866585022233258568e-9 +/- 4.47e-34]
[3.561763235693924004014933e-10 +/- 1.07e-36]
[-0.2325454336328798277122587 +/- 2.38e-27]
[-0.2325453977974247058805683 +/- 2.22e-26]
```

## Proof

Comments that start with `-->` or `/->` are Lean's own output: what is new in the first goal and its hypotheses before the next tactic, apart from very long entries. In them, … is a subterm that hasn't changed since that goal or hypothesis was last shown.

```lean
/-! ## Ground-state energies of hopping Hamiltonians on a group -/
noncomputable section
namespace U1
open Finset
variable {X Y ι κ : Type}

/-- `ψ` has finite support. -/
def FS (ψ : X → ℝ) : Prop := ∃ K : Finset X, ∀ x ∉ K, ψ x = 0
def pot (V ψ : X → ℝ) : ℝ := ∑' x, V x * ψ x ^ 2
def nrm (ψ : X → ℝ) : ℝ := pot (fun _ => 1) ψ

lemma pot_eq {ψ : X → ℝ} {K : Finset X} (h : ∀ x ∉ K, ψ x = 0) (V : X → ℝ) :
    pot V ψ = ∑ x ∈ K, V x * ψ x ^ 2 := tsum_eq_sum fun x hx => by simp [h x hx]
lemma nrm_eq {ψ : X → ℝ} {K : Finset X} (h : ∀ x ∉ K, ψ x = 0) :
    nrm ψ = ∑ x ∈ K, ψ x ^ 2 := by simp [nrm, pot_eq h]
lemma pot_nonneg {V : X → ℝ} (h : ∀ x, 0 ≤ V x) (ψ : X → ℝ) : 0 ≤ pot V ψ :=
  tsum_nonneg fun x => mul_nonneg (h x) (sq_nonneg _)
lemma nrm_nonneg (ψ : X → ℝ) : 0 ≤ nrm ψ := pot_nonneg (by simp) ψ
lemma pot_add {ψ : X → ℝ} (h : FS ψ) (U V : X → ℝ) :
    pot (fun x => U x + V x) ψ = pot U ψ + pot V ψ := by
  obtain ⟨K, h⟩ := h
  --> K : Finset X;  h : ∀ x ∉ K, ψ x = 0
  simp [pot_eq h, add_mul, sum_add_distrib]
lemma pot_mul (ψ : X → ℝ) (c : ℝ) (V : X → ℝ) : pot (fun x => c * V x) ψ = c * pot V ψ := by
  simp [pot, mul_assoc, tsum_mul_left]

variable [AddCommGroup X] [AddCommGroup Y]
def hop (a : X) (ψ : X → ℝ) : ℝ := ∑' x, ψ x * ψ (x + a)
def en (J : ι → ℝ) (g : ι → X) (S : Finset ι) (V ψ : X → ℝ) : ℝ :=
  pot V ψ - ∑ i ∈ S, J i * hop (g i) ψ
def LB (J : ι → ℝ) (g : ι → X) (Λ : Set X) (S : Finset ι) (V : X → ℝ) (E : ℝ) : Prop :=
  ∀ ψ, FS ψ → (∀ x ∉ Λ, ψ x = 0) → E * nrm ψ ≤ en J g S V ψ
/-- The ground-state energy of `V - ∑ i ∈ S, J i * cos (shift by g i)` on the configurations `Λ`. -/
def gs (J : ι → ℝ) (g : ι → X) (Λ : Set X) (S : Finset ι) (V : X → ℝ) : ℝ :=
  sSup {E | LB J g Λ S V E}

lemma hop_eq {ψ : X → ℝ} {K : Finset X} (h : ∀ x ∉ K, ψ x = 0) (a : X) :
    hop a ψ = ∑ x ∈ K, ψ x * ψ (x + a) := tsum_eq_sum fun x hx => by simp [h x hx]

lemma hop_neg (a : X) (ψ : X → ℝ) : hop (-a) ψ = hop a ψ := by
  unfold hop
  --> ⊢ ∑' (x : X), ψ x * ψ (x + -a) = ∑' (x : X), ψ x * ψ (x + a)
  rw [← (Equiv.addRight a).tsum_eq]
  --> ⊢ ∑' (c : X), ψ ((Equiv.addRight a) c) * ψ ((Equiv.addRight a) c + -a) = ∑' (x : X), ψ x * ψ (x + a)
  simp [mul_comm]

lemma FS.summable {ψ : X → ℝ} (h : FS ψ) {f : X → ℝ} (hf : ∀ x, ψ x = 0 → f x = 0) : Summable f := by
  obtain ⟨K, h⟩ := h
  --> K : Finset X;  h : ∀ x ∉ K, ψ x = 0
  exact summable_of_ne_finset_zero (s := K) fun x hx => hf x (h x hx)

/-- The step behind Barta's inequality. -/
lemma hop_le_pot {ψ : X → ℝ} (h : FS ψ) (a : X) (s t : X → ℝ) (hs : ∀ x, 0 < s x)
    (hst : ∀ x, s x * t (x + a) = 1) (σ : ℝ) (hσ : σ ^ 2 = 1) : 2 * σ * hop a ψ ≤ pot s ψ + pot t ψ := by
  have h1 : Summable fun x => s x * ψ x ^ 2 := h.summable (by simp +contextual)
  have h2 : Summable fun x => t x * ψ x ^ 2 := h.summable (by simp +contextual)
  have h3 : Summable fun x => t (x + a) * ψ (x + a) ^ 2 := (Equiv.addRight a).summable_iff.2 h2
  have e : pot t ψ = ∑' x, t (x + a) * ψ (x + a) ^ 2 :=
    ((Equiv.addRight a).tsum_eq fun x => t x * ψ x ^ 2).symm
  rw [e, pot, hop, ← tsum_mul_left, ← h1.tsum_add h3]
  --> ⊢ ∑' (x : X), 2 * σ * (ψ x * ψ (x + a)) ≤ ∑' (b : X), (s b * ψ b ^ 2 + t (b + a) * ψ (b + a) ^ 2)
  refine Summable.tsum_le_tsum (fun x => ?_) (h.summable (by simp +contextual)) (h1.add h3)
  --> x : X  ⊢ 2 * σ * (ψ x * ψ (x + a)) ≤ s x * ψ x ^ 2 + t (x + a) * ψ (x + a) ^ 2
  refine le_of_mul_le_mul_left ?_ (hs x)
  --> ⊢ s x * (2 * σ * (ψ x * ψ (x + a))) ≤ s x * (s x * ψ x ^ 2 + t (x + a) * ψ (x + a) ^ 2)
  have : s x * (s x * ψ x ^ 2 + t (x + a) * ψ (x + a) ^ 2) - s x * (2 * σ * (ψ x * ψ (x + a))) =
      (s x * ψ x - σ * ψ (x + a)) ^ 2 := by linear_combination ψ (x + a) ^ 2 * (hst x - hσ)
  linarith [sq_nonneg (s x * ψ x - σ * ψ (x + a))]

lemma abs_hop_le {ψ : X → ℝ} (h : FS ψ) (a : X) : |hop a ψ| ≤ nrm ψ := by
  have H := hop_le_pot h a (fun _ => 1) (fun _ => 1) (by simp) (by simp)
  --> H : ∀ (σ : ℝ), σ ^ 2 = 1 → 2 * σ * hop a ψ ≤ pot (fun x => 1) ψ + pot (fun x => 1) ψ
  have h1 := H 1 (by simp)
  --> h1 : 2 * 1 * hop a ψ ≤ pot (fun x => 1) ψ + pot (fun x => 1) ψ
  have h2 := H (-1) (by simp)
  --> h2 : 2 * -1 * hop a ψ ≤ pot (fun x => 1) ψ + pot (fun x => 1) ψ
  unfold nrm
  --> ⊢ |hop a ψ| ≤ pot (fun x => 1) ψ
  rw [abs_le]; /-> ⊢ -pot (fun x => 1) ψ ≤ hop a ψ ∧ hop a ψ ≤ pot (fun x => 1) ψ -/ constructor <;> linarith

variable {J : ι → ℝ} {g : ι → X} {Λ Λ' : Set X} {S T : Finset ι} {V V' : X → ℝ} {E : ℝ}

lemma LB_crude (hV : ∀ x, 0 ≤ V x) : LB J g Λ S V (-∑ i ∈ S, |J i|) := by
  intro ψ h _
  --> ψ : X → ℝ;  h : FS ψ;  a✝ : ∀ x ∉ Λ, ψ x = 0  ⊢ (-∑ i ∈ S, |J i|) * nrm ψ ≤ en J g S V ψ
  have : ∑ i ∈ S, J i * hop (g i) ψ ≤ ∑ i ∈ S, |J i| * nrm ψ := sum_le_sum fun i _ =>
    (le_abs_self _).trans (by rw [abs_mul]; gcongr; /-> i : ι;  x✝ : i ∈ S  ⊢ |hop (g i) ψ| ≤ nrm ψ -/ exact abs_hop_le h _)
  rw [← sum_mul] at this
  --> this : ∑ i ∈ S, J i * hop (g i) ψ ≤ (∑ i ∈ S, |J i|) * nrm ψ
  unfold en
  --> ⊢ (-∑ i ∈ S, |J i|) * nrm ψ ≤ pot V ψ - ∑ i ∈ S, J i * hop (g i) ψ
  linarith [pot_nonneg hV ψ]

lemma LB_bdd (h0 : 0 ∈ Λ) : BddAbove {E | LB J g Λ S V E} := by
  classical
  have hs : ∀ x ∉ ({0} : Finset X), (fun x => if x = 0 then (1 : ℝ) else 0) x = 0 := by simp
  refine ⟨en J g S V fun x => if x = 0 then 1 else 0, fun E hE => ?_⟩
  --> E : ℝ;  hE : E ∈ {E | LB J g Λ S V E}  ⊢ E ≤ en J g S V fun x => if x = 0 then 1 else 0
  have := hE _ ⟨_, hs⟩ (fun x hx => if_neg (by rintro rfl; /-> hx : 0 ∉ Λ  ⊢ False -/ exact hx h0))
  --> this : (E * nrm fun x => if x = 0 then 1 else 0) ≤ en J g S V fun x => if x = 0 then 1 else 0
  simpa [nrm_eq hs] using this

lemma le_gs (h0 : 0 ∈ Λ) (h : LB J g Λ S V E) : E ≤ gs J g Λ S V := le_csSup (LB_bdd h0) h

lemma gs_LB (hV : ∀ x, 0 ≤ V x) : LB J g Λ S V (gs J g Λ S V) := by
  intro ψ h hs
  --> ψ : X → ℝ;  h : FS ψ;  hs : ∀ x ∉ Λ, ψ x = 0  ⊢ gs J g Λ S V * nrm ψ ≤ en J g S V ψ
  rcases (nrm_nonneg ψ).eq_or_lt with h0 | h0
  --> h0 : 0 = nrm ψ
  · simpa [← h0] using LB_crude (J := J) (g := g) (S := S) hV ψ h hs
  --> h0 : 0 < nrm ψ
  · rw [← le_div_iff₀ h0]
    --> ⊢ gs J g Λ S V ≤ en J g S V ψ / nrm ψ
    exact csSup_le ⟨_, LB_crude hV⟩ fun E hE => (le_div_iff₀ h0).2 (hE ψ h hs)

lemma gs_mono (h0 : 0 ∈ Λ') (hV : ∀ x, 0 ≤ V x) (hΛ : Λ' ⊆ Λ) (h : ∀ x, V x ≤ V' x) :
    gs J g Λ S V ≤ gs J g Λ' S V' := by
  refine le_gs h0 fun ψ hψ hs => (gs_LB hV ψ hψ fun x hx => hs x fun h => hx (hΛ h)).trans ?_
  --> ψ : X → ℝ;  hψ : FS ψ;  hs : ∀ x ∉ Λ', ψ x = 0  ⊢ en J g S V ψ ≤ en J g S V' ψ
  obtain ⟨K, hK⟩ := hψ
  --> K : Finset X;  hK : ∀ x ∉ K, ψ x = 0
  simp only [en, pot_eq hK]
  --> ⊢ ∑ x ∈ K, V x * ψ x ^ 2 - ∑ i ∈ S, J i * hop (g i) ψ ≤ ∑ x ∈ K, V' x * ψ x ^ 2 - ∑ i ∈ S, J i * hop (g i) ψ
  gcongr with x
  --> x : X;  a✝ : x ∈ K  ⊢ V x ≤ V' x
  exact h x

/-- Relabelling the configurations. -/
lemma gs_map {J' : κ → ℝ} {g' : κ → Y} {M : Set Y} {S' : Finset κ} {U : Y → ℝ} (φ : X → Y)
    (hb : Set.BijOn φ Λ M) (hg : ∀ x ∈ Λ, ∀ i ∈ S, x + g i ∈ Λ) (hV : ∀ x ∈ Λ, V x = U (φ x))
    (hh : ∀ x ∈ Λ, ∀ h : Y → ℝ, ∑ i ∈ S, J i * h (φ (x + g i)) = ∑ j ∈ S', J' j * h (φ x + g' j)) :
    gs J g Λ S V = gs J' g' M S' U := by
  classical
  have key : ∀ (ψ : X → ℝ) (χ : Y → ℝ), FS ψ → (∀ x ∉ Λ, ψ x = 0) → (∀ y ∉ M, χ y = 0) →
      (∀ x ∈ Λ, ψ x = χ (φ x)) → FS χ ∧ nrm ψ = nrm χ ∧ en J g S V ψ = en J' g' S' U χ := by
    rintro ψ χ ⟨K0, hK0⟩ h1 h2 h3
    --> ψ : X → ℝ;  χ : Y → ℝ;  K0 : Finset X;  hK0 : ∀ x ∉ K0, ψ x = 0;  h1 : ∀ x ∉ Λ, ψ x = 0
    --> h2 : ∀ y ∉ M, χ y = 0;  h3 : ∀ x ∈ Λ, ψ x = χ (φ x)
    obtain ⟨K, hK, hΛ⟩ : ∃ K : Finset X, (∀ x ∉ K, ψ x = 0) ∧ ∀ x ∈ K, x ∈ Λ :=
      ⟨K0.filter (· ∈ Λ), by grind, by simp⟩
    have hK' : ∀ y ∉ K.image φ, χ y = 0 := by
      intro y hy
      --> y : Y;  hy : y ∉ image φ K
      by_cases hm : y ∈ M
      --> hm : y ∈ M
      · obtain ⟨x, hx, rfl⟩ := hb.surjOn hm
        --> x : X;  hx : x ∈ Λ;  hy : φ x ∉ image φ K;  hm : φ x ∈ M  ⊢ χ (φ x) = 0
        rw [← h3 x hx]; /-> ⊢ ψ x = 0 -/ exact hK x fun h => hy (mem_image_of_mem _ h)
      --> hm : y ∉ M
      · exact h2 y hm
    have inj : Set.InjOn φ K := hb.injOn.mono hΛ
    refine ⟨⟨_, hK'⟩, ?_, ?_⟩
    --> ⊢ nrm ψ = nrm χ
    · rw [nrm_eq hK, nrm_eq hK', sum_image inj]
      --> ⊢ ∑ x ∈ K, ψ x ^ 2 = ∑ x ∈ K, χ (φ x) ^ 2
      exact sum_congr rfl fun x hx => by rw [h3 x (hΛ x hx)]
    --> ⊢ en J g S V ψ = en J' g' S' U χ
    · simp only [en, pot_eq hK, pot_eq hK', hop_eq hK, hop_eq hK', sum_image inj, mul_sum]
      --> ⊢ ∑ x ∈ K, V x * ψ x ^ 2 - ∑ x ∈ S, ∑ i ∈ K, J x * (ψ i * ψ (i + g x)) = ∑ x ∈ K, U (φ x) * χ (φ x) ^ 2 - ∑ x ∈ S', ∑ i ∈ K, J' x * (χ (φ i) * χ (φ i + g' x))
      congr 1
      --> ⊢ ∑ x ∈ K, V x * ψ x ^ 2 = ∑ x ∈ K, U (φ x) * χ (φ x) ^ 2
      · exact sum_congr rfl fun x hx => by rw [h3 x (hΛ x hx), hV x (hΛ x hx)]
      --> ⊢ ∑ x ∈ S, ∑ i ∈ K, J x * (ψ i * ψ (i + g x)) = ∑ x ∈ S', ∑ i ∈ K, J' x * (χ (φ i) * χ (φ i + g' x))
      · rw [sum_comm, sum_comm (s := S')]
        --> ⊢ ∑ y ∈ K, ∑ x ∈ S, J x * (ψ y * ψ (y + g x)) = ∑ y ∈ K, ∑ x ∈ S', J' x * (χ (φ y) * χ (φ y + g' x))
        refine sum_congr rfl fun x hx => ?_
        --> x : X;  hx : x ∈ K
        --> ⊢ ∑ x_1 ∈ S, J x_1 * (ψ x * ψ (x + g x_1)) = ∑ x_1 ∈ S', J' x_1 * (χ (φ x) * χ (φ x + g' x_1))
        rw [← hh x (hΛ x hx) fun y => χ (φ x) * χ y]
        --> ⊢ ∑ x_1 ∈ S, J x_1 * (ψ x * ψ (x + g x_1)) = ∑ i ∈ S, J i * (χ (φ x) * χ (φ (x + g i)))
        exact sum_congr rfl fun i hi => by rw [h3 x (hΛ x hx), h3 _ (hg x (hΛ x hx) i hi)]
  unfold gs
  --> ⊢ sSup {E | LB J g Λ S V E} = sSup {E | LB J' g' M S' U E}
  congr 1
  --> ⊢ {E | LB J g Λ S V E} = {E | LB J' g' M S' U E}
  ext E
  --> E : ℝ  ⊢ E ∈ {E | LB J g Λ S V E} ↔ E ∈ {E | LB J' g' M S' U E}
  constructor
  --> ⊢ E ∈ {E | LB J g Λ S V E} → E ∈ {E | LB J' g' M S' U E}
  · rintro h χ ⟨K, hK⟩ hs
    --> h : E ∈ {E | LB J g Λ S V E};  χ : Y → ℝ;  K : Finset Y;  hK : ∀ x ∉ K, χ x = 0
    --> hs : ∀ x ∉ M, χ x = 0  ⊢ E * nrm χ ≤ en J' g' S' U χ
    have fs : FS fun x => if x ∈ Λ then χ (φ x) else 0 := by
      refine ⟨K.image (Function.invFunOn φ Λ), fun x hx => ?_⟩
      --> x : X;  hx : x ∉ image (Function.invFunOn φ Λ) K  ⊢ (fun x => if x ∈ Λ then χ (φ x) else 0) x = 0
      dsimp only
      --> ⊢ (if x ∈ Λ then χ (φ x) else 0) = 0
      split_ifs with hm
      --> hm : x ∈ Λ  ⊢ χ (φ x) = 0
      · exact hK _ fun h => hx (mem_image.2 ⟨_, h, hb.injOn.leftInvOn_invFunOn hm⟩)
      --> hm : x ∉ Λ  ⊢ 0 = 0
      · rfl
    obtain ⟨-, a, b⟩ := key _ χ fs (by simp +contextual) hs (by simp +contextual)
    --> a : (nrm fun x => if x ∈ Λ then χ (φ x) else 0) = nrm χ
    --> b : (en J g S V fun x => if x ∈ Λ then χ (φ x) else 0) = en J' g' S' U χ
    rw [← a, ← b]; /-> ⊢ (E * nrm fun x => if x ∈ Λ then χ (φ x) else 0) ≤ en J g S V fun x => if x ∈ Λ then χ (φ x) else 0 -/ exact h _ fs (by simp +contextual)
  --> ⊢ E ∈ {E | LB J' g' M S' U E} → E ∈ {E | LB J g Λ S V E}
  · intro h ψ fs hs
    --> h : E ∈ {E | LB J' g' M S' U E};  ψ : X → ℝ;  fs : FS ψ;  hs : ∀ x ∉ Λ, ψ x = 0
    --> ⊢ E * nrm ψ ≤ en J g S V ψ
    obtain ⟨c, a, b⟩ := key ψ (fun y => if y ∈ M then ψ (Function.invFunOn φ Λ y) else 0) fs hs
      (by simp +contextual) (fun x hx => by simp [hb.mapsTo hx, hb.injOn.leftInvOn_invFunOn hx])
    --> c : FS fun y => if y ∈ M then ψ (Function.invFunOn φ Λ y) else 0
    --> a : nrm ψ = nrm fun y => if y ∈ M then ψ (Function.invFunOn φ Λ y) else 0
    --> b : en J g S V ψ = en J' g' S' U fun y => if y ∈ M then ψ (Function.invFunOn φ Λ y) else 0
    rw [a, b]; /-> ⊢ (E * nrm fun y => if y ∈ M then ψ (Function.invFunOn φ Λ y) else 0) ≤ en J' g' S' U fun y => if y ∈ M then ψ (Function.invFunOn φ Λ y) else 0 -/ exact h _ c (by simp +contextual)

/-- Two copies, with any joint potential. -/
def gs2 (J : ι → ℝ) (g : ι → X) (Λ Λ' : Set X) (S T : Finset ι) (U : X × X → ℝ) : ℝ :=
  gs (Sum.elim J J) (Sum.elim (fun i => (g i, 0)) fun i => (0, g i)) (Λ ×ˢ Λ') (S.disjSum T) U

lemma FS.square {F : X × X → ℝ} (h : FS F) : ∃ K : Finset X, ∀ p ∉ K ×ˢ K, F p = 0 := by
  classical
  obtain ⟨K, h⟩ := h
  --> K : Finset (X × X);  h : ∀ x ∉ K, F x = 0
  refine ⟨K.image Prod.fst ∪ K.image Prod.snd, fun p hp => h p fun hk => hp ?_⟩
  --> p : X × X;  hp : p ∉ (image Prod.fst K ∪ image Prod.snd K) ×ˢ (image Prod.fst K ∪ image Prod.snd K)
  --> hk : p ∈ K  ⊢ p ∈ (image Prod.fst K ∪ image Prod.snd K) ×ˢ (image Prod.fst K ∪ image Prod.snd K)
  exact mem_product.2 ⟨mem_union_left _ (mem_image_of_mem _ hk), mem_union_right _ (mem_image_of_mem _ hk)⟩

lemma gs2_add (h0 : 0 ∈ Λ) (h0' : 0 ∈ Λ') (hV : ∀ x, 0 ≤ V x) (hV' : ∀ x, 0 ≤ V' x) :
    gs2 J g Λ Λ' S T (fun p => V p.1 + V' p.2) = gs J g Λ S V + gs J g Λ' T V' := by
  have key : ∀ (F : X × X → ℝ) (K K' : Finset X), (∀ p ∉ K ×ˢ K', F p = 0) →
      nrm F = ∑ y ∈ K', nrm (fun x => F (x, y)) ∧ nrm F = ∑ x ∈ K, nrm (fun y => F (x, y)) ∧
      en (Sum.elim J J) (Sum.elim (fun i => (g i, 0)) fun i => (0, g i)) (S.disjSum T)
        (fun p => V p.1 + V' p.2) F =
      ∑ y ∈ K', en J g S V (fun x => F (x, y)) + ∑ x ∈ K, en J g T V' (fun y => F (x, y)) := by
    intro F K K' h
    --> F : X × X → ℝ;  K K' : Finset X;  h : ∀ p ∉ K ×ˢ K', F p = 0
    have a : ∀ y, ∀ x ∉ K, (fun x => F (x, y)) x = 0 := fun y x hx => h _ (by simp [hx])
    have b : ∀ x, ∀ y ∉ K', (fun y => F (x, y)) y = 0 := fun x y hx => h _ (by simp [hx])
    simp only [nrm_eq h, nrm_eq (a _), nrm_eq (b _), en, pot_eq h, pot_eq (a _), pot_eq (b _), hop_eq h,
      hop_eq (a _), hop_eq (b _), sum_product, sum_disjSum, Sum.elim_inl, Sum.elim_inr, Prod.mk_add_mk,
      add_zero, add_mul, sum_add_distrib, sum_sub_distrib, mul_sum]
    refine ⟨sum_comm, trivial, ?_⟩
    simp only [sum_comm (s := K') (t := K), sum_comm (s := K') (t := S), sum_comm (s := K) (t := T)]
    ring
  apply le_antisymm
  --> ⊢ (gs2 J g Λ Λ' S T fun p => V p.1 + V' p.2) ≤ gs J g Λ S V + gs J g Λ' T V'
  · set E := gs2 J g Λ Λ' S T (fun p => V p.1 + V' p.2)
    --> ⊢ E ≤ gs J g Λ S V + gs J g Λ' T V'
    have sp : ∀ (c : ℝ) (V ψ : X → ℝ), pot V (fun x => c * ψ x) = c ^ 2 * pot V ψ := fun c V ψ => by
      --> hV : ∀ (x : X), 0 ≤ V✝ x
      --> key : ∀ (F : X × X → ℝ) (K K' : Finset X), (∀ p ∉ K ×ˢ K', F p = 0) → … ∧ … ∧ en (Sum.elim J J) … (S.disjSum T) (fun p => V✝ p.1 + V' p.2) F = (∑ y ∈ K', en J g S V✝ fun x => F (x, y)) + …
      --> c : ℝ;  ψ : X → ℝ  ⊢ (pot V fun x => c * ψ x) = c ^ 2 * pot V ψ
      simp only [pot, ← tsum_mul_left]; /-> ⊢ ∑' (x : X), V x * (c * ψ x) ^ 2 = ∑' (x : X), c ^ 2 * (V x * ψ x ^ 2) -/ exact tsum_congr fun x => by ring
    have sh : ∀ (c : ℝ) (a : X) (ψ : X → ℝ), hop a (fun x => c * ψ x) = c ^ 2 * hop a ψ := fun c V ψ => by
      --> hV : ∀ (x : X), 0 ≤ V✝ x
      --> key : ∀ (F : X × X → ℝ) (K K' : Finset X), (∀ p ∉ K ×ˢ K', F p = 0) → … ∧ … ∧ en (Sum.elim J J) … (S.disjSum T) (fun p => V✝ p.1 + V' p.2) F = (∑ y ∈ K', en J g S V✝ fun x => F (x, y)) + …
      --> c : ℝ;  V : X;  ψ : X → ℝ  ⊢ (hop V fun x => c * ψ x) = c ^ 2 * hop V ψ
      simp only [hop, ← tsum_mul_left]; /-> ⊢ ∑' (x : X), c * ψ x * (c * ψ (x + V)) = ∑' (x : X), c ^ 2 * (ψ x * ψ (x + V)) -/ exact tsum_congr fun x => by ring
    have se : ∀ (c : ℝ) S (V ψ : X → ℝ), en J g S V (fun x => c * ψ x) = c ^ 2 * en J g S V ψ := fun c S V ψ => by
      --> hV : ∀ (x : X), 0 ≤ V✝ x
      --> key : ∀ (F : X × X → ℝ) (K K' : Finset X), (∀ p ∉ K ×ˢ K', F p = 0) → … ∧ … ∧ en (Sum.elim J J) … (S✝.disjSum T) (fun p => V✝ p.1 + V' p.2) F = (∑ y ∈ K', en J g S✝ V✝ fun x => F (x, y)) + …
      --> c : ℝ;  ψ : X → ℝ  ⊢ (en J g S V fun x => c * ψ x) = c ^ 2 * en J g S V ψ
      simp only [en, sp, sh, mul_sub, mul_sum, mul_left_comm]
    have H : E - gs J g Λ' T V' ≤ gs J g Λ S V := by
      refine le_gs h0 fun ψ fs hs => ?_
      --> ψ : X → ℝ;  fs : FS ψ;  hs : ∀ x ∉ Λ, ψ x = 0  ⊢ (E - gs J g Λ' T V') * nrm ψ ≤ en J g S V ψ
      rcases (nrm_nonneg ψ).eq_or_lt with hn | hn
      --> hn : 0 = nrm ψ
      · simpa [← hn] using gs_LB (J := J) (g := g) (S := S) hV ψ fs hs
      --> hn : 0 < nrm ψ
      have : E - en J g S V ψ / nrm ψ ≤ gs J g Λ' T V' := by
        refine le_gs h0' fun χ ⟨K', hK'⟩ hs' => ?_
        --> χ : X → ℝ;  x✝ : FS χ;  hs' : ∀ x ∉ Λ', χ x = 0;  K' : Finset X;  hK' : ∀ x ∉ K', χ x = 0
        --> ⊢ (E - en J g S V ψ / nrm ψ) * nrm χ ≤ en J g T V' χ
        obtain ⟨K, hK⟩ := fs
        --> K : Finset X;  hK : ∀ x ∉ K, ψ x = 0
        have hF : ∀ p ∉ K ×ˢ K', (fun p : X × X => ψ p.1 * χ p.2) p = 0 := by
          intro p hp; rw [mem_product, not_and_or] at hp; /-> p : X × X;  hp : p.1 ∉ K ∨ p.2 ∉ K' -/ rcases hp with h | h <;> simp [hK, hK', h]
        obtain ⟨-, a, b⟩ := key _ K K' hF
        --> a : (nrm fun p => ψ p.1 * χ p.2) = ∑ x ∈ K, nrm fun y => ψ (x, y).1 * χ (x, y).2
        --> b : (en (Sum.elim J J) (Sum.elim (fun i => (g i, 0)) fun i => (0, g i)) (S.disjSum T) (fun p => V p.1 + V' p.2) fun p => ψ p.1 * χ p.2) = (∑ y ∈ K', en J g S V fun x => ψ (x, y).1 * χ (x, y).2) + ∑ x ∈ K, en J g T V' fun y => ψ (x, y).1 * χ (x, y).2
        have c : E * _ ≤ _ := gs_LB (V := fun p : X × X => V p.1 + V' p.2) (fun p => add_nonneg (hV _) (hV' _)) _ ⟨_, hF⟩ (by
          --> ⊢ ∀ x ∉ Λ ×ˢ Λ', ψ x.1 * χ x.2 = 0
          intro p hp; rw [Set.mem_prod, not_and_or] at hp; /-> p : X × X;  hp : p.1 ∉ Λ ∨ p.2 ∉ Λ'  ⊢ ψ p.1 * χ p.2 = 0 -/ rcases hp with h | h <;> simp [hs, hs', h])
        --> c : (E * nrm fun p => ψ p.1 * χ p.2) ≤ en (Sum.elim J J) (Sum.elim (fun i => (g i, 0)) fun i => (0, g i)) (S.disjSum T) (fun p => V p.1 + V' p.2) fun p => ψ p.1 * χ p.2
        rw [a, b] at c
        --> c : (E * ∑ x ∈ K, nrm fun y => ψ (x, y).1 * χ (x, y).2) ≤ (∑ y ∈ K', en J g S V fun x => ψ (x, y).1 * χ (x, y).2) + ∑ x ∈ K, en J g T V' fun y => ψ (x, y).1 * χ (x, y).2
        simp only [nrm, sp, se] at c
        --> c : E * ∑ x ∈ K, ψ x ^ 2 * pot (fun x => 1) χ ≤ (∑ x ∈ K', en J g S V fun x_1 => ψ x_1 * χ x) + ∑ x ∈ K, ψ x ^ 2 * en J g T V' χ
        simp only [mul_comm (ψ _) (χ _), se, ← sum_mul, ← nrm_eq hK, ← nrm_eq hK'] at c
        --> c : E * (nrm ψ * pot (fun x => 1) χ) ≤ nrm χ * en J g S V ψ + nrm ψ * en J g T V' χ
        change E * (nrm ψ * nrm χ) ≤ _ at c
        --> c : E * (nrm ψ * nrm χ) ≤ nrm χ * en J g S V ψ + nrm ψ * en J g T V' χ
        refine le_of_mul_le_mul_left ?_ hn
        --> ⊢ nrm ψ * ((E - en J g S V ψ / nrm ψ) * nrm χ) ≤ nrm ψ * en J g T V' χ
        have e : nrm ψ * ((E - en J g S V ψ / nrm ψ) * nrm χ) = (E * nrm ψ - en J g S V ψ) * nrm χ := by field_simp
        rw [e]; /-> ⊢ (E * nrm ψ - en J g S V ψ) * nrm χ ≤ nrm ψ * en J g T V' χ -/ linarith
      rw [← le_div_iff₀ hn]; /-> ⊢ E - gs J g Λ' T V' ≤ en J g S V ψ / nrm ψ -/ linarith
    linarith
  --> ⊢ gs J g Λ S V + gs J g Λ' T V' ≤ gs2 J g Λ Λ' S T fun p => V p.1 + V' p.2
  · refine le_gs ⟨h0, h0'⟩ fun F fs hs => ?_
    --> F : X × X → ℝ;  fs : FS F;  hs : ∀ x ∉ Λ ×ˢ Λ', F x = 0
    --> ⊢ (gs J g Λ S V + gs J g Λ' T V') * nrm F ≤ en (Sum.elim J J) (Sum.elim (fun i => (g i, 0)) fun i => (0, g i)) (S.disjSum T) (fun p => V p.1 + V' p.2) F
    obtain ⟨K, hK⟩ := fs.square
    --> K : Finset X;  hK : ∀ p ∉ K ×ˢ K, F p = 0
    obtain ⟨a, b, c⟩ := key F K K hK
    --> a : nrm F = ∑ y ∈ K, nrm fun x => F (x, y);  b : nrm F = ∑ x ∈ K, nrm fun y => F (x, y)
    --> c : en (Sum.elim J J) (Sum.elim (fun i => (g i, 0)) fun i => (0, g i)) (S.disjSum T) (fun p => V p.1 + V' p.2) F = (∑ y ∈ K, en J g S V fun x => F (x, y)) + ∑ x ∈ K, en J g T V' fun y => F (x, y)
    rw [c, add_mul]
    --> ⊢ gs J g Λ S V * nrm F + gs J g Λ' T V' * nrm F ≤ (∑ y ∈ K, en J g S V fun x => F (x, y)) + ∑ x ∈ K, en J g T V' fun y => F (x, y)
    apply add_le_add
    --> ⊢ gs J g Λ S V * nrm F ≤ ∑ y ∈ K, en J g S V fun x => F (x, y)
    · rw [a, mul_sum]
      --> ⊢ (∑ i ∈ K, gs J g Λ S V * nrm fun x => F (x, i)) ≤ ∑ y ∈ K, en J g S V fun x => F (x, y)
      exact sum_le_sum fun y _ => gs_LB hV _ ⟨K, fun x hx => hK _ (by simp [hx])⟩ fun x hx => hs _ (by simp [hx])
    --> ⊢ gs J g Λ' T V' * nrm F ≤ ∑ x ∈ K, en J g T V' fun y => F (x, y)
    · rw [b, mul_sum]
      --> ⊢ (∑ i ∈ K, gs J g Λ' T V' * nrm fun y => F (i, y)) ≤ ∑ x ∈ K, en J g T V' fun y => F (x, y)
      exact sum_le_sum fun y _ => gs_LB hV' _ ⟨K, fun x hx => hK _ (by simp [hx])⟩ fun x hx => hs _ (by simp [hx])

end U1

namespace U1
open Finset
variable {X Y ι κ : Type}

/-! ## Positive semidefinite kernels -/
def PK (k : X → X → ℝ) : Prop :=
  (∀ x y, k x y = k y x) ∧ ∀ (K : Finset X) (c : X → ℝ), 0 ≤ ∑ x ∈ K, ∑ y ∈ K, c x * k x y * c y

lemma PK_iff {k : X → X → ℝ} : PK k ↔ (Matrix.of k).PosSemidef := by
  classical
  constructor
  --> ⊢ PK k → (Matrix.of k).PosSemidef
  · rintro ⟨a, b⟩
    --> a : ∀ (x y : X), k x y = k y x
    --> b : ∀ (K : Finset X) (c : X → ℝ), 0 ≤ ∑ x ∈ K, ∑ y ∈ K, c x * k x y * c y
    exact ⟨by ext x y; simp [a y x], fun c => by simpa [Finsupp.sum] using b c.support c⟩
  --> ⊢ (Matrix.of k).PosSemidef → PK k
  · intro h
    --> h : (Matrix.of k).PosSemidef
    refine ⟨fun x y => by simpa using h.1.apply y x, fun K c => ?_⟩
    --> K : Finset X;  c : X → ℝ  ⊢ 0 ≤ ∑ x ∈ K, ∑ y ∈ K, c x * k x y * c y
    have := (h.submatrix (Subtype.val : K → X)).dotProduct_mulVec_nonneg fun x => c x
    --> this : 0 ≤ (star fun x => c ↑x) ⬝ᵥ ((Matrix.of k).submatrix Subtype.val Subtype.val).mulVec fun x => c ↑x
    simp only [← sum_coe_sort K]
    --> ⊢ 0 ≤ ∑ i, ∑ i_1, c ↑i * k ↑i ↑i_1 * c ↑i_1
    simpa [dotProduct, Matrix.mulVec, mul_sum, mul_assoc] using this

lemma PK.comp {k : X → X → ℝ} (h : PK k) (f : Y → X) : PK fun x y => k (f x) (f y) :=
  PK_iff.2 ((PK_iff.1 h).submatrix f)
lemma PK.mul {k l : X → X → ℝ} (h : PK k) (h' : PK l) : PK fun x y => k x y * l x y :=
  PK_iff.2 ((PK_iff.1 h).hadamard (PK_iff.1 h'))
lemma PK.add {k l : X → X → ℝ} (h : PK k) (h' : PK l) : PK fun x y => k x y + l x y :=
  PK_iff.2 ((PK_iff.1 h).add (PK_iff.1 h'))
lemma PK.smul {k : X → X → ℝ} (h : PK k) {c : ℝ} (hc : 0 ≤ c) : PK fun x y => c * k x y :=
  PK_iff.2 ((PK_iff.1 h).smul hc)
lemma PK_delta [DecidableEq X] : PK fun x y : X => if x = y then 1 else 0 :=
  PK_iff.2 Matrix.PosSemidef.one
lemma PK_rank (u : X → ℝ) : PK fun x y => u x * u y := by
  refine ⟨fun x y => mul_comm _ _, fun K c => (mul_self_nonneg (∑ x ∈ K, c x * u x)).trans_eq ?_⟩
  --> K : Finset X;  c : X → ℝ
  --> ⊢ (∑ x ∈ K, c x * u x) * ∑ x ∈ K, c x * u x = ∑ x ∈ K, ∑ y ∈ K, c x * (fun x y => u x * u y) x y * c y
  rw [sum_mul_sum]; /-> ⊢ ∑ i ∈ K, ∑ j ∈ K, c i * u i * (c j * u j) = ∑ x ∈ K, ∑ y ∈ K, c x * (fun x y => u x * u y) x y * c y -/ exact sum_congr rfl fun _ _ => sum_congr rfl fun _ _ => by ring
lemma PK_sum {S : Finset ι} {k : ι → X → X → ℝ} (h : ∀ i ∈ S, PK (k i)) : PK fun x y => ∑ i ∈ S, k i x y := by
  classical
  induction S using Finset.induction_on with
  --> h : ∀ i ∈ ∅, PK (k i)  ⊢ PK fun x y => ∑ i ∈ ∅, k i x y
  | empty => simp [PK]
  --> a : ι;  ha : a ∉ S;  ih : (∀ i ∈ S, PK (k i)) → PK fun x y => ∑ i ∈ S, k i x y
  --> h : ∀ i ∈ insert a S, PK (k i)  ⊢ PK fun x y => ∑ i ∈ insert a S, k i x y
  | insert a S ha ih => simpa [sum_insert ha] using (h a (by simp)).add (ih fun i hi => h i (by simp [hi]))
lemma PK_prod {S : Finset ι} {k : ι → X → X → ℝ} (h : ∀ i ∈ S, PK (k i)) : PK fun x y => ∏ i ∈ S, k i x y := by
  classical
  induction S using Finset.induction_on with
  --> h : ∀ i ∈ ∅, PK (k i)  ⊢ PK fun x y => ∏ i ∈ ∅, k i x y
  | empty => simpa using PK_rank fun _ : X => 1
  --> a : ι;  ha : a ∉ S;  ih : (∀ i ∈ S, PK (k i)) → PK fun x y => ∏ i ∈ S, k i x y
  --> h : ∀ i ∈ insert a S, PK (k i)  ⊢ PK fun x y => ∏ i ∈ insert a S, k i x y
  | insert a S ha ih => simpa [prod_insert ha] using (h a (by simp)).mul (ih fun i hi => h i (by simp [hi]))

def kf (K : Finset X) (k : X → X → ℝ) (u v : X → ℝ) : ℝ := ∑ x ∈ K, ∑ y ∈ K, u x * k x y * v y

lemma kf_symm {k : X → X → ℝ} (h : ∀ x y, k x y = k y x) (K : Finset X) (u v : X → ℝ) :
    kf K k u v = kf K k v u := by
  unfold kf; rw [sum_comm]; /-> ⊢ ∑ y ∈ K, ∑ x ∈ K, u x * k x y * v y = ∑ x ∈ K, ∑ y ∈ K, v x * k x y * u y -/ exact sum_congr rfl fun x _ => sum_congr rfl fun y _ => by rw [h y x]; /-> x : X;  x✝¹ : x ∈ K;  y : X;  x✝ : y ∈ K  ⊢ u y * k x y * v x = v x * k x y * u y -/ ring

lemma kf_expand {k : X → X → ℝ} (h : ∀ x y, k x y = k y x) (K : Finset X) (u v : X → ℝ) (t : ℝ) :
    kf K k (fun x => u x + t * v x) (fun x => u x + t * v x) =
      kf K k u u + 2 * t * kf K k u v + t ^ 2 * kf K k v v := by
  have : 2 * t * kf K k u v = t * kf K k u v + t * kf K k v u := by rw [kf_symm h K v u]; /-> ⊢ 2 * t * kf K k u v = t * kf K k u v + t * kf K k u v -/ ring
  rw [this]
  --> ⊢ … = kf K k u u + (t * kf K k u v + t * kf K k v u) + t ^ 2 * kf K k v v
  simp only [kf, mul_sum, ← sum_add_distrib]
  --> ⊢ ∑ x ∈ K, ∑ x_1 ∈ K, (u x + t * v x) * k x x_1 * (u x_1 + t * v x_1) = ∑ x ∈ K, ∑ x_1 ∈ K, (u x * k x x_1 * u x_1 + (t * (u x * k x x_1 * v x_1) + t * (v x * k x x_1 * u x_1)) + t ^ 2 * (v x * k x x_1 * v x_1))
  exact sum_congr rfl fun x _ => sum_congr rfl fun y _ => by ring

lemma PK.cs {k : X → X → ℝ} (h : PK k) (K : Finset X) (u v : X → ℝ) (t : ℝ) :
    0 ≤ kf K k u u + 2 * t * kf K k u v + t ^ 2 * kf K k v v := by
  rw [← kf_expand h.1]; /-> ⊢ 0 ≤ kf K k (fun x => u x + t * v x) fun x => u x + t * v x -/ exact h.2 K _

/-! ## The inequality of Kennedy, Lieb and Shastry -/
lemma balanced {n : Type} [Fintype n] (F : n → n → ℝ) : ∃ u w : n → n → ℝ,
    (∀ s t, F s t = ∑ k, u k s * w k t) ∧ ∀ k l, ∑ s, u k s * u l s = ∑ s, w k s * w l s := by
  classical
  have hp := Matrix.posSemidef_conjTranspose_mul_self (Matrix.of F)
  --> hp : ((Matrix.of F).conjTranspose * Matrix.of F).PosSemidef
  obtain ⟨U, d, h1, h2, h3, hd⟩ : ∃ (U : Matrix n n ℝ) (d : n → ℝ), U.transpose * U = 1 ∧ U * U.transpose = 1 ∧
      (Matrix.of F * U).transpose * (Matrix.of F * U) = Matrix.diagonal d ∧ ∀ k, 0 ≤ d k := by
    refine ⟨hp.1.eigenvectorUnitary, hp.1.eigenvalues, hp.1.eigenvectorUnitary.2.1, hp.1.eigenvectorUnitary.2.2, ?_,
      hp.eigenvalues_nonneg⟩
    --> ⊢ (Matrix.of F * ↑⋯.eigenvectorUnitary).transpose * (Matrix.of F * ↑⋯.eigenvectorUnitary) = Matrix.diagonal ⋯.eigenvalues
    have := hp.1.conjStarAlgAut_star_eigenvectorUnitary
    --> this : ((Unitary.conjStarAlgAut ℝ (Matrix n n ℝ)) (star ⋯.eigenvectorUnitary)) ((Matrix.of F).conjTranspose * Matrix.of F) = Matrix.diagonal (RCLike.ofReal ∘ ⋯.eigenvalues)
    simpa [Matrix.mul_assoc, Matrix.star_eq_conjTranspose] using this
  have h4 : Matrix.of F = (Matrix.of F * U) * U.transpose := by rw [Matrix.mul_assoc, h2, Matrix.mul_one]
  generalize Matrix.of F * U = A at h3 h4
  --> A : Matrix n n ℝ;  h3 : A.transpose * A = Matrix.diagonal d;  h4 : Matrix.of F = A * U.transpose
  have a1 : ∀ k l, ∑ s, U s k * U s l = if k = l then 1 else 0 := fun k l => by
    --> k l : n  ⊢ ∑ s, U s k * U s l = if k = l then 1 else 0
    simpa [Matrix.mul_apply, Matrix.one_apply] using congrFun₂ h1 k l
  have a3 : ∀ k l, ∑ s, A s k * A s l = if k = l then d k else 0 := fun k l => by
    --> k l : n  ⊢ ∑ s, A s k * A s l = if k = l then d k else 0
    simpa [Matrix.mul_apply, Matrix.diagonal_apply] using congrFun₂ h3 k l
  obtain ⟨r, hr⟩ : ∃ r : n → ℝ, ∀ k, d k = (r k ^ 2) ^ 2 :=
    ⟨fun k => √√(d k), fun k => by rw [Real.sq_sqrt (Real.sqrt_nonneg _), Real.sq_sqrt (hd k)]⟩
  refine ⟨fun k s => A s k / r k, fun k s => r k * U s k, fun s t => ?_, fun k l => ?_⟩
  --> s t : n  ⊢ F s t = ∑ k, (fun k s => A s k / r k) k s * (fun k s => r k * U s k) k t
  · have := congrFun₂ h4 s t
    --> this : Matrix.of F s t = (A * U.transpose) s t
    simp only [Matrix.of_apply, Matrix.mul_apply, Matrix.transpose_apply] at this
    --> this : F s t = ∑ j, A s j * U t j
    rw [this]
    --> ⊢ ∑ j, A s j * U t j = ∑ k, (fun k s => A s k / r k) k s * (fun k s => r k * U s k) k t
    refine sum_congr rfl fun k _ => ?_
    --> k : n;  x✝ : k ∈ univ  ⊢ A s k * U t k = (fun k s => A s k / r k) k s * (fun k s => r k * U s k) k t
    by_cases h : r k = 0
    --> h : r k = 0
    · have z : ∑ s, A s k * A s k = 0 := by simp [a3, hr, h]
      have := (sum_mul_self_eq_zero_iff _ _).1 z s (mem_univ _)
      --> this : A s k = 0
      simp [this]
    --> h : ¬r k = 0
    · field_simp
  --> k l : n
  --> ⊢ ∑ s, (fun k s => A s k / r k) k s * (fun k s => A s k / r k) l s = ∑ s, (fun k s => r k * U s k) k s * (fun k s => r k * U s k) l s
  · simp only [div_mul_div_comm, ← sum_div, mul_mul_mul_comm (r k) _ (r l), ← mul_sum, a1, a3]
    --> ⊢ (if k = l then d k else 0) / (r k * r l) = r k * r l * if k = l then 1 else 0
    split_ifs with h
    --> h : k = l  ⊢ d k / (r k * r l) = r k * r l * 1
    · subst h; rw [hr]
      --> ⊢ (r k ^ 2) ^ 2 / (r k * r k) = r k * r k * 1
      by_cases h : r k = 0
      --> h : r k = 0
      · simp [h]
      --> h : ¬r k = 0
      · field_simp
    --> h : ¬k = l  ⊢ 0 / (r k * r l) = r k * r l * 0
    · simp

variable [AddCommGroup X]

structure KLS (F P R : X × X → ℝ) : Prop where
  fP : FS P
  fR : FS R
  p1 : ∀ f : X → ℝ, pot (fun p => f p.1) P = pot (fun p => f p.1) F
  p2 : ∀ f : X → ℝ, pot (fun p => f p.2) P = pot (fun p => f p.1) F
  r1 : ∀ f : X → ℝ, pot (fun p => f p.1) R = pot (fun p => f p.2) F
  r2 : ∀ f : X → ℝ, pot (fun p => f p.2) R = pot (fun p => f p.2) F
  hp1 : ∀ a, hop (a, 0) P = hop (a, 0) F
  hp2 : ∀ a, hop (0, a) P = hop (a, 0) F
  hr1 : ∀ a, hop (a, 0) R = hop (0, a) F
  hr2 : ∀ a, hop (0, a) R = hop (0, a) F
  ker : ∀ D : X → X → ℝ, PK D → ∀ t : ℝ, 0 ≤ pot (fun p => D p.1 p.2) P + 2 * t * pot (fun p => D p.1 p.2) F +
    t ^ 2 * pot (fun p => D p.1 p.2) R
  one : ∀ a, 2 * hop (a, a) F ≤ hop (a, a) P + hop (a, a) R
  two : ∀ a, 2 * (hop (a, a) F + hop (a, -a) F) ≤ hop (a, a) P + hop (a, -a) P + (hop (a, a) R + hop (a, -a) R)

lemma kls {F : X × X → ℝ} (h : FS F) : ∃ P R, KLS F P R := by
  classical
  obtain ⟨K, hK⟩ := h.square
  --> K : Finset X;  hK : ∀ p ∉ K ×ˢ K, F p = 0
  let ten (u w : K → X → ℝ) (p : X × X) : ℝ := ∑ k, u k p.1 * w k p.2
  obtain ⟨u, w, hu, hw, rfl, hb⟩ : ∃ u w : K → X → ℝ, (∀ k, ∀ s ∉ K, u k s = 0) ∧ (∀ k, ∀ s ∉ K, w k s = 0) ∧
      F = ten u w ∧ ∀ k l, ∑ s ∈ K, u k s * u l s = ∑ s ∈ K, w k s * w l s := by
    obtain ⟨u, w, a, b⟩ := balanced fun s t : K => F (s, t)
    --> u w : ↥K → ↥K → ℝ;  a : ∀ (s t : ↥K), F (↑s, ↑t) = ∑ k, u k s * w k t
    --> b : ∀ (k l : ↥K), ∑ s, u k s * u l s = ∑ s, w k s * w l s
    refine ⟨fun k s => if h : s ∈ K then u k ⟨s, h⟩ else 0, fun k s => if h : s ∈ K then w k ⟨s, h⟩ else 0,
      by simp +contextual, by simp +contextual, ?_, fun k l => ?_⟩
    --> ⊢ F = ten (fun k s => if h : s ∈ K then u k ⟨s, h⟩ else 0) fun k s => if h : s ∈ K then w k ⟨s, h⟩ else 0
    · ext ⟨s, t⟩
      --> s t : X  ⊢ F (s, t) = ten … (fun k s => if h : s ∈ K then w k ⟨s, h⟩ else 0) (s, t)
      by_cases hs : s ∈ K
      --> hs : s ∈ K
      · by_cases ht : t ∈ K
        --> ht : t ∈ K
        · simpa [ten, hs, ht] using a ⟨s, hs⟩ ⟨t, ht⟩
        --> ht : t ∉ K
        · simp [ten, ht, hK]
      --> hs : s ∉ K
      · simp [ten, hs, hK]
    --> k l : ↥K
    --> ⊢ ∑ s ∈ K, (fun k s => if h : s ∈ K then u k ⟨s, h⟩ else 0) k s * (fun k s => if h : s ∈ K then u k ⟨s, h⟩ else 0) l s = ∑ s ∈ K, (fun k s => if h : s ∈ K then w k ⟨s, h⟩ else 0) k s * (fun k s => if h : s ∈ K then w k ⟨s, h⟩ else 0) l s
    · simp only [← sum_coe_sort K]; /-> ⊢ (∑ i, (if h : ↑i ∈ K then u k ⟨↑i, h⟩ else 0) * if h : ↑i ∈ K then u l ⟨↑i, h⟩ else 0) = ∑ i, (if h : ↑i ∈ K then w k ⟨↑i, h⟩ else 0) * if h : ↑i ∈ K then w l ⟨↑i, h⟩ else 0 -/ simpa using b k l
  --> ⊢ ∃ P R, KLS (ten u w) P R
  let me (u : K → X → ℝ) (f : X → ℝ) (a : X) (k : K × K) : ℝ := ∑ s ∈ K, f s * (u k.1 s * u k.2 (s + a))
  let Z (u : K → X → ℝ) : Prop := ∀ k, ∀ s ∉ K, u k s = 0
  have sup : ∀ {u w}, Z u → Z w → ∀ p ∉ K ×ˢ K, ten u w p = 0 := by
    intro u w hu hw p hp
    --> hu✝ : ∀ (k : ↥K), ∀ s ∉ K, u✝ k s = 0;  hw✝ : ∀ (k : ↥K), ∀ s ∉ K, w✝ k s = 0
    --> hb : ∀ (k l : ↥K), ∑ s ∈ K, u✝ k s * u✝ l s = ∑ s ∈ K, w✝ k s * w✝ l s;  h : FS (ten u✝ w✝)
    --> hK : ∀ p ∉ K ×ˢ K, ten u✝ w✝ p = 0;  hu : Z u;  hw : Z w;  p : X × X;  hp : p ∉ K ×ˢ K
    rw [mem_product, not_and_or] at hp
    --> hp : p.1 ∉ K ∨ p.2 ∉ K
    rcases hp with h | h
    --> h : p.1 ∉ K
    · simp [ten, hu _ _ h]
    --> h : p.2 ∉ K
    · simp [ten, hw _ _ h]
  have eh : ∀ {u w}, Z u → Z w → ∀ a b, hop (a, b) (ten u w) = ∑ k, me u (fun _ => 1) a k * me w (fun _ => 1) b k := by
    intro u w hu hw a b
    --> hu✝ : ∀ (k : ↥K), ∀ s ∉ K, u✝ k s = 0;  hw✝ : ∀ (k : ↥K), ∀ s ∉ K, w✝ k s = 0
    --> hb : ∀ (k l : ↥K), ∑ s ∈ K, u✝ k s * u✝ l s = ∑ s ∈ K, w✝ k s * w✝ l s;  h : FS (ten u✝ w✝)
    --> hK : ∀ p ∉ K ×ˢ K, ten u✝ w✝ p = 0;  hu : Z u;  hw : Z w;  a b : X
    rw [hop_eq (sup hu hw)]
    --> ⊢ ∑ x ∈ K ×ˢ K, ten u w x * ten u w (x + (a, b)) = ∑ k, me u (fun x => 1) a k * me w (fun x => 1) b k
    simp only [me, ten, sum_mul_sum, ← sum_product', univ_product_univ]
    --> ⊢ ∑ x ∈ (K ×ˢ K) ×ˢ univ, u x.2.1 x.1.1 * w x.2.1 x.1.2 * (u x.2.2 (x.1 + (a, b)).1 * w x.2.2 (x.1 + (a, b)).2) = ∑ x ∈ univ ×ˢ K ×ˢ K, 1 * (u x.1.1 x.2.1 * u x.1.2 (x.2.1 + a)) * (1 * (w x.1.1 x.2.2 * w x.1.2 (x.2.2 + b)))
    rw [sum_product_right, sum_product univ]
    --> ⊢ ∑ y, ∑ x ∈ K ×ˢ K, u (x, y).2.1 (x, y).1.1 * w (x, y).2.1 (x, y).1.2 * (u (x, y).2.2 ((x, y).1 + (a, b)).1 * w (x, y).2.2 ((x, y).1 + (a, b)).2) = ∑ x, ∑ y ∈ K ×ˢ K, 1 * (u (x, y).1.1 (x, y).2.1 * u (x, y).1.2 ((x, y).2.1 + a)) * (1 * (w (x, y).1.1 (x, y).2.2 * w (x, y).1.2 ((x, y).2.2 + b)))
    exact sum_congr rfl fun _ _ => sum_congr rfl fun _ _ => by simp; /-> x✝³ : ↥K × ↥K;  x✝² : x✝³ ∈ univ;  x✝¹ : X × X;  x✝ : x✝¹ ∈ K ×ˢ K  ⊢ u x✝³.1 x✝¹.1 * w x✝³.1 x✝¹.2 * (u x✝³.2 (x✝¹.1 + a) * w x✝³.2 (x✝¹.2 + b)) = u x✝³.1 x✝¹.1 * u x✝³.2 (x✝¹.1 + a) * (w x✝³.1 x✝¹.2 * w x✝³.2 (x✝¹.2 + b)) -/ ring
  --> eh : ∀ {u w : ↥K → X → ℝ}, Z u → Z w → ∀ (a b : X), hop (a, b) (ten u w) = ∑ k, me u (fun x => 1) a k * me w (fun x => 1) b k
  have ek : ∀ {u w}, Z u → Z w → ∀ D : X → X → ℝ, pot (fun p => D p.1 p.2) (ten u w) =
      ∑ k : K × K, kf K D (fun s => u k.1 s * u k.2 s) (fun s => w k.1 s * w k.2 s) := by
    intro u w hu hw D
    --> hu✝ : ∀ (k : ↥K), ∀ s ∉ K, u✝ k s = 0;  hw✝ : ∀ (k : ↥K), ∀ s ∉ K, w✝ k s = 0
    --> hb : ∀ (k l : ↥K), ∑ s ∈ K, u✝ k s * u✝ l s = ∑ s ∈ K, w✝ k s * w✝ l s;  h : FS (ten u✝ w✝)
    --> hK : ∀ p ∉ K ×ˢ K, ten u✝ w✝ p = 0;  hu : Z u;  hw : Z w;  D : X → X → ℝ
    rw [pot_eq (sup hu hw)]
    --> ⊢ ∑ x ∈ K ×ˢ K, D x.1 x.2 * ten u w x ^ 2 = ∑ k, kf K D (fun s => u k.1 s * u k.2 s) fun s => w k.1 s * w k.2 s
    simp only [kf, ten, sq, sum_mul_sum, ← sum_product', univ_product_univ]
    --> ⊢ ∑ x ∈ K ×ˢ K, D x.1 x.2 * ∑ x_1, u x_1.1 x.1 * w x_1.1 x.2 * (u x_1.2 x.1 * w x_1.2 x.2) = ∑ x ∈ univ ×ˢ K ×ˢ K, u x.1.1 x.2.1 * u x.1.2 x.2.1 * D x.2.1 x.2.2 * (w x.1.1 x.2.2 * w x.1.2 x.2.2)
    simp only [mul_sum]
    --> ⊢ ∑ x ∈ K ×ˢ K, ∑ i, D x.1 x.2 * (u i.1 x.1 * w i.1 x.2 * (u i.2 x.1 * w i.2 x.2)) = …
    rw [sum_comm, sum_product univ]
    --> ⊢ ∑ y, ∑ x ∈ K ×ˢ K, D x.1 x.2 * (u y.1 x.1 * w y.1 x.2 * (u y.2 x.1 * w y.2 x.2)) = ∑ x, ∑ y ∈ K ×ˢ K, u (x, y).1.1 (x, y).2.1 * u (x, y).1.2 (x, y).2.1 * D (x, y).2.1 (x, y).2.2 * (w (x, y).1.1 (x, y).2.2 * w (x, y).1.2 (x, y).2.2)
    exact sum_congr rfl fun _ _ => sum_congr rfl fun _ _ => by ring
  have e1 : ∀ {u w}, Z u → Z w → ∀ f : X → ℝ, pot (fun p => f p.1) (ten u w) = ∑ k, me u f 0 k * me w (fun _ => 1) 0 k := by
    intro u w hu hw f
    --> hu✝ : ∀ (k : ↥K), ∀ s ∉ K, u✝ k s = 0;  hw✝ : ∀ (k : ↥K), ∀ s ∉ K, w✝ k s = 0
    --> hb : ∀ (k l : ↥K), ∑ s ∈ K, u✝ k s * u✝ l s = ∑ s ∈ K, w✝ k s * w✝ l s;  h : FS (ten u✝ w✝)
    --> hK : ∀ p ∉ K ×ˢ K, ten u✝ w✝ p = 0;  hu : Z u;  hw : Z w;  f : X → ℝ
    rw [ek hu hw fun s _ => f s]
    --> ⊢ (∑ k, kf K (fun s x => f s) (fun s => u k.1 s * u k.2 s) fun s => w k.1 s * w k.2 s) = …
    simp only [kf, me, sum_mul_sum, add_zero]
    --> ⊢ ∑ k, ∑ x ∈ K, ∑ x_1 ∈ K, u k.1 x * u k.2 x * f x * (w k.1 x_1 * w k.2 x_1) = ∑ x, ∑ i ∈ K, ∑ j ∈ K, f i * (u x.1 i * u x.2 i) * (1 * (w x.1 j * w x.2 j))
    exact sum_congr rfl fun _ _ => sum_congr rfl fun _ _ => sum_congr rfl fun _ _ => by ring
  --> e1 : ∀ {u w : ↥K → X → ℝ}, Z u → Z w → ∀ (f : X → ℝ), pot (fun p => f p.1) (ten u w) = ∑ k, me u f 0 k * me w (fun x => 1) 0 k
  have e2 : ∀ {u w}, Z u → Z w → ∀ f : X → ℝ, pot (fun p => f p.2) (ten u w) = ∑ k, me w f 0 k * me u (fun _ => 1) 0 k := by
    intro u w hu hw f
    --> hu✝ : ∀ (k : ↥K), ∀ s ∉ K, u✝ k s = 0;  hw✝ : ∀ (k : ↥K), ∀ s ∉ K, w✝ k s = 0
    --> hb : ∀ (k l : ↥K), ∑ s ∈ K, u✝ k s * u✝ l s = ∑ s ∈ K, w✝ k s * w✝ l s;  h : FS (ten u✝ w✝)
    --> hK : ∀ p ∉ K ×ˢ K, ten u✝ w✝ p = 0;  hu : Z u;  hw : Z w;  f : X → ℝ
    rw [ek hu hw fun _ s => f s]
    --> ⊢ (∑ k, kf K (fun x s => f s) (fun s => u k.1 s * u k.2 s) fun s => w k.1 s * w k.2 s) = …
    simp only [mul_comm (me w _ _ _)]
    --> ⊢ … = ∑ x, me u (fun x => 1) 0 x * me w f 0 x
    simp only [kf, me, sum_mul_sum, add_zero]
    --> ⊢ ∑ k, ∑ x ∈ K, ∑ x_1 ∈ K, u k.1 x * u k.2 x * f x_1 * (w k.1 x_1 * w k.2 x_1) = ∑ x, ∑ i ∈ K, ∑ j ∈ K, 1 * (u x.1 i * u x.2 i) * (f j * (w x.1 j * w x.2 j))
    exact sum_congr rfl fun _ _ => sum_congr rfl fun _ _ => sum_congr rfl fun _ _ => by ring
  --> e2 : ∀ {u w : ↥K → X → ℝ}, Z u → Z w → ∀ (f : X → ℝ), pot (fun p => f p.2) (ten u w) = ∑ k, me w f 0 k * me u (fun x => 1) 0 k
  have bal : me u (fun _ => 1) 0 = me w (fun _ => 1) 0 := by ext k; /-> k : ↥K × ↥K  ⊢ me u (fun x => 1) 0 k = me w (fun x => 1) 0 k -/ simp [me, hb]
  --> bal : me u (fun x => 1) 0 = me w (fun x => 1) 0
  have tr : ∀ {u}, Z u → ∀ a k, me u (fun _ => 1) (-a) k = me u (fun _ => 1) a k.swap := by
    intro u hu a k
    --> hu✝ : ∀ (k : ↥K), ∀ s ∉ K, u✝ k s = 0
    --> hb : ∀ (k l : ↥K), ∑ s ∈ K, u✝ k s * u✝ l s = ∑ s ∈ K, w k s * w l s;  h : FS (ten u✝ w)
    --> hK : ∀ p ∉ K ×ˢ K, ten u✝ w p = 0;  bal : me u✝ (fun x => 1) 0 = me w (fun x => 1) 0;  hu : Z u
    --> a : X;  k : ↥K × ↥K
    simp only [me, one_mul]
    --> ⊢ ∑ x ∈ K, u k.1 x * u k.2 (x + -a) = ∑ x ∈ K, u k.swap.1 x * u k.swap.2 (x + a)
    rw [← tsum_eq_sum (L := .unconditional X) (fun s hs => by simp [hu _ s hs]),
      ← tsum_eq_sum (L := .unconditional X) (fun s hs => by simp [hu _ s hs]), ← (Equiv.addRight a).tsum_eq]
    --> ⊢ ∑' (c : X), u k.1 ((Equiv.addRight a) c) * u k.2 ((Equiv.addRight a) c + -a) = ∑' (b : X), u k.swap.1 b * u k.swap.2 (b + a)
    simp [mul_comm]
  --> tr : ∀ {u : ↥K → X → ℝ}, Z u → ∀ (a : X) (k : ↥K × ↥K), me u (fun x => 1) (-a) k = me u (fun x => 1) a k.swap
  clear_value me
  refine ⟨ten u u, ten w w, ⟨_, sup hu hu⟩, ⟨_, sup hw hw⟩, ?_, ?_, ?_, ?_, ?_, ?_, ?_, ?_, ?_, ?_, ?_⟩
  --> ⊢ ∀ (f : X → ℝ), pot (fun p => f p.1) (ten u u) = pot (fun p => f p.1) (ten u w)
  iterate 4 (intro f; simp only [e1 hu hu, e2 hu hu, e1 hu hw, e2 hu hw, e1 hw hw, e2 hw hw, bal])
  --> ⊢ ∀ (a : X), hop (a, 0) (ten u u) = hop (a, 0) (ten u w)
  iterate 4 (intro a; simp only [eh hu hu, eh hu hw, eh hw hw, bal, mul_comm])
  --> ⊢ ∀ (D : X → X → ℝ), PK D → ∀ (t : ℝ), 0 ≤ pot (fun p => D p.1 p.2) (ten u u) + 2 * t * pot (fun p => D p.1 p.2) (ten u w) + t ^ 2 * pot (fun p => D p.1 p.2) (ten w w)
  · intro D hD t
    --> D : X → X → ℝ;  hD : PK D;  t : ℝ
    simp only [ek hu hu, ek hu hw, ek hw hw, mul_sum, ← sum_add_distrib]
    --> ⊢ 0 ≤ ∑ x, (((kf K D (fun s => u x.1 s * u x.2 s) fun s => u x.1 s * u x.2 s) + 2 * t * kf K D (fun s => u x.1 s * u x.2 s) fun s => w x.1 s * w x.2 s) + t ^ 2 * kf K D (fun s => w x.1 s * w x.2 s) fun s => w x.1 s * w x.2 s)
    exact sum_nonneg fun k _ => hD.cs _ _ _ _
  --> ⊢ ∀ (a : X), 2 * hop (a, a) (ten u w) ≤ hop (a, a) (ten u u) + hop (a, a) (ten w w)
  · intro a
    --> a : X
    simp only [eh hu hu, eh hu hw, eh hw hw, mul_sum, ← sum_add_distrib]
    --> ⊢ ∑ i, 2 * (me u (fun x => 1) a i * me w (fun x => 1) a i) ≤ ∑ x, (me u (fun x => 1) a x * me u (fun x => 1) a x + me w (fun x => 1) a x * me w (fun x => 1) a x)
    exact sum_le_sum fun k _ => by nlinarith only [sq_nonneg (me u (fun _ => 1) a k - me w (fun _ => 1) a k)]
  --> ⊢ ∀ (a : X), 2 * (hop (a, a) (ten u w) + hop (a, -a) (ten u w)) ≤ hop (a, a) (ten u u) + hop (a, -a) (ten u u) + (hop (a, a) (ten w w) + hop (a, -a) (ten w w))
  · intro a
    --> a : X
    simp only [eh hu hu, eh hu hw, eh hw hw, mul_sum, ← sum_add_distrib, tr hu, tr hw]
    --> ⊢ ∑ i, 2 * (me u (fun x => 1) a i * me w (fun x => 1) a i + me u (fun x => 1) a i * me w (fun x => 1) a i.swap) ≤ ∑ x, (me u (fun x => 1) a x * me u (fun x => 1) a x + me u (fun x => 1) a x * me u (fun x => 1) a x.swap + (me w (fun x => 1) a x * me w (fun x => 1) a x + me w (fun x => 1) a x * me w (fun x => 1) a x.swap))
    generalize me u (fun _ => 1) a = x
    --> x : ↥K × ↥K → ℝ
    --> ⊢ ∑ i, 2 * (x i * me w (fun x => 1) a i + x i * me w (fun x => 1) a i.swap) ≤ ∑ x_1, (x x_1 * x x_1 + x x_1 * x x_1.swap + (me w (fun x => 1) a x_1 * me w (fun x => 1) a x_1 + me w (fun x => 1) a x_1 * me w (fun x => 1) a x_1.swap))
    generalize me w (fun _ => 1) a = y
    --> y : ↥K × ↥K → ℝ
    --> ⊢ ∑ i, 2 * (x i * y i + x i * y i.swap) ≤ ∑ x_1, (x x_1 * x x_1 + x x_1 * x x_1.swap + (y x_1 * y x_1 + y x_1 * y x_1.swap))
    have sw : ∀ f g : K × K → ℝ, (∀ k, f k + f k.swap ≤ g k + g k.swap) → ∑ k, f k ≤ ∑ k, g k := by
      intro f g h
      --> f g : ↥K × ↥K → ℝ;  h : ∀ (k : ↥K × ↥K), f k + f k.swap ≤ g k + g k.swap
      have := sum_le_sum fun k (_ : k ∈ univ) => h k
      --> this : ∑ i, (f i + f i.swap) ≤ ∑ i, (g i + g i.swap)
      have e : ∀ f : K × K → ℝ, ∑ k : K × K, f k.swap = ∑ k, f k := fun f => (Equiv.prodComm K K).sum_comp f
      simp only [sum_add_distrib, e] at this
      --> this : ∑ x, f x + ∑ x, f x ≤ ∑ x, g x + ∑ x, g x
      linarith
    refine sw _ _ fun k => ?_
    --> k : ↥K × ↥K
    --> ⊢ 2 * (x k * y k + x k * y k.swap) + 2 * (x k.swap * y k.swap + x k.swap * y k.swap.swap) ≤ x k * x k + x k * x k.swap + (y k * y k + y k * y k.swap) + (x k.swap * x k.swap + x k.swap * x k.swap.swap + (y k.swap * y k.swap + y k.swap * y k.swap.swap))
    simp only [Prod.swap_swap]
    --> ⊢ 2 * (x k * y k + x k * y k.swap) + 2 * (x k.swap * y k.swap + x k.swap * y k) ≤ … + (x k.swap * x k.swap + x k.swap * x k + (y k.swap * y k.swap + y k.swap * y k))
    nlinarith only [sq_nonneg (x k + x k.swap - y k - y k.swap)]

lemma KLS.nP {F P R : X × X → ℝ} (h : KLS F P R) : nrm P = nrm F := h.p1 fun _ => 1
lemma KLS.nR {F P R : X × X → ℝ} (h : KLS F P R) : nrm R = nrm F := h.r1 fun _ => 1

omit [AddCommGroup X] in
lemma sup_iff {ψ : X → ℝ} (h : FS ψ) (p : X → Prop) [DecidablePred p] :
    pot (fun x => if p x then 1 else 0) ψ ≤ nrm ψ ∧
    (pot (fun x => if p x then 1 else 0) ψ = nrm ψ ↔ ∀ x, ¬p x → ψ x = 0) := by
  obtain ⟨K, h⟩ := h
  --> K : Finset X;  h : ∀ x ∉ K, ψ x = 0
  have a : ∀ x ∈ K, (if p x then 1 else 0) * ψ x ^ 2 ≤ ψ x ^ 2 := fun x _ => by split_ifs <;> simp [sq_nonneg]
  rw [pot_eq h, nrm_eq h, sum_eq_sum_iff_of_le a]
  --> ⊢ ∑ x ∈ K, (if p x then 1 else 0) * ψ x ^ 2 ≤ ∑ x ∈ K, ψ x ^ 2 ∧ ((∀ i ∈ K, (if p i then 1 else 0) * ψ i ^ 2 = ψ i ^ 2) ↔ ∀ (x : X), ¬p x → ψ x = 0)
  refine ⟨sum_le_sum a, fun H x hx => ?_, fun H x _ => ?_⟩
  --> H : ∀ i ∈ K, (if p i then 1 else 0) * ψ i ^ 2 = ψ i ^ 2;  x : X;  hx : ¬p x  ⊢ ψ x = 0
  · by_cases hk : x ∈ K
    --> hk : x ∈ K
    · simpa [hx] using (H x hk).symm
    --> hk : x ∉ K
    · exact h x hk
  --> H : ∀ (x : X), ¬p x → ψ x = 0;  x : X;  x✝ : x ∈ K  ⊢ (if p x then 1 else 0) * ψ x ^ 2 = ψ x ^ 2
  · by_cases hx : p x <;> simp [hx, H]

lemma KLS.sup {F P R : X × X → ℝ} (h : KLS F P R) (fs : FS F) {Λ Λ' : Set X} (hs : ∀ p ∉ Λ ×ˢ Λ', F p = 0) :
    (∀ p ∉ Λ ×ˢ Λ, P p = 0) ∧ ∀ p ∉ Λ' ×ˢ Λ', R p = 0 := by
  classical
  have a := (sup_iff fs fun p => p.1 ∈ Λ).2.2 fun p hp => hs p fun h => hp h.1
  --> a : pot (fun x => if x.1 ∈ Λ then 1 else 0) F = nrm F
  have b := (sup_iff fs fun p => p.2 ∈ Λ').2.2 fun p hp => hs p fun h => hp h.2
  --> b : pot (fun x => if x.2 ∈ Λ' then 1 else 0) F = nrm F
  have a1 := (sup_iff h.fP fun p => p.1 ∈ Λ).2.1 (((h.p1 fun x => if x ∈ Λ then 1 else 0).trans a).trans h.nP.symm)
  --> a1 : ∀ (x : X × X), x.1 ∉ Λ → P x = 0
  have a2 := (sup_iff h.fP fun p => p.2 ∈ Λ).2.1 (((h.p2 fun x => if x ∈ Λ then 1 else 0).trans a).trans h.nP.symm)
  --> a2 : ∀ (x : X × X), x.2 ∉ Λ → P x = 0
  have b1 := (sup_iff h.fR fun p => p.1 ∈ Λ').2.1 (((h.r1 fun x => if x ∈ Λ' then 1 else 0).trans b).trans h.nR.symm)
  --> b1 : ∀ (x : X × X), x.1 ∉ Λ' → R x = 0
  have b2 := (sup_iff h.fR fun p => p.2 ∈ Λ').2.1 (((h.r2 fun x => if x ∈ Λ' then 1 else 0).trans b).trans h.nR.symm)
  --> b2 : ∀ (x : X × X), x.2 ∉ Λ' → R x = 0
  exact ⟨fun p hp => (not_and_or.1 hp).elim (a1 p) (a2 p), fun p hp => (not_and_or.1 hp).elim (b1 p) (b2 p)⟩

/-! ## Quadratic forms -/
variable [Module ℝ X] [AddCommGroup Y] [Module ℝ Y]
def Quad (Q : X → ℝ) : Prop := ∃ B : X →ₗ[ℝ] X →ₗ[ℝ] ℝ, ∀ x, Q x = B x x
def pol (Q : X → ℝ) (x y : X) : ℝ := (Q (x + y) - Q (x - y)) / 4

variable {Q Q' : X → ℝ}
lemma Quad.add (h : Quad Q) (h' : Quad Q') : Quad fun x => Q x + Q' x := by
  obtain ⟨B, h⟩ := h; obtain ⟨B', h'⟩ := h'; /-> B : X →ₗ[ℝ] X →ₗ[ℝ] ℝ;  h : ∀ (x : X), Q x = (B x) x;  B' : X →ₗ[ℝ] X →ₗ[ℝ] ℝ;  h' : ∀ (x : X), Q' x = (B' x) x -/ exact ⟨B + B', by simp [h, h']⟩
lemma Quad.sub (h : Quad Q) (h' : Quad Q') : Quad fun x => Q x - Q' x := by
  obtain ⟨B, h⟩ := h; obtain ⟨B', h'⟩ := h'; exact ⟨B - B', by simp [h, h']⟩
lemma Quad.mul (h : Quad Q) (c : ℝ) : Quad fun x => c * Q x := by
  obtain ⟨B, h⟩ := h; /-> B : X →ₗ[ℝ] X →ₗ[ℝ] ℝ;  h : ∀ (x : X), Q x = (B x) x -/ exact ⟨c • B, by simp [h]⟩
lemma Quad_zero : Quad fun _ : X => 0 := ⟨0, by simp⟩
lemma Quad_sum {Q : ι → X → ℝ} (S : Finset ι) (h : ∀ i, Quad (Q i)) : Quad fun x => ∑ i ∈ S, Q i x := by
  choose B h using h; /-> B : ι → X →ₗ[ℝ] X →ₗ[ℝ] ℝ;  h : ∀ (i : ι) (x : X), Q i x = ((B i) x) x -/ exact ⟨∑ i ∈ S, B i, by simp [h]⟩
lemma Quad.comp (h : Quad Q) (f : Y →ₗ[ℝ] X) : Quad fun y => Q (f y) := by
  obtain ⟨B, h⟩ := h; exact ⟨B.compl₁₂ f f, by simp [h]⟩
lemma Quad.zero (h : Quad Q) : Q 0 = 0 := by obtain ⟨B, h⟩ := h; simp [h]
lemma Quad.neg (h : Quad Q) (x : X) : Q (-x) = Q x := by obtain ⟨B, h⟩ := h; simp [h]
lemma Quad.diff (h : Quad Q) (x y : X) : Q (x - y) = Q x + Q y + -2 * pol Q x y := by
  obtain ⟨B, h⟩ := h; simp [pol, h]; /-> B : X →ₗ[ℝ] X →ₗ[ℝ] ℝ;  h : ∀ (x : X), Q x = (B x) x  ⊢ (B x) x - (B x) y - ((B y) x - (B y) y) = (B x) x + (B y) y + -(2 * (((B x) x + (B x) y + ((B y) x + (B y) y) - ((B x) x - (B x) y - ((B y) x - (B y) y))) / 4)) -/ ring
lemma Quad.expand (h : Quad Q) (K : Finset ι) (c : ι → ℝ) (v : ι → X) :
    Q (∑ i ∈ K, c i • v i) = ∑ i ∈ K, ∑ j ∈ K, c i * pol Q (v i) (v j) * c j := by
  obtain ⟨B, h⟩ := h
  --> B : X →ₗ[ℝ] X →ₗ[ℝ] ℝ;  h : ∀ (x : X), Q x = (B x) x
  obtain ⟨C, a, b⟩ : ∃ C : X →ₗ[ℝ] X →ₗ[ℝ] ℝ, (∀ x, Q x = C x x) ∧ ∀ x y, pol Q x y = C y x :=
    ⟨(1 / 2 : ℝ) • (B + B.flip), fun x => by simp [h]; ring, fun x y => by simp [pol, h]; /-> x y : X  ⊢ ((B x) x + (B x) y + ((B y) x + (B y) y) - ((B x) x - (B x) y - ((B y) x - (B y) y))) / 4 = 2⁻¹ * (B y) x + 2⁻¹ * (B x) y -/ ring⟩
  simp only [a, b, map_sum, map_smul, LinearMap.sum_apply, LinearMap.smul_apply, smul_eq_mul, mul_sum]
  --> ⊢ ∑ x ∈ K, ∑ i ∈ K, c x * (c i * (C (v i)) (v x)) = ∑ x ∈ K, ∑ x_1 ∈ K, c x * (C (v x_1)) (v x) * c x_1
  exact sum_congr rfl fun _ _ => sum_congr rfl fun _ _ => by ring
lemma Quad.pk (h : Quad Q) (h0 : ∀ x, 0 ≤ Q x) : PK (pol Q) :=
  ⟨fun x y => by rw [pol, pol, add_comm, ← h.neg (x - y), neg_sub], fun K c => (h0 _).trans_eq (h.expand K c id)⟩

variable {J : ι → ℝ} {g : ι → X} {S T : Finset ι}

/-- Reflection positivity. -/
theorem reflect {Λ Λ' : Set X} {U V D : X → ℝ} (h0 : 0 ∈ Λ) (h0' : 0 ∈ Λ') (hU : ∀ x, 0 ≤ U x) (hV : ∀ x, 0 ≤ V x)
    (hD : ∀ x, 0 ≤ D x) (qD : Quad D) :
    (gs2 J g Λ Λ S S (fun p => U p.1 + U p.2 + D (p.1 - p.2)) +
      gs2 J g Λ' Λ' T T (fun p => V p.1 + V p.2 + D (p.1 - p.2))) / 2 ≤
      gs2 J g Λ Λ' S T (fun p => U p.1 + V p.2 + D (p.1 - p.2)) := by
  refine le_gs ⟨h0, h0'⟩ fun F fs hs => ?_
  --> F : X × X → ℝ;  fs : FS F;  hs : ∀ x ∉ Λ ×ˢ Λ', F x = 0
  --> ⊢ … * nrm F ≤ en (Sum.elim J J) (Sum.elim (fun i => (g i, 0)) fun i => (0, g i)) (S.disjSum T) (fun p => U p.1 + V p.2 + D (p.1 - p.2)) F
  obtain ⟨P, R, h⟩ := kls fs
  --> P R : X × X → ℝ;  h : KLS F P R
  obtain ⟨sP, sR⟩ := h.sup fs hs
  --> sP : ∀ p ∉ Λ ×ˢ Λ, P p = 0;  sR : ∀ p ∉ Λ' ×ˢ Λ', R p = 0
  have a : gs2 J g Λ Λ S S (fun p => U p.1 + U p.2 + D (p.1 - p.2)) * _ ≤ _ :=
    gs_LB (fun p => add_nonneg (add_nonneg (hU _) (hU _)) (hD _)) P h.fP sP
  --> a : (gs2 J g Λ Λ S S fun p => U p.1 + U p.2 + D (p.1 - p.2)) * nrm P ≤ en (Sum.elim J J) (Sum.elim (fun i => (g i, 0)) fun i => (0, g i)) (S.disjSum S) (fun p => U p.1 + U p.2 + D (p.1 - p.2)) P
  have b : gs2 J g Λ' Λ' T T (fun p => V p.1 + V p.2 + D (p.1 - p.2)) * _ ≤ _ :=
    gs_LB (fun p => add_nonneg (add_nonneg (hV _) (hV _)) (hD _)) R h.fR sR
  --> b : (gs2 J g Λ' Λ' T T fun p => V p.1 + V p.2 + D (p.1 - p.2)) * nrm R ≤ en (Sum.elim J J) (Sum.elim (fun i => (g i, 0)) fun i => (0, g i)) (T.disjSum T) (fun p => V p.1 + V p.2 + D (p.1 - p.2)) R
  generalize gs2 J g Λ Λ S S _ = x at a ⊢
  --> x : ℝ;  a : x * nrm P ≤ …  ⊢ (x + …) / 2 * nrm F ≤ …
  generalize gs2 J g Λ' Λ' T T _ = y at b ⊢
  --> y : ℝ;  b : y * nrm R ≤ …  ⊢ (x + y) / 2 * nrm F ≤ …
  have c := h.ker _ (qD.pk hD) (-1)
  --> c : 0 ≤ pot (fun p => pol D p.1 p.2) P + 2 * -1 * pot (fun p => pol D p.1 p.2) F + (-1) ^ 2 * pot (fun p => pol D p.1 p.2) R
  simp only [en, qD.diff, pot_add fs, pot_add h.fP, pot_add h.fR, pot_mul, h.nP, h.nR, h.p1, h.p2, h.r1, h.r2,
    sum_disjSum, Sum.elim_inl, Sum.elim_inr, h.hp1, h.hp2, h.hr1, h.hr2] at a b ⊢
  --> a : x * nrm F ≤ pot (fun x => U x.1) F + pot (fun x => U x.1) F + (pot (fun x => D x.1) F + pot (fun x => D x.1) F + -2 * pot (fun x => pol D x.1 x.2) P) - (∑ x ∈ S, J x * hop (g x, 0) F + ∑ x ∈ S, J x * hop (g x, 0) F)
  --> b : y * nrm F ≤ pot (fun p => V p.2) F + pot (fun p => V p.2) F + (pot (fun p => D p.2) F + pot (fun p => D p.2) F + -2 * pot (fun x => pol D x.1 x.2) R) - (∑ x ∈ T, J x * hop (0, g x) F + ∑ x ∈ T, J x * hop (0, g x) F)
  --> ⊢ (x + y) / 2 * nrm F ≤ pot (fun x => U x.1) F + pot (fun x => V x.2) F + (pot (fun x => D x.1) F + pot (fun x => D x.2) F + -2 * pot (fun x => pol D x.1 x.2) F) - (∑ x ∈ S, J x * hop (g x, 0) F + ∑ x ∈ T, J x * hop (0, g x) F)
  linarith

/-- Ginibre's inequality: new moves lower the energy more when the potential is softer. -/
theorem ginibre {M N : AddSubgroup X} (hMN : N ≤ M) (hST : S ⊆ T) (hM : ∀ i ∈ T, g i ∈ M) (hN : ∀ i ∈ S, g i ∈ N)
    (hJ : ∀ i ∈ T, 0 ≤ J i) (q : Quad Q) (q' : Quad Q') (h0 : ∀ x, 0 ≤ Q' x) (hle : ∀ x, Q' x ≤ Q x) :
    gs J g M T Q' + gs J g N S Q ≤ gs J g M T Q + gs J g N S Q' := by
  classical
  have h1 : ∀ x, 0 ≤ Q x := fun x => (h0 x).trans (hle x)
  let cl (x : X) : X ⧸ N := QuotientAddGroup.mk ((1 / 2 : ℝ) • x)
  have hcl : ∀ x y, cl x = cl y ↔ (1 / 2 : ℝ) • (x - y) ∈ N := fun x y => by
    --> x y : X  ⊢ cl x = cl y ↔ (1 / 2) • (x - y) ∈ N
    rw [smul_sub]; /-> ⊢ cl x = cl y ↔ (1 / 2) • x - (1 / 2) • y ∈ N -/ exact QuotientAddGroup.eq_iff_sub_mem
  let Λ : Set (X × X) := {p | p ∈ (M : Set X) ×ˢ (M : Set X) ∧ cl p.1 = cl p.2}
  have ea : ∀ x y : X, (1 / 2 : ℝ) • (x + y + (x - y)) = x := fun x y => by module
  have eb : ∀ x y : X, (1 / 2 : ℝ) • (x + y - (x - y)) = y := fun x y => by module
  have rot : ∀ U V : X → ℝ, gs2 J g M N T S (fun p => U p.1 + V p.2) =
      gs (Sum.elim J J) (Sum.elim (fun i => (g i, g i)) fun i => (g i, -g i)) Λ (T.disjSum S)
        (fun p => U ((1 / 2 : ℝ) • (p.1 + p.2)) + V ((1 / 2 : ℝ) • (p.1 - p.2))) := by
    intro U V
    --> U V : X → ℝ
    refine gs_map (fun p => (p.1 + p.2, p.1 - p.2)) ⟨?_, ?_, ?_⟩ ?_ ?_ ?_
    --> ⊢ Set.MapsTo (fun p => (p.1 + p.2, p.1 - p.2)) (↑M ×ˢ ↑N) Λ
    · rintro p ⟨a, b⟩
      --> p : X × X;  a : p.1 ∈ ↑M;  b : p.2 ∈ ↑N  ⊢ (fun p => (p.1 + p.2, p.1 - p.2)) p ∈ Λ
      exact ⟨⟨M.add_mem a (hMN b), M.sub_mem a (hMN b)⟩, by rw [hcl, eb]; /-> ⊢ p.2 ∈ N -/ exact b⟩
    --> ⊢ Set.InjOn (fun p => (p.1 + p.2, p.1 - p.2)) (↑M ×ˢ ↑N)
    · rintro p - r - h
      --> p r : X × X;  h : (fun p => (p.1 + p.2, p.1 - p.2)) p = (fun p => (p.1 + p.2, p.1 - p.2)) r  ⊢ p = r
      simp only [Prod.mk.injEq] at h
      --> h : p.1 + p.2 = r.1 + r.2 ∧ p.1 - p.2 = r.1 - r.2
      ext
      --> ⊢ p.1 = r.1
      · rw [← ea p.1 p.2, h.1, h.2, ea]
      --> ⊢ p.2 = r.2
      · rw [← eb p.1 p.2, h.1, h.2, eb]
    --> ⊢ Set.SurjOn (fun p => (p.1 + p.2, p.1 - p.2)) (↑M ×ˢ ↑N) Λ
    · rintro p ⟨⟨a, -⟩, b⟩
      --> p : X × X;  b : cl p.1 = cl p.2;  a : p.1 ∈ ↑M  ⊢ p ∈ (fun p => (p.1 + p.2, p.1 - p.2)) '' ↑M ×ˢ ↑N
      rw [hcl] at b
      --> b : (1 / 2) • (p.1 - p.2) ∈ N
      refine ⟨(p.1 - (1 / 2 : ℝ) • (p.1 - p.2), (1 / 2 : ℝ) • (p.1 - p.2)), ⟨M.sub_mem a (hMN b), b⟩, ?_⟩
      --> ⊢ (fun p => (p.1 + p.2, p.1 - p.2)) (p.1 - (1 / 2) • (p.1 - p.2), (1 / 2) • (p.1 - p.2)) = p
      ext <;> dsimp only <;> module
    --> ⊢ ∀ x ∈ ↑M ×ˢ ↑N, ∀ i ∈ T.disjSum S, x + Sum.elim (fun i => (g i, 0)) (fun i => (0, g i)) i ∈ ↑M ×ˢ ↑N
    · rintro p ⟨a, b⟩ (i | i) hi
      --> p : X × X;  a : p.1 ∈ ↑M;  b : p.2 ∈ ↑N;  i : ι;  hi : Sum.inl i ∈ T.disjSum S
      --> ⊢ p + Sum.elim (fun i => (g i, 0)) (fun i => (0, g i)) (Sum.inl i) ∈ ↑M ×ˢ ↑N
      · exact ⟨M.add_mem a (hM i (by simpa using hi)), N.add_mem b N.zero_mem⟩
      --> p : X × X;  a : p.1 ∈ ↑M;  b : p.2 ∈ ↑N;  i : ι;  hi : Sum.inr i ∈ T.disjSum S
      --> ⊢ p + Sum.elim (fun i => (g i, 0)) (fun i => (0, g i)) (Sum.inr i) ∈ ↑M ×ˢ ↑N
      · exact ⟨M.add_mem a M.zero_mem, N.add_mem b (hN i (by simpa using hi))⟩
    --> ⊢ ∀ x ∈ ↑M ×ˢ ↑N, U x.1 + V x.2 = U ((1 / 2) • ((x.1 + x.2, x.1 - x.2).1 + (x.1 + x.2, x.1 - x.2).2)) + V ((1 / 2) • ((x.1 + x.2, x.1 - x.2).1 - (x.1 + x.2, x.1 - x.2).2))
    · intro p _; /-> p : X × X;  a✝ : p ∈ ↑M ×ˢ ↑N  ⊢ U p.1 + V p.2 = U ((1 / 2) • ((p.1 + p.2, p.1 - p.2).1 + (p.1 + p.2, p.1 - p.2).2)) + V ((1 / 2) • ((p.1 + p.2, p.1 - p.2).1 - (p.1 + p.2, p.1 - p.2).2)) -/ simp only [ea, eb]
    · intro p _ h
      --> p : X × X;  a✝ : p ∈ ↑M ×ˢ ↑N;  h : X × X → ℝ
      --> ⊢ ∑ i ∈ T.disjSum S, Sum.elim J J i * h ((p + Sum.elim (fun i => (g i, 0)) (fun i => (0, g i)) i).1 + (p + Sum.elim (fun i => (g i, 0)) (fun i => (0, g i)) i).2, (p + Sum.elim (fun i => (g i, 0)) (fun i => (0, g i)) i).1 - (p + Sum.elim (fun i => (g i, 0)) (fun i => (0, g i)) i).2) = ∑ j ∈ T.disjSum S, Sum.elim J J j * h ((p.1 + p.2, p.1 - p.2) + Sum.elim (fun i => (g i, g i)) (fun i => (g i, -g i)) j)
      refine sum_congr rfl ?_
      --> ⊢ ∀ x ∈ T.disjSum S, Sum.elim J J x * h ((p + Sum.elim (fun i => (g i, 0)) (fun i => (0, g i)) x).1 + (p + Sum.elim (fun i => (g i, 0)) (fun i => (0, g i)) x).2, (p + Sum.elim (fun i => (g i, 0)) (fun i => (0, g i)) x).1 - (p + Sum.elim (fun i => (g i, 0)) (fun i => (0, g i)) x).2) = Sum.elim J J x * h ((p.1 + p.2, p.1 - p.2) + Sum.elim (fun i => (g i, g i)) (fun i => (g i, -g i)) x)
      rintro (i | i) - <;> congr 2 <;> ext <;> simp <;> abel
  rw [← gs2_add M.zero_mem N.zero_mem h0 h1, ← gs2_add M.zero_mem N.zero_mem h1 h0, rot, rot]
  --> ⊢ (gs (Sum.elim J J) (Sum.elim (fun i => (g i, g i)) fun i => (g i, -g i)) Λ (T.disjSum S) fun p => Q' ((1 / 2) • (p.1 + p.2)) + Q ((1 / 2) • (p.1 - p.2))) ≤ gs (Sum.elim J J) (Sum.elim (fun i => (g i, g i)) fun i => (g i, -g i)) Λ (T.disjSum S) fun p => Q ((1 / 2) • (p.1 + p.2)) + Q' ((1 / 2) • (p.1 - p.2))
  refine le_gs ⟨⟨M.zero_mem, M.zero_mem⟩, rfl⟩ fun F fs hs => ?_
  --> F : X × X → ℝ;  fs : FS F;  hs : ∀ x ∉ Λ, F x = 0
  --> ⊢ … * nrm F ≤ en (Sum.elim J J) … (T.disjSum S) (fun p => …) F
  obtain ⟨P, R, h⟩ := kls fs
  --> P R : X × X → ℝ;  h : KLS F P R
  obtain ⟨sP, sR⟩ := h.sup fs (Λ := M) (Λ' := M) fun p hp => hs p fun h => hp h.1
  --> sP : ∀ p ∉ ↑M ×ˢ ↑M, P p = 0;  sR : ∀ p ∉ ↑M ×ˢ ↑M, R p = 0
  have c0 := (sup_iff fs fun p => cl p.1 = cl p.2).2.2 fun p hp => hs p fun h => hp h.2
  --> c0 : pot (fun x => if cl x.1 = cl x.2 then 1 else 0) F = nrm F
  have c1 := sup_iff h.fP fun p => cl p.1 = cl p.2
  --> c1 : pot (fun x => if cl x.1 = cl x.2 then 1 else 0) P ≤ nrm P ∧ (pot (fun x => if cl x.1 = cl x.2 then 1 else 0) P = nrm P ↔ ∀ (x : X × X), ¬cl x.1 = cl x.2 → P x = 0)
  have c2 := sup_iff h.fR fun p => cl p.1 = cl p.2
  --> c2 : pot (fun x => if cl x.1 = cl x.2 then 1 else 0) R ≤ nrm R ∧ (pot (fun x => if cl x.1 = cl x.2 then 1 else 0) R = nrm R ↔ ∀ (x : X × X), ¬cl x.1 = cl x.2 → R x = 0)
  have c3 := h.ker _ (PK_delta.comp cl) (-1)
  --> c3 : 0 ≤ pot (fun p => if cl p.1 = cl p.2 then 1 else 0) P + 2 * -1 * pot (fun p => if cl p.1 = cl p.2 then 1 else 0) F + (-1) ^ 2 * pot (fun p => if cl p.1 = cl p.2 then 1 else 0) R
  have tP := c1.2.1 (by linarith [c1.1, c2.1, h.nP, h.nR])
  --> tP : ∀ (x : X × X), ¬cl x.1 = cl x.2 → P x = 0
  have tR := c2.2.1 (by linarith [c1.1, c2.1, h.nP, h.nR])
  --> tR : ∀ (x : X × X), ¬cl x.1 = cl x.2 → R x = 0
  have L := gs_LB (J := Sum.elim J J) (g := Sum.elim (fun i => (g i, g i)) fun i => (g i, -g i)) (Λ := Λ) (S := T.disjSum S)
    (V := fun p => Q' ((1 / 2 : ℝ) • (p.1 + p.2)) + Q ((1 / 2 : ℝ) • (p.1 - p.2))) fun p => add_nonneg (h0 _) (h1 _)
  --> L : LB (Sum.elim J J) (Sum.elim (fun i => (g i, g i)) fun i => (g i, -g i)) Λ (T.disjSum S) (fun p => Q' ((1 / 2) • (p.1 + p.2)) + Q ((1 / 2) • (p.1 - p.2))) (gs (Sum.elim J J) (Sum.elim (fun i => (g i, g i)) fun i => (g i, -g i)) Λ (T.disjSum S) fun p => Q' ((1 / 2) • (p.1 + p.2)) + Q ((1 / 2) • (p.1 - p.2)))
  have a := L P h.fP fun p hp => (not_and_or.1 hp).elim (sP p) (tP p)
  --> a : (gs (Sum.elim J J) (Sum.elim (fun i => (g i, g i)) fun i => (g i, -g i)) Λ (T.disjSum S) fun p => Q' ((1 / 2) • (p.1 + p.2)) + Q ((1 / 2) • (p.1 - p.2))) * nrm P ≤ en (Sum.elim J J) (Sum.elim (fun i => (g i, g i)) fun i => (g i, -g i)) (T.disjSum S) (fun p => Q' ((1 / 2) • (p.1 + p.2)) + Q ((1 / 2) • (p.1 - p.2))) P
  have b := L R h.fR fun p hp => (not_and_or.1 hp).elim (sR p) (tR p)
  --> b : (gs (Sum.elim J J) (Sum.elim (fun i => (g i, g i)) fun i => (g i, -g i)) Λ (T.disjSum S) fun p => Q' ((1 / 2) • (p.1 + p.2)) + Q ((1 / 2) • (p.1 - p.2))) * nrm R ≤ en (Sum.elim J J) (Sum.elim (fun i => (g i, g i)) fun i => (g i, -g i)) (T.disjSum S) (fun p => Q' ((1 / 2) • (p.1 + p.2)) + Q ((1 / 2) • (p.1 - p.2))) R
  generalize gs (X := X × X) (Sum.elim J J) _ Λ _ _ = E at a b ⊢
  --> E : ℝ;  a : E * nrm P ≤ …;  b : E * nrm R ≤ …  ⊢ E * nrm F ≤ …
  obtain ⟨K, D, hD, e1, e2⟩ : ∃ (K : X → ℝ) (D : X → X → ℝ), PK D ∧
      (∀ s t, Q' ((1 / 2 : ℝ) • (s + t)) + Q ((1 / 2 : ℝ) • (s - t)) = K s + K t + -(1 / 2) * D s t) ∧
      ∀ s t, Q ((1 / 2 : ℝ) • (s + t)) + Q' ((1 / 2 : ℝ) • (s - t)) = K s + K t + 1 / 2 * D s t := by
    refine ⟨fun x => (Q x + Q' x) / 4, _, (q.sub q').pk fun x => sub_nonneg.2 (hle x), ?_⟩
    --> ⊢ (∀ (s t : X), … = (fun x => (Q x + Q' x) / 4) s + (fun x => (Q x + Q' x) / 4) t + -(1 / 2) * pol (fun x => Q x - Q' x) s t) ∧ ∀ (s t : X), … = (fun x => (Q x + Q' x) / 4) s + (fun x => (Q x + Q' x) / 4) t + 1 / 2 * pol (fun x => Q x - Q' x) s t
    obtain ⟨B, q⟩ := q; obtain ⟨B', q'⟩ := q'
    --> B : X →ₗ[ℝ] X →ₗ[ℝ] ℝ;  q : ∀ (x : X), Q x = (B x) x;  B' : X →ₗ[ℝ] X →ₗ[ℝ] ℝ
    --> q' : ∀ (x : X), Q' x = (B' x) x
    constructor <;> intro s t <;> simp [pol, q, q'] <;> ring
  have c := h.ker D hD 1
  --> c : 0 ≤ pot (fun p => D p.1 p.2) P + 2 * 1 * pot (fun p => D p.1 p.2) F + 1 ^ 2 * pot (fun p => D p.1 p.2) R
  simp only [en, e1, e2, pot_add fs, pot_add h.fP, pot_add h.fR, pot_mul, h.nP, h.nR, h.p1, h.p2, h.r1, h.r2,
    sum_disjSum, Sum.elim_inl, Sum.elim_inr, ← sum_sdiff hST] at a b ⊢
  --> a : E * nrm F ≤ pot (fun x => K x.1) F + pot (fun x => K x.1) F + -(1 / 2) * pot (fun x => D x.1 x.2) P - (∑ x ∈ T \ S, J x * hop (g x, g x) P + ∑ x ∈ S, J x * hop (g x, g x) P + ∑ x ∈ S, J x * hop (g x, -g x) P)
  --> b : E * nrm F ≤ pot (fun p => K p.2) F + pot (fun p => K p.2) F + -(1 / 2) * pot (fun x => D x.1 x.2) R - (∑ x ∈ T \ S, J x * hop (g x, g x) R + ∑ x ∈ S, J x * hop (g x, g x) R + ∑ x ∈ S, J x * hop (g x, -g x) R)
  --> ⊢ E * nrm F ≤ pot (fun x => K x.1) F + pot (fun x => K x.2) F + 1 / 2 * pot (fun x => D x.1 x.2) F - (∑ x ∈ T \ S, J x * hop (g x, g x) F + ∑ x ∈ S, J x * hop (g x, g x) F + ∑ x ∈ S, J x * hop (g x, -g x) F)
  have d1 := sum_le_sum fun i (hi : i ∈ T \ S) => mul_le_mul_of_nonneg_left (h.one (g i)) (hJ i (mem_sdiff.1 hi).1)
  --> d1 : ∑ i ∈ T \ S, J i * (2 * hop (g i, g i) F) ≤ ∑ i ∈ T \ S, J i * (hop (g i, g i) P + hop (g i, g i) R)
  have d2 := sum_le_sum fun i (hi : i ∈ S) => mul_le_mul_of_nonneg_left (h.two (g i)) (hJ i (hST hi))
  --> d2 : ∑ i ∈ S, J i * (2 * (hop (g i, g i) F + hop (g i, -g i) F)) ≤ ∑ i ∈ S, J i * (hop (g i, g i) P + hop (g i, -g i) P + (hop (g i, g i) R + hop (g i, -g i) R))
  simp only [two_mul, mul_add, sum_add_distrib] at d1 d2
  --> d1 : ∑ x ∈ T \ S, J x * hop (g x, g x) F + ∑ x ∈ T \ S, J x * hop (g x, g x) F ≤ ∑ x ∈ T \ S, J x * hop (g x, g x) P + ∑ x ∈ T \ S, J x * hop (g x, g x) R
  --> d2 : ∑ x ∈ S, J x * hop (g x, g x) F + ∑ x ∈ S, J x * hop (g x, g x) F + (∑ x ∈ S, J x * hop (g x, -g x) F + ∑ x ∈ S, J x * hop (g x, -g x) F) ≤ ∑ x ∈ S, J x * hop (g x, g x) P + ∑ x ∈ S, J x * hop (g x, -g x) P + (∑ x ∈ S, J x * hop (g x, g x) R + ∑ x ∈ S, J x * hop (g x, -g x) R)
  linarith

end U1
end

/-! ## Height models on a finite set of plaquettes -/
noncomputable section
namespace U1
open Finset
variable {ι κ : Type} [DecidableEq ι] [DecidableEq κ]

/-- Integer heights on `S`, and zero elsewhere. -/
def lat (S : Finset ι) : AddSubgroup (ι → ℝ) where
  carrier := {n | (∀ i, ∃ z : ℤ, n i = z) ∧ ∀ i ∉ S, n i = 0}
  zero_mem' := ⟨fun _ => ⟨0, by simp⟩, fun _ _ => rfl⟩
  add_mem' := fun {a b} h h' => ⟨fun i => by
    --> ⊢ ∃ z, (a + b) i = ↑z
    obtain ⟨x, hx⟩ := h.1 i; obtain ⟨y, hy⟩ := h'.1 i; /-> x : ℤ;  hx : a i = ↑x;  y : ℤ;  hy : b i = ↑y -/ exact ⟨x + y, by simp [hx, hy]⟩,
    fun i hi => by simp [h.2 i hi, h'.2 i hi]⟩
  neg_mem' := fun {a} h => ⟨fun i => by obtain ⟨x, hx⟩ := h.1 i; /-> x : ℤ;  hx : a i = ↑x  ⊢ ∃ z, (-a) i = ↑z -/ exact ⟨-x, by simp [hx]⟩,
    fun i hi => by simp [h.2 i hi]⟩

def ev (i : ι) : ι → ℝ := fun j => if j = i then 1 else 0
def G (J : ι → ℝ) (S : Finset ι) (Q : (ι → ℝ) → ℝ) : ℝ := gs J ev (lat S) S Q
def pull (S : Finset ι) (f : ι → κ) (n : κ → ℝ) : ι → ℝ := fun i => if i ∈ S then n (f i) else 0

variable {J : ι → ℝ} {S T A : Finset ι} {Q Q' : (ι → ℝ) → ℝ}

lemma ev_mem {i : ι} (h : i ∈ S) : ev i ∈ lat S :=
  ⟨fun j => ⟨if j = i then 1 else 0, by simp [ev]⟩, fun j hj => if_neg (by rintro rfl; /-> h : j ∈ S  ⊢ False -/ exact hj h)⟩
lemma lat_mono (h : S ⊆ T) : lat S ≤ lat T := fun n hn => ⟨hn.1, fun i hi => hn.2 i fun a => hi (h a)⟩

lemma G_map {J' : κ → ℝ} {R : Finset κ} {U : (κ → ℝ) → ℝ} (f : ι → κ) (hb : Set.BijOn f S R)
    (hJ : ∀ i ∈ S, J' (f i) = J i) (hQ : ∀ n ∈ lat R, U n = Q (pull S f n)) : G J' R U = G J S Q := by
  classical
  refine gs_map (pull S f) ⟨?_, ?_, ?_⟩ (fun x hx i hi => (lat R).add_mem hx (ev_mem hi)) hQ ?_
  --> ⊢ Set.MapsTo (pull S f) ↑(lat R) ↑(lat S)
  · intro n hn
    --> n : κ → ℝ;  hn : n ∈ ↑(lat R)  ⊢ pull S f n ∈ ↑(lat S)
    refine ⟨fun i => ?_, fun i hi => if_neg hi⟩
    --> i : ι  ⊢ ∃ z, pull S f n i = ↑z
    unfold pull; split_ifs
    --> h✝ : i ∈ S  ⊢ ∃ z, n (f i) = ↑z
    exacts [hn.1 _, ⟨0, by simp⟩]
  --> ⊢ Set.InjOn (pull S f) ↑(lat R)
  · intro n hn m hm h
    --> n : κ → ℝ;  hn : n ∈ ↑(lat R);  m : κ → ℝ;  hm : m ∈ ↑(lat R);  h : pull S f n = pull S f m  ⊢ n = m
    ext j
    --> j : κ  ⊢ n j = m j
    by_cases hj : j ∈ R
    --> hj : j ∈ R
    · obtain ⟨i, (hi : i ∈ S), rfl⟩ := hb.surjOn hj
      --> i : ι;  hi : i ∈ S;  hj : f i ∈ R  ⊢ n (f i) = m (f i)
      simpa [pull, hi] using congrFun h i
    --> hj : j ∉ R
    · rw [hn.2 j hj, hm.2 j hj]
  --> ⊢ Set.SurjOn (pull S f) ↑(lat R) ↑(lat S)
  · intro n hn
    --> n : ι → ℝ;  hn : n ∈ ↑(lat S)  ⊢ n ∈ pull S f '' ↑(lat R)
    refine ⟨fun j => if h : ∃ i ∈ S, f i = j then n h.choose else 0, ⟨fun j => ?_, fun j hj => dif_neg ?_⟩, ?_⟩
    --> j : κ  ⊢ ∃ z, (fun j => if h : ∃ i ∈ S, f i = j then n h.choose else 0) j = ↑z
    · dsimp only; split_ifs
      --> h✝ : ∃ i ∈ S, f i = j  ⊢ ∃ z, n h✝.choose = ↑z
      exacts [hn.1 _, ⟨0, by simp⟩]
    --> j : κ;  hj : j ∉ R  ⊢ ¬∃ i ∈ S, f i = j
    · rintro ⟨i, hi, rfl⟩; /-> i : ι;  hi : i ∈ S;  hj : f i ∉ R  ⊢ False -/ exact hj (hb.mapsTo hi)
    --> ⊢ (pull S f fun j => if h : ∃ i ∈ S, f i = j then n h.choose else 0) = n
    · ext i
      --> i : ι  ⊢ pull S f (fun j => if h : ∃ i ∈ S, f i = j then n h.choose else 0) i = n i
      by_cases hi : i ∈ S
      --> hi : i ∈ S
      · have h : ∃ k ∈ S, f k = f i := ⟨i, hi, rfl⟩
        simp only [pull, if_pos hi, dif_pos h]
        --> ⊢ n h.choose = n i
        rw [hb.injOn h.choose_spec.1 hi h.choose_spec.2]
      --> hi : i ∉ S
      · simp [pull, hi, hn.2 i hi]
  --> ⊢ ∀ x ∈ ↑(lat R), ∀ (h : (ι → ℝ) → ℝ), ∑ i ∈ R, J' i * h (pull S f (x + ev i)) = ∑ j ∈ S, J j * h (pull S f x + ev j)
  · intro n _ h
    --> n : κ → ℝ;  a✝ : n ∈ ↑(lat R);  h : (ι → ℝ) → ℝ
    --> ⊢ ∑ i ∈ R, J' i * h (pull S f (n + ev i)) = ∑ j ∈ S, J j * h (pull S f n + ev j)
    refine (sum_nbij f hb.mapsTo hb.injOn hb.surjOn fun i hi => ?_).symm
    --> i : ι;  hi : i ∈ S  ⊢ J i * h (pull S f n + ev i) = J' (f i) * h (pull S f (n + ev (f i)))
    rw [hJ i hi]; congr 2; ext j
    --> j : ι  ⊢ (pull S f n + ev i) j = pull S f (n + ev (f i)) j
    by_cases hj : j ∈ S
    --> hj : j ∈ S
    · simp [pull, ev, hj, hb.injOn.eq_iff hj hi]
    --> hj : j ∉ S
    · have : j ≠ i := by rintro rfl; /-> hi : j ∈ S  ⊢ False -/ exact hj hi
      simp [pull, ev, hj, this]

lemma gs2_eq (U : (ι → ℝ) × (ι → ℝ) → ℝ) :
    G (Sum.elim J J) (S.disjSum T) (fun n => U (n ∘ Sum.inl, n ∘ Sum.inr)) = gs2 J ev (lat S) (lat T) S T U := by
  refine gs_map (fun n => (n ∘ Sum.inl, n ∘ Sum.inr)) ⟨?_, ?_, ?_⟩
    (fun x hx i hi => (lat _).add_mem hx (ev_mem hi)) (fun _ _ => rfl) ?_
  --> ⊢ Set.MapsTo (fun n => (n ∘ Sum.inl, n ∘ Sum.inr)) (↑(lat (S.disjSum T))) (↑(lat S) ×ˢ ↑(lat T))
  · exact fun n hn => ⟨⟨fun i => hn.1 _, fun i hi => hn.2 _ (by simpa)⟩, fun i => hn.1 _, fun i hi => hn.2 _ (by simpa)⟩
  --> ⊢ Set.InjOn (fun n => (n ∘ Sum.inl, n ∘ Sum.inr)) ↑(lat (S.disjSum T))
  · intro n _ m _ h
    --> n : ι ⊕ ι → ℝ;  a✝¹ : n ∈ ↑(lat (S.disjSum T));  m : ι ⊕ ι → ℝ;  a✝ : m ∈ ↑(lat (S.disjSum T))
    --> h : (fun n => (n ∘ Sum.inl, n ∘ Sum.inr)) n = (fun n => (n ∘ Sum.inl, n ∘ Sum.inr)) m  ⊢ n = m
    ext (i | i)
    --> i : ι  ⊢ n (Sum.inl i) = m (Sum.inl i)
    exacts [congrFun (congrArg Prod.fst h) i, congrFun (congrArg Prod.snd h) i]
  --> ⊢ Set.SurjOn (fun n => (n ∘ Sum.inl, n ∘ Sum.inr)) (↑(lat (S.disjSum T))) (↑(lat S) ×ˢ ↑(lat T))
  · rintro p ⟨a, b⟩
    --> p : (ι → ℝ) × (ι → ℝ);  a : p.1 ∈ ↑(lat S);  b : p.2 ∈ ↑(lat T)
    --> ⊢ p ∈ (fun n => (n ∘ Sum.inl, n ∘ Sum.inr)) '' ↑(lat (S.disjSum T))
    refine ⟨Sum.elim p.1 p.2, ⟨?_, ?_⟩, rfl⟩
    --> ⊢ ∀ (i : ι ⊕ ι), ∃ z, Sum.elim p.1 p.2 i = ↑z
    · rintro (i | i); /-> i : ι  ⊢ ∃ z, Sum.elim p.1 p.2 (Sum.inl i) = ↑z -/ exacts [a.1 i, b.1 i]
    --> ⊢ ∀ i ∉ S.disjSum T, Sum.elim p.1 p.2 i = 0
    · rintro (i | i) h; /-> i : ι;  h : Sum.inl i ∉ S.disjSum T  ⊢ Sum.elim p.1 p.2 (Sum.inl i) = 0 -/ exacts [a.2 i (by simpa using h), b.2 i (by simpa using h)]
  --> ⊢ ∀ x ∈ ↑(lat (S.disjSum T)), ∀ (h : (ι → ℝ) × (ι → ℝ) → ℝ), ∑ i ∈ S.disjSum T, Sum.elim J J i * h ((x + ev i) ∘ Sum.inl, (x + ev i) ∘ Sum.inr) = ∑ j ∈ S.disjSum T, Sum.elim J J j * h ((x ∘ Sum.inl, x ∘ Sum.inr) + Sum.elim (fun i => (ev i, 0)) (fun i => (0, ev i)) j)
  · intro n _ h
    --> n : ι ⊕ ι → ℝ;  a✝ : n ∈ ↑(lat (S.disjSum T));  h : (ι → ℝ) × (ι → ℝ) → ℝ
    --> ⊢ ∑ i ∈ S.disjSum T, Sum.elim J J i * h ((n + ev i) ∘ Sum.inl, (n + ev i) ∘ Sum.inr) = ∑ j ∈ S.disjSum T, Sum.elim J J j * h ((n ∘ Sum.inl, n ∘ Sum.inr) + …)
    refine sum_congr rfl ?_
    --> ⊢ ∀ x ∈ S.disjSum T, Sum.elim J J x * h ((n + ev x) ∘ Sum.inl, (n + ev x) ∘ Sum.inr) = Sum.elim J J x * h ((n ∘ Sum.inl, n ∘ Sum.inr) + Sum.elim (fun i => (ev i, 0)) (fun i => (0, ev i)) x)
    rintro (i | i) - <;> congr 2 <;> ext <;> simp [ev]

lemma G_glue {J' : κ → ℝ} {R : Finset κ} {W : (κ → ℝ) → ℝ} {U : (ι → ℝ) × (ι → ℝ) → ℝ} (f f' : ι → κ)
    (hb : Set.BijOn (Sum.elim f f') (S.disjSum T) R) (hJ : ∀ i, J' (f i) = J i) (hJ' : ∀ i, J' (f' i) = J i)
    (hQ : ∀ n ∈ lat R, W n = U (pull S f n, pull T f' n)) : G J' R W = gs2 J ev (lat S) (lat T) S T U := by
  rw [← gs2_eq]
  --> ⊢ G J' R W = G (Sum.elim J J) (S.disjSum T) fun n => U (n ∘ Sum.inl, n ∘ Sum.inr)
  refine G_map _ hb ?_ fun n hn => ?_
  --> ⊢ ∀ i ∈ S.disjSum T, J' (Sum.elim f f' i) = Sum.elim J J i
  · rintro (i | i) -; /-> i : ι  ⊢ J' (Sum.elim f f' (Sum.inl i)) = Sum.elim J J (Sum.inl i) -/ exacts [hJ i, hJ' i]
  --> n : κ → ℝ;  hn : n ∈ lat R
  --> ⊢ W n = U (pull (S.disjSum T) (Sum.elim f f') n ∘ Sum.inl, pull (S.disjSum T) (Sum.elim f f') n ∘ Sum.inr)
  · rw [hQ n hn]; /-> ⊢ U (pull S f n, pull T f' n) = … -/ congr 2 <;> ext <;> simp [pull]

lemma G_add {W : (ι → ℝ) → ℝ} (hST : S ⊆ T) (h : ∀ n, 0 ≤ Q n) (hQ : ∀ n ∈ lat T, W n = Q (pull S id n)) :
    G J T W = G J S Q + G J (T \ S) fun _ => 0 := by
  rw [G, G, G, ← gs2_add (lat _).zero_mem (lat _).zero_mem h fun _ => le_rfl]
  --> ⊢ gs J ev (↑(lat T)) T W = gs2 J ev (↑(lat S)) (↑(lat (T \ S))) S (T \ S) fun p => Q p.1 + 0
  refine G_glue id id ⟨?_, ?_, fun i hi => ?_⟩ (fun _ => rfl) (fun _ => rfl) (by simpa using hQ)
  --> ⊢ Set.MapsTo (Sum.elim id id) ↑(S.disjSum (T \ S)) ↑T
  · rintro (i | i) hi <;> simp at hi ⊢ <;> tauto
  --> ⊢ Set.InjOn (Sum.elim id id) ↑(S.disjSum (T \ S))
  · rintro (i | i) hi (j | j) hj <;> simp at hi hj ⊢ <;> grind
  --> i : ι;  hi : i ∈ ↑T  ⊢ i ∈ Sum.elim id id '' ↑(S.disjSum (T \ S))
  · by_cases h : i ∈ S
    --> h : i ∈ S
    exacts [⟨.inl i, by simpa, rfl⟩, ⟨.inr i, by simpa using ⟨hi, h⟩, rfl⟩]

lemma G_ge (h : ∀ n, 0 ≤ Q n) : -∑ i ∈ S, |J i| ≤ G J S Q := le_gs (lat S).zero_mem (LB_crude h)

lemma G_le (h : ∀ n, 0 ≤ Q n) : G J S Q ≤ Q 0 := by
  classical
  have hs : ∀ x ∉ ({0} : Finset (ι → ℝ)), (fun x => if x = 0 then (1 : ℝ) else 0) x = 0 := by simp
  have : G J S Q * _ ≤ _ := gs_LB h _ ⟨_, hs⟩ (fun x hx => if_neg (by rintro rfl; /-> hx : 0 ∉ ↑(lat S)  ⊢ False -/ exact hx (lat S).zero_mem))
  --> this : (G J S Q * nrm fun x => if x = 0 then 1 else 0) ≤ en J ev S Q fun x => if x = 0 then 1 else 0
  have e : ∀ i : ι, ev i ≠ 0 := fun i h => by simpa [ev] using congrFun h i
  simpa [nrm_eq hs, en, pot_eq hs, hop_eq hs, e] using this

lemma G_one (i : ι) : G J {i} (fun _ => 0) ≤ -J i := by
  classical
  have key : ∀ m : ℕ, G J {i} (fun _ => 0) * (m + 1) ≤ -(J i * m) := by
    intro m
    --> m : ℕ
    let f (k : ℕ) : ι → ℝ := k • ev i
    have inj : Function.Injective f := fun a b h => by simpa [f, ev] using congrFun h i
    have hf : ∀ k, f k + ev i = f (k + 1) := fun k => (succ_nsmul _ _).symm
    have hm : ∀ k, f k ∈ lat {i} := fun k => (lat _).nsmul_mem (ev_mem (by simp)) k
    clear_value f
    have hs : ∀ x ∉ (range (m + 1)).image f, (fun x => if x ∈ (range (m + 1)).image f then (1 : ℝ) else 0) x = 0 :=
      fun x hx => if_neg hx
    have : G J {i} (fun _ => 0) * _ ≤ _ := gs_LB (fun _ => le_rfl) _ ⟨_, hs⟩ (fun x hx => if_neg (by
      --> x : ι → ℝ;  hx : x ∉ ↑(lat {i})  ⊢ x ∉ image f (range (m + 1))
      rw [mem_image]; rintro ⟨k, -, rfl⟩; /-> k : ℕ;  hx : f k ∉ ↑(lat {i})  ⊢ False -/ exact hx (hm k)))
    --> this : ((G J {i} fun x => 0) * nrm fun x => if x ∈ image f (range (m + 1)) then 1 else 0) ≤ en J ev {i} (fun x => 0) fun x => if x ∈ image f (range (m + 1)) then 1 else 0
    simp only [nrm_eq hs, en, pot_eq hs, hop_eq hs, sum_image inj.injOn, sum_singleton, hf, inj.mem_finset_image] at this
    --> this : (G J {i} fun x => 0) * ∑ x ∈ range (m + 1), (if x ∈ range (m + 1) then 1 else 0) ^ 2 ≤ ∑ x ∈ range (m + 1), 0 * (if x ∈ range (m + 1) then 1 else 0) ^ 2 - J i * ∑ x ∈ range (m + 1), (if x ∈ range (m + 1) then 1 else 0) * if x + 1 ∈ range (m + 1) then 1 else 0
    rw [sum_congr rfl (g := fun _ => (1 : ℝ)) (by intro x hx; rw [if_pos hx]; simp), sum_range_succ (fun x => ite _ _ _ * _),
      sum_congr (s₁ := range m) rfl (g := fun _ => (1 : ℝ)) (by intro x hx; simp at hx; simp [hx, hx.le])] at this
    --> this : (G J {i} fun x => 0) * ∑ x ∈ range (m + 1), 1 ≤ … - J i * (∑ x ∈ range m, 1 + (if m ∈ range (m + 1) then 1 else 0) * if m + 1 ∈ range (m + 1) then 1 else 0)
    simpa using this
  --> key : ∀ (m : ℕ), (G J {i} fun x => 0) * (↑m + 1) ≤ -(J i * ↑m)
  by_contra! h
  --> h : -J i < G J {i} fun x => 0  ⊢ False
  obtain ⟨m, hm⟩ := exists_nat_gt (-G J {i} (fun _ => 0) / (G J {i} (fun _ => 0) + J i))
  --> m : ℕ;  hm : (-G J {i} fun x => 0) / ((G J {i} fun x => 0) + J i) < ↑m
  rw [div_lt_iff₀ (by linarith)] at hm
  --> hm : (-G J {i} fun x => 0) < ↑m * ((G J {i} fun x => 0) + J i)
  linarith [key m]

lemma G_zero (hJ : ∀ i ∈ S, 0 ≤ J i) : G J S (fun _ => 0) = -∑ i ∈ S, J i := by
  refine le_antisymm ?_ (le_trans (by rw [sum_congr rfl fun i hi => abs_of_nonneg (hJ i hi)]) (G_ge fun _ => le_rfl))
  --> ⊢ (G J S fun x => 0) ≤ -∑ i ∈ S, J i
  clear hJ
  induction S using Finset.induction_on with
  --> ⊢ (G J ∅ fun x => 0) ≤ -∑ i ∈ ∅, J i
  | empty => simpa using G_le (J := J) (S := ∅) (Q := fun _ => 0) fun _ => le_rfl
  | insert a S ha ih =>
    --> a : ι;  ha : a ∉ S;  ih : (G J S fun x => 0) ≤ -∑ i ∈ S, J i
    --> ⊢ (G J (insert a S) fun x => 0) ≤ -∑ i ∈ insert a S, J i
    rw [G_add (Q := fun _ => 0) (subset_insert a S) (fun _ => le_rfl) fun _ _ => rfl, sum_insert ha,
      show insert a S \ S = {a} by grind]
    --> ⊢ ((G J S fun x => 0) + G J {a} fun x => 0) ≤ -(J a + ∑ x ∈ S, J x)
    linarith [G_one (J := J) a]

lemma G_ginibre (hST : S ⊆ T) (hJ : ∀ i ∈ T, 0 ≤ J i) (q : Quad Q) (q' : Quad Q') (h0 : ∀ x, 0 ≤ Q' x)
    (hle : ∀ x, Q' x ≤ Q x) : G J T Q' + G J S Q ≤ G J T Q + G J S Q' :=
  ginibre (lat_mono hST) hST (fun _ => ev_mem) (fun _ => ev_mem) hJ q q' h0 hle

/-- The energy gained by adding `T \ S` is at most what is gained in a softer window `A`. -/
theorem peel (hST : S ⊆ T) (hAT : A ⊆ T) (hc : T \ S ⊆ A) (hJ : ∀ i ∈ T, 0 ≤ J i) (q : Quad Q) (q' : Quad Q')
    (h0 : ∀ x, 0 ≤ Q' x) (hle : ∀ x, Q' x ≤ Q x) (hA : ∀ n ∈ lat T, Q' n = Q' (pull A id n)) :
    G J A Q' + G J S Q ≤ G J T Q + G J (A ∩ S) Q' := by
  have := G_ginibre hST hJ q q' h0 hle
  --> this : G J T Q' + G J S Q ≤ G J T Q + G J S Q'
  rw [G_add hAT h0 hA, G_add (W := Q') (inter_subset_right (s₁ := A) (s₂ := S)) h0 (fun n hn => by
    --> this : (G J A Q' + G J (T \ A) fun x => 0) + G J S Q ≤ G J T Q + G J S Q';  n : ι → ℝ;  hn : n ∈ lat S
    --> ⊢ Q' n = Q' (pull (A ∩ S) id n)
    rw [hA n (lat_mono hST hn)]; congr 1; ext i; have := hn.2 i; simp only [pull, id]; /-> i : ι;  this : i ∉ S → n i = 0  ⊢ (if i ∈ A then n i else 0) = if i ∈ A ∩ S then n i else 0 -/ grind),
    show S \ (A ∩ S) = T \ A by ext i; have := @hc i; have := @hST i; grind] at this
  --> this : (G J A Q' + G J (T \ A) fun x => 0) + G J S Q ≤ G J T Q + (G J (A ∩ S) Q' + G J (T \ A) fun x => 0)
  linarith

lemma pin (hST : S ⊆ T) (q : Quad Q) (h0 : ∀ x, 0 ≤ Q x) :
    G (fun _ => 1) S Q ≤ G (fun _ => 1) T Q + (T.card - S.card) := by
  have := G_ginibre (J := fun _ => 1) hST (by simp) q Quad_zero (fun _ => le_rfl) h0
  --> this : (G (fun x => 1) T fun x => 0) + G (fun x => 1) S Q ≤ G (fun x => 1) T Q + G (fun x => 1) S fun x => 0
  rw [G_zero (by simp), G_zero (by simp)] at this
  --> this : -∑ i ∈ T, 1 + G (fun x => 1) S Q ≤ G (fun x => 1) T Q + -∑ i ∈ S, 1
  simp at this; /-> this : -↑(#T) + G (fun x => 1) S Q + ↑(#S) ≤ G (fun x => 1) T Q -/ linarith

/-! ## Chains of identical columns -/
abbrev Form := (ℕ → ℝ) → ℝ
def PQ {X : Type} [AddCommGroup X] [Module ℝ X] (Q : X → ℝ) : Prop := Quad Q ∧ ∀ x, 0 ≤ Q x

/-- `k + 1` columns, with energy `C` in each, `D` between neighbours, and `A` and `B` at the ends. -/
def ch (C D A B : Form) (k : ℕ) (n : ℕ → ℕ → ℝ) : ℝ :=
  A (n 0) + ∑ x ∈ range (k + 1), C (n x) + ∑ x ∈ range k, D (n x - n (x + 1)) + B (n k)
def col (n : ℕ × ℕ → ℝ) (x y : ℕ) : ℝ := n (x, y)
def EC (w : ℕ) (C D A B : Form) (k : ℕ) : ℝ :=
  G (fun _ => 1) (range (k + 1) ×ˢ range w) fun n => ch C D A B k (col n)
end U1

namespace U1
open Finset
variable {C D A B : Form} {w : ℕ}

lemma ch_congr {k : ℕ} {n m : ℕ → ℕ → ℝ} (h : ∀ x ≤ k, n x = m x) : ch C D A B k n = ch C D A B k m := by
  unfold ch
  --> ⊢ A (n 0) + ∑ x ∈ range (k + 1), C (n x) + ∑ x ∈ range k, D (n x - n (x + 1)) + B (n k) = A (m 0) + ∑ x ∈ range (k + 1), C (m x) + ∑ x ∈ range k, D (m x - m (x + 1)) + B (m k)
  rw [h 0 (by omega), h k le_rfl]
  --> ⊢ A (m 0) + ∑ x ∈ range (k + 1), C (n x) + ∑ x ∈ range k, D (n x - n (x + 1)) + B (m k) = …
  congr 2
  --> ⊢ A (m 0) + ∑ x ∈ range (k + 1), C (n x) = A (m 0) + ∑ x ∈ range (k + 1), C (m x)
  · congr 1; /-> ⊢ ∑ x ∈ range (k + 1), C (n x) = ∑ x ∈ range (k + 1), C (m x) -/ exact sum_congr rfl fun x hx => by rw [h x (by grind)]
  --> ⊢ ∑ x ∈ range k, D (n x - n (x + 1)) = ∑ x ∈ range k, D (m x - m (x + 1))
  · exact sum_congr rfl fun x hx => by rw [h x (by grind), h (x + 1) (by grind)]

lemma ch_quad (hC : Quad C) (hD : Quad D) (hA : Quad A) (hB : Quad B) (k : ℕ) : Quad (ch C D A B k) :=
  (((hA.comp (LinearMap.proj 0)).add (Quad_sum _ fun x => hC.comp (LinearMap.proj x))).add
    (Quad_sum _ fun x => hD.comp (LinearMap.proj (R := ℝ) (φ := fun _ : ℕ => ℕ → ℝ) x - LinearMap.proj (x + 1)))).add
    (hB.comp (LinearMap.proj k))

lemma ch_nonneg (hC : PQ C) (hD : PQ D) (hA : PQ A) (hB : PQ B) (k : ℕ) (n) : 0 ≤ ch C D A B k n :=
  add_nonneg (add_nonneg (add_nonneg (hA.2 _) (sum_nonneg fun _ _ => hC.2 _)) (sum_nonneg fun _ _ => hD.2 _)) (hB.2 _)

lemma ch_pq (hC : PQ C) (hD : PQ D) (hA : PQ A) (hB : PQ B) (k : ℕ) : PQ fun n => ch C D A B k (col n) :=
  ⟨(ch_quad hC.1 hD.1 hA.1 hB.1 k).comp ⟨⟨col, fun _ _ => rfl⟩, fun _ _ => rfl⟩, fun _ => ch_nonneg hC hD hA hB _ _⟩

lemma col_pull {R : Finset ℕ} {n : ℕ × ℕ → ℝ} (hn : n ∈ lat (R ×ˢ range w)) (f : ℕ → ℕ) {k : ℕ} :
    ∀ x ≤ k, col (pull (range (k + 1) ×ˢ range w) (fun p => (f p.1, p.2)) n) x = col n (f x) := by
  intro x hx; ext y
  --> x : ℕ;  hx : x ≤ k;  y : ℕ
  --> ⊢ col (pull (range (k + 1) ×ˢ range w) (fun p => (f p.1, p.2)) n) x y = col n (f x) y
  have := hn.2 (f x, y)
  --> this : (f x, y) ∉ R ×ˢ range w → n (f x, y) = 0
  simp only [col, pull]; /-> ⊢ (if (x, y) ∈ range (k + 1) ×ˢ range w then n (f x, y) else 0) = n (f x, y) -/ grind

lemma col_zero {R : Finset ℕ} {n : ℕ × ℕ → ℝ} (hn : n ∈ lat (R ×ˢ range w)) {x : ℕ} (hx : x ∉ R) : col n x = 0 := by
  ext y; /-> y : ℕ  ⊢ col n x y = 0 y -/ exact hn.2 _ (by simp [hx])

lemma shift_bij (k : ℕ) : Set.BijOn (fun p : ℕ × ℕ => (p.1 + 1, p.2)) ↑(range (k + 1) ×ˢ range w) ↑(Ico 1 (k + 2) ×ˢ range w) := by
  refine ⟨?_, ?_, ?_⟩
  --> ⊢ Set.MapsTo (fun p => (p.1 + 1, p.2)) ↑(range (k + 1) ×ˢ range w) ↑(Ico 1 (k + 2) ×ˢ range w)
  · intro p; /-> p : ℕ × ℕ  ⊢ p ∈ ↑(range (k + 1) ×ˢ range w) → (fun p => (p.1 + 1, p.2)) p ∈ ↑(Ico 1 (k + 2) ×ˢ range w) -/ simp
  --> ⊢ Set.InjOn (fun p => (p.1 + 1, p.2)) ↑(range (k + 1) ×ˢ range w)
  · rintro ⟨a, b⟩ - ⟨c, d⟩ -; /-> a b c d : ℕ  ⊢ (fun p => (p.1 + 1, p.2)) (a, b) = (fun p => (p.1 + 1, p.2)) (c, d) → (a, b) = (c, d) -/ simp
  --> ⊢ Set.SurjOn (fun p => (p.1 + 1, p.2)) ↑(range (k + 1) ×ˢ range w) ↑(Ico 1 (k + 2) ×ˢ range w)
  · rintro ⟨a, b⟩ h; /-> a b : ℕ;  h : (a, b) ∈ ↑(Ico 1 (k + 2) ×ˢ range w)  ⊢ (a, b) ∈ (fun p => (p.1 + 1, p.2)) '' ↑(range (k + 1) ×ˢ range w) -/ refine ⟨(a - 1, b), ?_, ?_⟩ <;> simp at h ⊢ <;> omega

lemma ch_shift (hC : Quad C) (hD : Quad D) (hA : Quad A) {n : ℕ → ℕ → ℝ} (h : n 0 = 0) (k : ℕ) :
    ch C D A B (k + 1) n = ch C D D B k fun x => n (x + 1) := by
  rw [ch, ch, sum_range_succ' _ (k + 1), sum_range_succ' (fun x => D _) k, h, zero_sub, hD.neg, hA.zero, hC.zero]
  --> ⊢ 0 + (∑ k ∈ range (k + 1), C (n (k + 1)) + 0) + (∑ k ∈ range k, D (n (k + 1) - n (k + 1 + 1)) + D (n (0 + 1))) + B (n (k + 1)) = D (n (0 + 1)) + ∑ x ∈ range (k + 1), C (n (x + 1)) + ∑ x ∈ range k, D (n (x + 1) - n (x + 1 + 1)) + B (n (k + 1))
  ring

lemma EC_glue (a b : ℕ) (hD : Quad D) : EC w C D A A (a + b + 1) =
    gs2 (fun _ => 1) ev (lat (range (a + 1) ×ˢ range w)) (lat (range (b + 1) ×ˢ range w))
      (range (a + 1) ×ˢ range w) (range (b + 1) ×ˢ range w)
      (fun p => ch C D (fun _ => 0) A a (col p.1) + ch C D (fun _ => 0) A b (col p.2) + D (col (p.1 - p.2) 0)) := by
  refine G_glue (fun p => (a - p.1, p.2)) (fun p => (a + 1 + p.1, p.2)) ⟨?_, ?_, ?_⟩ (fun _ => rfl) (fun _ => rfl) fun n hn => ?_
  --> ⊢ Set.MapsTo (Sum.elim (fun p => (a - p.1, p.2)) fun p => (a + 1 + p.1, p.2)) ↑((range (a + 1) ×ˢ range w).disjSum (range (b + 1) ×ˢ range w)) ↑(range (a + b + 1 + 1) ×ˢ range w)
  · rintro (i | i) <;> simp <;> omega
  --> ⊢ Set.InjOn (Sum.elim (fun p => (a - p.1, p.2)) fun p => (a + 1 + p.1, p.2)) ↑((range (a + 1) ×ˢ range w).disjSum (range (b + 1) ×ˢ range w))
  · rintro (⟨i, x⟩ | ⟨i, x⟩) hi (⟨j, y⟩ | ⟨j, y⟩) hj <;> simp at hi hj ⊢ <;> omega
  --> ⊢ Set.SurjOn (Sum.elim (fun p => (a - p.1, p.2)) fun p => (a + 1 + p.1, p.2)) ↑((range (a + 1) ×ˢ range w).disjSum (range (b + 1) ×ˢ range w)) ↑(range (a + b + 1 + 1) ×ˢ range w)
  · rintro ⟨x, y⟩ h
    --> x y : ℕ;  h : (x, y) ∈ ↑(range (a + b + 1 + 1) ×ˢ range w)  ⊢ (x, y) ∈ … '' …
    by_cases hx : x ≤ a
    --> hx : x ≤ a
    · refine ⟨.inl (a - x, y), ?_, ?_⟩ <;> simp at h ⊢ <;> omega
    --> hx : ¬x ≤ a
    · refine ⟨.inr (x - a - 1, y), ?_, ?_⟩ <;> simp at h ⊢ <;> omega
  --> n : ℕ × ℕ → ℝ;  hn : n ∈ lat (range (a + b + 1 + 1) ×ˢ range w)  ⊢ (long)
  · have e : ∀ p q, col (p - q) 0 = col p 0 - col q 0 := fun _ _ => rfl
    dsimp only
    --> ⊢ ch C D A A (a + b + 1) (col n) = ch C D (fun x => 0) A a (col (pull (range (a + 1) ×ˢ range w) (fun p => (a - p.1, p.2)) n)) + ch C D (fun x => 0) A b (col (pull (range (b + 1) ×ˢ range w) (fun p => (a + 1 + p.1, p.2)) n)) + D (col (pull (range (a + 1) ×ˢ range w) (fun p => (a - p.1, p.2)) n - pull (range (b + 1) ×ˢ range w) (fun p => (a + 1 + p.1, p.2)) n) 0)
    rw [ch_congr (col_pull hn (a - ·)), ch_congr (col_pull hn (a + 1 + ·)), e, col_pull hn (a - ·) 0 (by omega),
      col_pull hn (a + 1 + ·) 0 (by omega)]
    --> ⊢ ch C D A A (a + b + 1) (col n) = ((ch C D (fun x => 0) A a fun x => col n (a - x)) + ch C D (fun x => 0) A b fun x => col n (a + 1 + x)) + D (col n (a - 0) - col n (a + 1 + 0))
    generalize col n = m
    --> m : ℕ → ℕ → ℝ
    --> ⊢ ch C D A A (a + b + 1) m = ((ch C D (fun x => 0) A a fun x => m (a - x)) + ch C D (fun x => 0) A b fun x => m (a + 1 + x)) + D (m (a - 0) - m (a + 1 + 0))
    have e1 : ∑ x ∈ range (a + 1), C (m (a - x)) = ∑ x ∈ range (a + 1), C (m x) := sum_range_reflect (fun x => C (m x)) (a + 1)
    have e2 : ∑ x ∈ range a, D (m (a - x) - m (a - (x + 1))) = ∑ x ∈ range a, D (m x - m (x + 1)) := by
      rw [← sum_range_reflect (fun x => D (m x - m (x + 1)))]
      --> ⊢ ∑ x ∈ range a, D (m (a - x) - m (a - (x + 1))) = ∑ j ∈ range a, D (m (a - 1 - j) - m (a - 1 - j + 1))
      refine sum_congr rfl fun x hx => ?_
      --> x : ℕ;  hx : x ∈ range a  ⊢ D (m (a - x) - m (a - (x + 1))) = D (m (a - 1 - x) - m (a - 1 - x + 1))
      rw [← hD.neg, neg_sub]; /-> ⊢ D (m (a - (x + 1)) - m (a - x)) = D (m (a - 1 - x) - m (a - 1 - x + 1)) -/ congr 3 <;> grind
    simp only [ch, e1, e2]
    --> ⊢ A (m 0) + ∑ x ∈ range (a + b + 1 + 1), C (m x) + ∑ x ∈ range (a + b + 1), D (m x - m (x + 1)) + A (m (a + b + 1)) = 0 + ∑ x ∈ range (a + 1), C (m x) + ∑ x ∈ range a, D (m x - m (x + 1)) + A (m (a - a)) + (0 + ∑ x ∈ range (b + 1), C (m (a + 1 + x)) + ∑ x ∈ range b, D (m (a + 1 + x) - m (a + 1 + (x + 1))) + A (m (a + 1 + b))) + D (m (a - 0) - m (a + 1 + 0))
    rw [show a + b + 1 + 1 = a + 1 + (b + 1) by ring, show a + b + 1 = a + 1 + b by ring, sum_range_add _ (a + 1),
      sum_range_add _ (a + 1) b, sum_range_succ (fun x => D _) a]
    --> ⊢ A (m 0) + (∑ x ∈ range (a + 1), C (m x) + …) + (∑ x ∈ range a, D (m x - m (x + 1)) + D (m a - m (a + 1)) + ∑ x ∈ range b, D (m (a + 1 + x) - m (a + 1 + x + 1))) + A (m (a + 1 + b)) = 0 + ∑ x ∈ range (a + 1), C (m x) + ∑ x ∈ range a, D (m x - m (x + 1)) + A (m (a - a)) + (0 + ∑ x ∈ range (b + 1), C (m (a + 1 + x)) + … + A (m (a + 1 + b))) + D (m (a - 0) - m (a + 1 + 0))
    simp only [add_assoc (a + 1), Nat.sub_zero, add_zero, Nat.sub_self]
    --> ⊢ … + (… + …) + A (m (a + 1 + b)) = 0 + ∑ x ∈ range (a + 1), C (m x) + ∑ x ∈ range a, D (m x - m (x + 1)) + A (m 0) + (0 + ∑ x ∈ range (b + 1), C (m (a + 1 + x)) + ∑ x ∈ range b, D (m (a + 1 + x) - m (a + 1 + (x + 1))) + A (m (a + 1 + b))) + D (m a - m (a + 1))
    ring

lemma EC_reflect (hC : PQ C) (hD : PQ D) (hA : PQ A) (a b : ℕ) :
    (EC w C D A A (2 * a + 1) + EC w C D A A (2 * b + 1)) / 2 ≤ EC w C D A A (a + b + 1) := by
  have h0 : PQ fun _ : ℕ → ℝ => (0 : ℝ) := ⟨Quad_zero, fun _ => le_rfl⟩
  --> h0 : PQ fun x => 0
  simp only [two_mul, EC_glue _ _ hD.1]
  exact reflect (U := fun n => ch C D (fun _ => 0) A a (col n)) (V := fun n => ch C D (fun _ => 0) A b (col n))
    (D := fun n => D (col n 0)) (Λ := lat (range (a + 1) ×ˢ range w)) (Λ' := lat (range (b + 1) ×ˢ range w))
    (lat _).zero_mem (lat _).zero_mem (ch_pq hC hD h0 hA a).2 (ch_pq hC hD h0 hA b).2
    (fun _ => hD.2 _) (hD.1.comp ⟨⟨fun n => col n 0, fun _ _ => rfl⟩, fun _ _ => rfl⟩)

lemma exists_step_le (hC : PQ C) (hD : PQ D) (hA : PQ A) (m n : ℕ) (hn : 0 < n) {s : ℝ}
    (hs : EC w C D A A (2 * m + 1 + n) - EC w C D A A (2 * m + 1) ≤ n * s) :
    ∃ j, EC w C D A A (2 * (j + 1) + 1) - EC w C D A A (2 * j + 1) ≤ 2 * s := by
  by_contra! h
  --> h : ∀ (j : ℕ), 2 * s < EC w C D A A (2 * (j + 1) + 1) - EC w C D A A (2 * j + 1)  ⊢ False
  have a : ∀ j : ℕ, EC w C D A A (2 * m + 1) + 2 * j * s ≤ EC w C D A A (2 * (m + j) + 1) := fun j => by
    --> j : ℕ  ⊢ EC w C D A A (2 * m + 1) + 2 * ↑j * s ≤ EC w C D A A (2 * (m + j) + 1)
    induction j with
    --> ⊢ EC w C D A A (2 * m + 1) + 2 * ↑0 * s ≤ EC w C D A A (2 * (m + 0) + 1)
    | zero => simp
    --> ih : EC w C D A A (2 * m + 1) + 2 * ↑j * s ≤ EC w C D A A (2 * (m + j) + 1)
    --> ⊢ EC w C D A A (2 * m + 1) + 2 * ↑(j + 1) * s ≤ EC w C D A A (2 * (m + (j + 1)) + 1)
    | succ j ih => have := h (m + j); rw [← add_assoc]; push_cast; /-> this : 2 * s < EC w C D A A (2 * (m + j + 1) + 1) - EC w C D A A (2 * (m + j) + 1)  ⊢ EC w C D A A (2 * m + 1) + 2 * (↑j + 1) * s ≤ EC w C D A A (2 * (m + j + 1) + 1) -/ linarith
  obtain ⟨j, rfl⟩ : ∃ j, n = j + 1 := ⟨n - 1, by omega⟩
  have := EC_reflect (w := w) hC hD hA m (m + j + 1)
  --> this : (EC w C D A A (2 * m + 1) + EC w C D A A (2 * (m + j + 1) + 1)) / 2 ≤ EC w C D A A (m + (m + j + 1) + 1)
  rw [show m + (m + j + 1) + 1 = 2 * m + 1 + (j + 1) by ring] at this
  --> this : (EC w C D A A (2 * m + 1) + EC w C D A A (2 * (m + j + 1) + 1)) / 2 ≤ EC w C D A A (2 * m + 1 + (j + 1))
  push_cast at hs
  --> hs : EC w C D A A (2 * m + 1 + (j + 1)) - EC w C D A A (2 * m + 1) ≤ (↑j + 1) * s
  linarith [a j, h (m + j)]

/-- An upper bound on the energy per column, by reflection positivity, for any ends. -/
theorem chain_upper (hC : PQ C) (hD : PQ D) (hA : PQ A) (m : ℕ) {s : ℝ}
    (hs : EC w C D A A (2 * (m + 1) + 1) - EC w C D A A (2 * m + 1) ≤ 2 * s) (k : ℕ) (hk : m ≤ k) :
    EC w C D D D (2 * k + 1) ≤ 2 * (k + 1 - m) * s + 2 * w := by
  have rp := EC_reflect (w := w) hC hD hA
  --> rp : ∀ (a b : ℕ), (EC w C D A A (2 * a + 1) + EC w C D A A (2 * b + 1)) / 2 ≤ EC w C D A A (a + b + 1)
  have st : ∀ k, m ≤ k → EC w C D A A (2 * (k + 1) + 1) - EC w C D A A (2 * k + 1) ≤ 2 * s := by
    intro k hk
    --> hk✝ : m ≤ k✝
    induction k, hk using Nat.le_induction with
    --> hk : m ≤ k✝  ⊢ EC w C D A A (2 * (m + 1) + 1) - EC w C D A A (2 * m + 1) ≤ 2 * s
    | base => exact hs
    --> hk✝ : m ≤ k✝¹;  ih : EC w C D A A (2 * (k + 1) + 1) - EC w C D A A (2 * k + 1) ≤ 2 * s
    --> ⊢ EC w C D A A (2 * (k + 1 + 1) + 1) - EC w C D A A (2 * (k + 1) + 1) ≤ 2 * s
    | succ k hk ih => have := rp k (k + 1 + 1); rw [show k + (k + 1 + 1) = 2 * (k + 1) by ring] at this; /-> this : (EC w C D A A (2 * k + 1) + EC w C D A A (2 * (k + 1 + 1) + 1)) / 2 ≤ EC w C D A A (2 * (k + 1) + 1) -/ linarith
  have tot : ∀ k, m ≤ k → EC w C D A A (2 * k + 1) ≤ 2 * (k - m) * s := by
    intro k hk
    --> hk✝ : m ≤ k✝
    induction k, hk using Nat.le_induction with
    --> hk : m ≤ k✝  ⊢ EC w C D A A (2 * m + 1) ≤ 2 * (↑m - ↑m) * s
    | base => exact (G_le (ch_pq hC hD hA hA _).2).trans ((ch_pq hC hD hA hA _).1.zero.le.trans (by simp))
    --> hk✝ : m ≤ k✝¹;  ih : EC w C D A A (2 * k + 1) ≤ 2 * (↑k - ↑m) * s
    --> ⊢ EC w C D A A (2 * (k + 1) + 1) ≤ 2 * (↑(k + 1) - ↑m) * s
    | succ k hk ih => push_cast; /-> ⊢ EC w C D A A (2 * (k + 1) + 1) ≤ 2 * (↑k + 1 - ↑m) * s -/ linarith [st k hk]
  have p := pin (T := range (2 * (k + 1) + 1 + 1) ×ˢ range w) (S := Ico 1 (2 * k + 1 + 2) ×ˢ range w) (by intro p; simp; /-> p : ℕ × ℕ  ⊢ 1 ≤ p.1 → p.1 < 2 * k + 1 + 2 → p.2 < w → p.1 ≤ 2 * (k + 1) + 1 ∧ p.2 < w -/ omega)
    (ch_pq hC hD hA hA (2 * (k + 1) + 1)).1 (ch_pq hC hD hA hA _).2
  --> p : (G (fun x => 1) (Ico 1 (2 * k + 1 + 2) ×ˢ range w) fun n => ch C D A A (2 * (k + 1) + 1) (col n)) ≤ (G (fun x => 1) (range (2 * (k + 1) + 1 + 1) ×ˢ range w) fun n => ch C D A A (2 * (k + 1) + 1) (col n)) + (↑(#(range (2 * (k + 1) + 1 + 1) ×ˢ range w)) - ↑(#(Ico 1 (2 * k + 1 + 2) ×ˢ range w)))
  have e : G (fun _ => 1) (Ico 1 (2 * k + 1 + 2) ×ˢ range w) (fun n => ch C D A A (2 * (k + 1) + 1) (col n)) =
      EC w C D D D (2 * k + 1) := by
    refine G_map _ (shift_bij _) (fun _ _ => rfl) fun n hn => ?_
    --> n : ℕ × ℕ → ℝ;  hn : n ∈ lat (Ico 1 (2 * k + 1 + 2) ×ˢ range w)
    --> ⊢ … = ch C D D D (2 * k + 1) (col (pull (range (2 * k + 1 + 1) ×ˢ range w) (fun p => (p.1 + 1, p.2)) n))
    rw [ch_shift hC.1 hD.1 hA.1 (col_zero hn (by simp)), ch_congr (col_pull hn (· + 1)),
      show 2 * (k + 1) = 2 * k + 1 + 1 by ring]
    --> ⊢ (ch C D D A (2 * k + 1 + 1) fun x => col n (x + 1)) = ch C D D D (2 * k + 1) fun x => col n (x + 1)
    simp only [ch, sum_range_succ, col_zero hn (x := 2 * k + 1 + 1 + 1) (by simp), hC.1.zero, hA.1.zero, sub_zero]
    ring
  --> e : (G (fun x => 1) (Ico 1 (2 * k + 1 + 2) ×ˢ range w) fun n => ch C D A A (2 * (k + 1) + 1) (col n)) = EC w C D D D (2 * k + 1)
  rw [e] at p
  --> p : EC w C D D D (2 * k + 1) ≤ …
  change _ ≤ EC w C D A A _ + _ at p
  --> p : EC w C D D D (2 * k + 1) ≤ EC w C D A A (2 * (k + 1) + 1) + …
  have := tot (k + 1) (by omega)
  --> this : EC w C D A A (2 * (k + 1) + 1) ≤ 2 * (↑(k + 1) - ↑m) * s
  simp only [card_product, card_range, Nat.card_Ico, show 2 * k + 1 + 2 - 1 = 2 * k + 2 by omega] at p
  --> p : EC w C D D D (2 * k + 1) ≤ EC w C D A A (2 * (k + 1) + 1) + (↑((2 * (k + 1) + 1 + 1) * w) - ↑((2 * k + 2) * w))
  push_cast at p this
  --> p : EC w C D D D (2 * k + 1) ≤ EC w C D A A (2 * (k + 1) + 1) + ((2 * (↑k + 1) + 1 + 1) * ↑w - (2 * ↑k + 2) * ↑w)
  --> this : EC w C D A A (2 * (k + 1) + 1) ≤ 2 * (↑k + 1 - ↑m) * s
  linarith

/-! ## From strips to squares -/
def line (γ a b : ℝ) (k : ℕ) : Form := fun u =>
  γ * (a * u 0 ^ 2 + ∑ x ∈ range k, (u x - u (x + 1)) ^ 2 + b * u k ^ 2)
def sqs (γ a b : ℝ) (k : ℕ) : Form := fun u => γ * (a * u 0 ^ 2 + ∑ x ∈ range (k + 1), u x ^ 2 + b * u k ^ 2)
def edge (γ a c : ℝ) (k : ℕ) : Form := fun u => a * sqs γ 0 0 k u + c * line γ 1 1 k u
/-- A strip of `m + 1` rows and `k + 1` columns, whose first and last rows are modified. -/
def strip (γ a0 c0 a1 c1 : ℝ) (m k : ℕ) : ℝ :=
  EC (m + 1) (line γ a0 a1 m) (sqs γ c0 c1 m) (sqs γ c0 c1 m) (sqs γ c0 c1 m) k

lemma quad_mul {ι : Type} (i j : ι) : Quad fun u : ι → ℝ => u i * u j :=
  ⟨(LinearMap.mul ℝ ℝ).compl₁₂ (LinearMap.proj i) (LinearMap.proj j), fun _ => rfl⟩
lemma quad_sq {ι : Type} (i : ι) : Quad fun u : ι → ℝ => u i ^ 2 := by simpa [sq] using quad_mul i i

variable {γ : ℝ}
lemma line_pq (hγ : 0 ≤ γ) {a b : ℝ} (ha : 0 ≤ a) (hb : 0 ≤ b) (k : ℕ) : PQ (line γ a b k) := by
  refine ⟨((((quad_sq 0).mul a).add (Quad_sum _ fun x => ?_)).add ((quad_sq k).mul b)).mul γ, fun u => by unfold line; /-> u : ℕ → ℝ  ⊢ 0 ≤ γ * (a * u 0 ^ 2 + ∑ x ∈ range k, (u x - u (x + 1)) ^ 2 + b * u k ^ 2) -/ positivity⟩
  --> x : ℕ  ⊢ Quad fun x_1 => (x_1 x - x_1 (x + 1)) ^ 2
  convert ((quad_sq x).add (quad_sq (x + 1))).sub ((quad_mul x (x + 1)).mul 2) using 2; /-> x✝ : ℕ → ℝ  ⊢ (x✝ x - x✝ (x + 1)) ^ 2 = x✝ x ^ 2 + x✝ (x + 1) ^ 2 - 2 * (x✝ x * x✝ (x + 1)) -/ ring
lemma sqs_pq (hγ : 0 ≤ γ) {a b : ℝ} (ha : 0 ≤ a) (hb : 0 ≤ b) (k : ℕ) : PQ (sqs γ a b k) :=
  ⟨((((quad_sq 0).mul a).add (Quad_sum _ fun x => quad_sq x)).add ((quad_sq k).mul b)).mul γ, fun u => by unfold sqs; /-> ⊢ 0 ≤ γ * (a * u 0 ^ 2 + ∑ x ∈ range (k + 1), u x ^ 2 + b * u k ^ 2) -/ positivity⟩
lemma edge_pq (hγ : 0 ≤ γ) {a c : ℝ} (ha : 0 ≤ a) (hc : 0 ≤ c) (k : ℕ) : PQ (edge γ a c k) :=
  have h1 := sqs_pq hγ le_rfl le_rfl k
  have h2 := line_pq hγ zero_le_one zero_le_one k
  ⟨(h1.1.mul a).add (h2.1.mul c), fun u => add_nonneg (mul_nonneg ha (h1.2 u)) (mul_nonneg hc (h2.2 u))⟩

lemma transpose (a0 c0 a1 c1 : ℝ) (m k : ℕ) :
    EC (k + 1) (line γ 1 1 k) (sqs γ 0 0 k) (edge γ a0 c0 k) (edge γ a1 c1 k) m = strip γ a0 c0 a1 c1 m k := by
  refine G_map Prod.swap ⟨?_, Prod.swap_injective.injOn, fun p hp => ⟨p.swap, ?_, rfl⟩⟩ (fun _ _ => rfl) fun n hn => ?_
  --> ⊢ Set.MapsTo Prod.swap ↑(range (k + 1) ×ˢ range (m + 1)) ↑(range (m + 1) ×ˢ range (k + 1))
  · intro p; simp; /-> p : ℕ × ℕ  ⊢ p.1 ≤ k → p.2 ≤ m → p.2 ≤ m ∧ p.1 ≤ k -/ omega
  --> p : ℕ × ℕ;  hp : p ∈ ↑(range (m + 1) ×ˢ range (k + 1))  ⊢ p.swap ∈ ↑(range (k + 1) ×ˢ range (m + 1))
  · simp at hp ⊢; /-> hp : p.1 ≤ m ∧ p.2 ≤ k  ⊢ p.2 ≤ k ∧ p.1 ≤ m -/ omega
  --> n : ℕ × ℕ → ℝ;  hn : n ∈ lat (range (m + 1) ×ˢ range (k + 1))
  --> ⊢ ch (line γ 1 1 k) (sqs γ 0 0 k) (edge γ a0 c0 k) (edge γ a1 c1 k) m (col n) = ch (line γ a0 a1 m) (sqs γ c0 c1 m) (sqs γ c0 c1 m) (sqs γ c0 c1 m) k (col (pull (range (k + 1) ×ˢ range (m + 1)) Prod.swap n))
  · have : pull (range (k + 1) ×ˢ range (m + 1)) Prod.swap n = fun p => n (p.2, p.1) := by
      ext ⟨x, y⟩; have := hn.2 (y, x); simp only [pull, Prod.swap]; /-> x y : ℕ;  this : (y, x) ∉ range (m + 1) ×ˢ range (k + 1) → n (y, x) = 0  ⊢ (if (x, y) ∈ range (k + 1) ×ˢ range (m + 1) then n (y, x) else 0) = n (y, x) -/ grind
    rw [this]
    --> ⊢ … = ch (line γ a0 a1 m) (sqs γ c0 c1 m) (sqs γ c0 c1 m) (sqs γ c0 c1 m) k (col fun p => n (p.2, p.1))
    simp only [ch, edge, line, sqs, col, Pi.sub_apply, ← mul_sum, sum_add_distrib, zero_mul, zero_add, add_zero, one_mul]
    rw [sum_comm (s := range (m + 1)), sum_comm (s := range m)]
    ring

lemma edge_one (k : ℕ) : edge γ 1 0 k = sqs γ 0 0 k := by ext; /-> x✝ : ℕ → ℝ  ⊢ edge γ 1 0 k x✝ = sqs γ 0 0 k x✝ -/ simp [edge]

lemma edge_riccati (hγ : 0 ≤ γ) {c : ℝ} (h0 : 0 ≤ c) (h1 : 4 * c * (1 + c) ≤ 1) (k : ℕ) (u v : ℕ → ℝ) :
    edge γ 0 c k u ≤ sqs γ 0 0 k (u - v) + line γ 1 1 k v + edge γ 0 c k v := by
  have key : ∀ a b : ℝ, c * a ^ 2 ≤ (a - b) ^ 2 / 4 + (1 + c) * b ^ 2 := fun a b => by
    --> a b : ℝ  ⊢ c * a ^ 2 ≤ (a - b) ^ 2 / 4 + (1 + c) * b ^ 2
    nlinarith [sq_nonneg (b - c * (a - b)), mul_nonneg (sub_nonneg.2 h1) (sq_nonneg (a - b))]
  have : c * (u 0 ^ 2 + ∑ x ∈ range k, (u x - u (x + 1)) ^ 2) + (u k - v k) ^ 2 / 2 ≤
      ∑ x ∈ range (k + 1), (u x - v x) ^ 2 + (1 + c) * (v 0 ^ 2 + ∑ x ∈ range k, (v x - v (x + 1)) ^ 2) := by
    induction k with
    --> ⊢ c * (u 0 ^ 2 + ∑ x ∈ range 0, (u x - u (x + 1)) ^ 2) + (u 0 - v 0) ^ 2 / 2 ≤ ∑ x ∈ range (0 + 1), (u x - v x) ^ 2 + (1 + c) * (v 0 ^ 2 + ∑ x ∈ range 0, (v x - v (x + 1)) ^ 2)
    | zero => simp; /-> ⊢ c * u 0 ^ 2 + (u 0 - v 0) ^ 2 / 2 ≤ (u 0 - v 0) ^ 2 + (1 + c) * v 0 ^ 2 -/ linarith [key (u 0) (v 0), sq_nonneg (u 0 - v 0)]
    | succ k ih =>
      --> ih : c * (u 0 ^ 2 + ∑ x ∈ range k, (u x - u (x + 1)) ^ 2) + (u k - v k) ^ 2 / 2 ≤ ∑ x ∈ range (k + 1), (u x - v x) ^ 2 + (1 + c) * (v 0 ^ 2 + ∑ x ∈ range k, (v x - v (x + 1)) ^ 2)
      --> ⊢ c * (u 0 ^ 2 + ∑ x ∈ range (k + 1), (u x - u (x + 1)) ^ 2) + (u (k + 1) - v (k + 1)) ^ 2 / 2 ≤ ∑ x ∈ range (k + 1 + 1), (u x - v x) ^ 2 + (1 + c) * (v 0 ^ 2 + ∑ x ∈ range (k + 1), (v x - v (x + 1)) ^ 2)
      simp only [sum_range_succ] at ih ⊢
      --> ih : … ≤ ∑ x ∈ range k, (u x - v x) ^ 2 + (u k - v k) ^ 2 + …
      --> ⊢ c * (u 0 ^ 2 + (∑ x ∈ range k, (u x - u (x + 1)) ^ 2 + (u k - u (k + 1)) ^ 2)) + (u (k + 1) - v (k + 1)) ^ 2 / 2 ≤ ∑ x ∈ range k, (u x - v x) ^ 2 + (u k - v k) ^ 2 + (u (k + 1) - v (k + 1)) ^ 2 + (1 + c) * (v 0 ^ 2 + (∑ x ∈ range k, (v x - v (x + 1)) ^ 2 + (v k - v (k + 1)) ^ 2))
      linarith [key (u k - u (k + 1)) (v k - v (k + 1)), sq_nonneg (u k - v k + (u (k + 1) - v (k + 1)))]
  simp only [edge, line, sqs, Pi.sub_apply]
  have h2 := mul_le_mul_of_nonneg_left (add_le_add (add_le_add this (key (u k) (v k))) (div_nonneg (sq_nonneg (u k - v k)) zero_le_four)) hγ
  --> h2 : γ * (c * (u 0 ^ 2 + ∑ x ∈ range k, (u x - u (x + 1)) ^ 2) + (u k - v k) ^ 2 / 2 + c * u k ^ 2 + 0) ≤ γ * (∑ x ∈ range (k + 1), (u x - v x) ^ 2 + (1 + c) * (v 0 ^ 2 + ∑ x ∈ range k, (v x - v (x + 1)) ^ 2) + ((u k - v k) ^ 2 / 4 + (1 + c) * v k ^ 2) + (u k - v k) ^ 2 / 4)
  --> ⊢ (long)
  linarith

theorem square_upper (hγ : 0 ≤ γ) {a c s t p q : ℝ} (h0 : 0 ≤ a) (h1 : 0 ≤ c) (m : ℕ)
    (ha : ∀ᶠ k : ℕ in Filter.atTop, strip γ a c a c (2 * m + 1 + 1) (2 * k + 1) ≤ (2 * k + 2) * s + p)
    (hb : ∀ᶠ k : ℕ in Filter.atTop, (2 * k + 2) * t + q ≤ strip γ a c a c (2 * m + 1) (2 * k + 1)) :
    ∃ x y : ℝ, ∀ᶠ k : ℕ in Filter.atTop, strip γ 1 0 1 0 (2 * k + 1) (2 * k + 1) ≤ (2 * k + 2) ^ 2 * (s - t) + (2 * k + 2) * x + y := by
  refine ⟨p - q - 2 * m * (s - t) + 2, -2 * m * (p - q), ?_⟩
  --> ⊢ ∀ᶠ (k : ℕ) in Filter.atTop, … ≤ (2 * ↑k + 2) ^ 2 * (s - t) + (2 * ↑k + 2) * (p - q - 2 * ↑m * (s - t) + 2) + -2 * ↑m * (p - q)
  filter_upwards [ha, hb, Filter.eventually_ge_atTop m] with k ha hb hk
  --> k : ℕ;  ha : strip γ a c a c (2 * m + 1 + 1) (2 * k + 1) ≤ (2 * ↑k + 2) * s + p
  --> hb : (2 * ↑k + 2) * t + q ≤ strip γ a c a c (2 * m + 1) (2 * k + 1);  hk : m ≤ k
  simp only [← transpose, edge_one] at ha hb ⊢
  --> ha : EC (2 * k + 1 + 1) (line γ 1 1 (2 * k + 1)) (sqs γ 0 0 (2 * k + 1)) (edge γ a c (2 * k + 1)) (edge γ a c (2 * k + 1)) (2 * m + 1 + 1) ≤ (2 * ↑k + 2) * s + p
  --> hb : (2 * ↑k + 2) * t + q ≤ EC (2 * k + 1 + 1) (line γ 1 1 (2 * k + 1)) (sqs γ 0 0 (2 * k + 1)) (edge γ a c (2 * k + 1)) (edge γ a c (2 * k + 1)) (2 * m + 1)
  --> ⊢ EC (2 * k + 1 + 1) (line γ 1 1 (2 * k + 1)) (sqs γ 0 0 (2 * k + 1)) (sqs γ 0 0 (2 * k + 1)) (sqs γ 0 0 (2 * k + 1)) (2 * k + 1) ≤ …
  refine le_trans (chain_upper (line_pq hγ zero_le_one zero_le_one _) (sqs_pq hγ le_rfl le_rfl _) (edge_pq hγ h0 h1 (2 * k + 1))
    m (s := (2 * k + 2) * s + p - ((2 * k + 2) * t + q)) ?_ _ hk) (le_of_eq ?_)
  --> ⊢ EC (2 * k + 1 + 1) (line γ 1 1 (2 * k + 1)) (sqs γ 0 0 (2 * k + 1)) (edge γ a c (2 * k + 1)) (edge γ a c (2 * k + 1)) (2 * (m + 1) + 1) - EC (2 * k + 1 + 1) (line γ 1 1 (2 * k + 1)) (sqs γ 0 0 (2 * k + 1)) (edge γ a c (2 * k + 1)) (edge γ a c (2 * k + 1)) (2 * m + 1) ≤ 2 * ((2 * ↑k + 2) * s + p - ((2 * ↑k + 2) * t + q))
  · have := EC_reflect (w := 2 * k + 1 + 1) (line_pq hγ zero_le_one zero_le_one (2 * k + 1)) (sqs_pq hγ le_rfl le_rfl (2 * k + 1))
      (edge_pq hγ h0 h1 (2 * k + 1)) m (m + 1)
    --> this : (EC (2 * k + 1 + 1) (line γ 1 1 (2 * k + 1)) (sqs γ 0 0 (2 * k + 1)) (edge γ a c (2 * k + 1)) (edge γ a c (2 * k + 1)) (2 * m + 1) + EC (2 * k + 1 + 1) (line γ 1 1 (2 * k + 1)) (sqs γ 0 0 (2 * k + 1)) (edge γ a c (2 * k + 1)) (edge γ a c (2 * k + 1)) (2 * (m + 1) + 1)) / 2 ≤ EC (2 * k + 1 + 1) (line γ 1 1 (2 * k + 1)) (sqs γ 0 0 (2 * k + 1)) (edge γ a c (2 * k + 1)) (edge γ a c (2 * k + 1)) (m + (m + 1) + 1)
    rw [show m + (m + 1) = 2 * m + 1 by ring] at this
    --> this : … ≤ EC (2 * k + 1 + 1) (line γ 1 1 (2 * k + 1)) (sqs γ 0 0 (2 * k + 1)) (edge γ a c (2 * k + 1)) (edge γ a c (2 * k + 1)) (2 * m + 1 + 1)
    linarith
  --> ⊢ 2 * (↑k + 1 - ↑m) * ((2 * ↑k + 2) * s + p - ((2 * ↑k + 2) * t + q)) + 2 * ↑(2 * k + 1 + 1) = …
  · push_cast; /-> ⊢ … + 2 * (2 * ↑k + 1 + 1) = … -/ ring

end U1
end

/-! ## From the square to the torus -/
noncomputable section
namespace U1
open Finset

section
variable {L : ℕ} [NeZero L]
abbrev RF (L : ℕ) := Site L × Fin 2 → ℝ
def toR (E : ElectricField L) : RF L := fun l => E l
def plaq (L : ℕ) (p : ℕ × ℕ) : Site L := (p.1, p.2)
def el (γ : ℝ) (E : RF L) : ℝ := γ * ∑ l, E l ^ 2
def curl {R : Type} [AddCommGroup R] (h : Site L → R) (l : Site L × Fin 2) : R :=
  if l.2 = 0 then h l.1 - h (l.1 - (0, 1)) else h (l.1 - (1, 0)) - h l.1
def flux (L : ℕ) : (ℕ × ℕ → ℝ) →+ RF L where
  toFun n := curl fun x => n (x.1.val, x.2.val)
  map_zero' := by ext; /-> x✝ : Site L × Fin 2  ⊢ curl (fun x => 0 (x.1.val, x.2.val)) x✝ = 0 x✝ -/ simp [curl]
  map_add' a b := by ext; simp only [curl, Pi.add_apply]; /-> x✝ : Site L × Fin 2  ⊢ (long) -/ split_ifs <;> ring

lemma sum_zmod (f : ZMod L → ℝ) : ∑ x, f x = ∑ x ∈ range L, f x := by
  refine sum_nbij' ZMod.val (fun x => x) (by simp [ZMod.val_lt]) (by simp) (by simp) ?_ (by simp)
  intro x hx; exact ZMod.val_cast_of_lt (by simpa using hx)

lemma sum_site (f : Site L → ℝ) : ∑ x, f x = ∑ p ∈ range L ×ˢ range L, f (plaq L p) := by
  rw [Fintype.sum_prod_type, sum_product, sum_zmod]
  --> ⊢ ∑ x ∈ range L, ∑ y, f (↑x, y) = ∑ x ∈ range L, ∑ y ∈ range L, f (plaq L (x, y))
  exact sum_congr rfl fun x _ => sum_zmod _

lemma flux_ev {p : ℕ × ℕ} (h1 : p.1 < L) (h2 : p.2 < L) : flux L (ev p) = toR (loop (plaq L p)) := by
  have e0 : ∀ (x : ZMod L) (a : ℕ), a < L → (x.val = a ↔ x = a) := fun x a ha =>
    ⟨by rintro rfl; simp, by rintro rfl; /-> a : ℕ;  ha : a < L  ⊢ (↑a).val = a -/ exact ZMod.val_cast_of_lt ha⟩
  have e : ∀ x : Site L, ev p (x.1.val, x.2.val) = if x = plaq L p then 1 else 0 := by
    intro x; /-> x : Site L -/ simp only [ev, plaq, Prod.ext_iff, e0 _ _ h1, e0 _ _ h2]
  change curl (fun x : Site L => ev p (x.1.val, x.2.val)) = _
  --> ⊢ (curl fun x => ev p (x.1.val, x.2.val)) = toR (loop (plaq L p))
  simp only [e]
  --> ⊢ (curl fun x => if x = plaq L p then 1 else 0) = toR (loop (plaq L p))
  ext ⟨x, i⟩
  --> x : Site L;  i : Fin 2
  --> ⊢ curl (fun x => if x = plaq L p then 1 else 0) (x, i) = toR (loop (plaq L p)) (x, i)
  fin_cases i <;> simp [curl, toR, loop, Pi.single_apply, sub_eq_iff_eq_add (a := x)]

lemma ring_sum {k : ℕ} (hk : k + 2 ≤ L) (u : ℕ → ℝ) (hu : ∀ x, k < x → u x = 0) :
    ∑ x : ZMod L, (u x.val - u (x - 1).val) ^ 2 = line 1 1 1 k u := by
  rw [← Equiv.sum_comp (Equiv.addRight (1 : ZMod L)), sum_zmod]
  --> ⊢ ∑ x ∈ range L, (u ((Equiv.addRight 1) ↑x).val - u ((Equiv.addRight 1) ↑x - 1).val) ^ 2 = line 1 1 1 k u
  obtain ⟨m, rfl⟩ : ∃ m, L = k + 1 + m + 1 := ⟨L - k - 2, by omega⟩
  --> ⊢ ∑ x ∈ range (k + 1 + m + 1), … = line 1 1 1 k u
  simp only [Equiv.coe_addRight, add_sub_cancel_right]
  --> ⊢ ∑ x ∈ range (k + 1 + m + 1), (u (↑x + 1).val - u (↑x).val) ^ 2 = line 1 1 1 k u
  simp only [← Nat.cast_succ, ZMod.val_natCast, Nat.succ_eq_add_one]
  --> ⊢ ∑ x ∈ range (k + 1 + m + 1), (u ((x + 1) % (k + 1 + m + 1)) - u (x % (k + 1 + m + 1))) ^ 2 = line 1 1 1 k u
  rw [sum_range_succ, sum_congr rfl (g := fun x => (u x - u (x + 1)) ^ 2) (fun x hx => by
    --> x : ℕ;  hx : x ∈ range (k + 1 + m)
    --> ⊢ (u ((x + 1) % (k + 1 + m + 1)) - u (x % (k + 1 + m + 1))) ^ 2 = (u x - u (x + 1)) ^ 2
    rw [Nat.mod_eq_of_lt (by grind), Nat.mod_eq_of_lt (by grind)]; ring), sum_range_add, sum_range_succ,
    Nat.mod_self, Nat.mod_eq_of_lt (by omega), hu (k + 1) (by omega), hu (k + 1 + m) (by omega),
    sum_eq_zero (s := range m) (fun x _ => by rw [hu _ (by omega), hu _ (by omega)]; simp), line]
  --> ⊢ ∑ x ∈ range k, (u x - u (x + 1)) ^ 2 + (u k - 0) ^ 2 + 0 + (u 0 - 0) ^ 2 = 1 * (1 * u 0 ^ 2 + ∑ x ∈ range k, (u x - u (x + 1)) ^ 2 + 1 * u k ^ 2)
  ring

lemma el_flux {k : ℕ} (hk : k + 2 ≤ L) (γ : ℝ) {n : ℕ × ℕ → ℝ} (hn : n ∈ lat (range (k + 1) ×ˢ range (k + 1))) :
    el γ (flux L n) = ch (line γ 1 1 k) (sqs γ 0 0 k) (sqs γ 0 0 k) (sqs γ 0 0 k) k (col n) := by
  have z1 : ∀ x y, k < y → n (x, y) = 0 := fun x y h => hn.2 _ (by simp; /-> x y : ℕ;  h : k < y  ⊢ x ≤ k → k < y -/ omega)
  have z2 : ∀ y x, k < x → n (x, y) = 0 := fun x y h => hn.2 _ (by simp; /-> x y : ℕ;  h : k < y  ⊢ y ≤ k → k < x -/ omega)
  have cut : ∀ f : ℕ → ℝ, (∀ x, k < x → f x = 0) → ∑ x : ZMod L, f x.val = ∑ x ∈ range (k + 1), f x := by
    intro f hf
    --> f : ℕ → ℝ;  hf : ∀ (x : ℕ), k < x → f x = 0
    rw [sum_zmod, sum_congr rfl (g := f) fun x hx => by rw [ZMod.val_cast_of_lt (mem_range.1 hx)]]
    --> ⊢ (range L).sum f = ∑ x ∈ range (k + 1), f x
    exact (sum_subset (by intro x; simp; omega) fun x _ hx => hf x (by simpa using hx)).symm
  have a : ∑ x : ZMod L, ∑ y : ZMod L, (n (x.val, y.val) - n (x.val, (y - 1).val)) ^ 2 =
      ∑ x ∈ range (k + 1), line 1 1 1 k fun y => n (x, y) := by
    rw [← cut _ fun x hx => by simp [line, z2 _ x hx]]
    --> ⊢ ∑ x, ∑ y, (n (x.val, y.val) - n (x.val, (y - 1).val)) ^ 2 = ∑ x, line 1 1 1 k fun y => n (x.val, y)
    exact sum_congr rfl fun x _ => ring_sum hk (fun y => n (x.val, y)) (z1 _)
  have b : ∑ x : ZMod L, ∑ y : ZMod L, (n ((x - 1).val, y.val) - n (x.val, y.val)) ^ 2 =
      ∑ y ∈ range (k + 1), line 1 1 1 k fun x => n (x, y) := by
    rw [← cut _ fun x hx => by simp [line, z1 _ x hx], sum_comm]
    --> ⊢ ∑ y, ∑ x, (n ((x - 1).val, y.val) - n (x.val, y.val)) ^ 2 = ∑ x, line 1 1 1 k fun x_1 => n (x_1, x.val)
    exact sum_congr rfl fun y _ => (sum_congr rfl fun x _ => by ring).trans (ring_sum hk (fun x => n (x, y.val)) (z2 _))
  have c : el γ (flux L n) = γ * (∑ x : ZMod L, ∑ y : ZMod L, (n (x.val, y.val) - n (x.val, (y - 1).val)) ^ 2 +
      ∑ x : ZMod L, ∑ y : ZMod L, (n ((x - 1).val, y.val) - n (x.val, y.val)) ^ 2) := by
    simp [el, flux, curl, Fintype.sum_prod_type, sum_add_distrib]
  rw [c, a, b]
  --> ⊢ γ * ((∑ x ∈ range (k + 1), line 1 1 1 k fun y => n (x, y)) + ∑ y ∈ range (k + 1), line 1 1 1 k fun x => n (x, y)) = …
  simp only [ch, line, sqs, col, Pi.sub_apply, ← mul_sum, sum_add_distrib, zero_mul, zero_add, add_zero, one_mul]
  rw [sum_comm (s := range k)]
  ring

def torus (L : ℕ) [NeZero L] (γ : ℝ) : ℝ :=
  gs (fun _ : Site L => 1) loop {E : ElectricField L | ObeysGauss E} univ fun E => el γ (toR E)

lemma gauss_curl (h : Site L → ℤ) : ObeysGauss (curl h) := by
  intro x
  --> x : Site L  ⊢ curl h (x, 0) + curl h (x, 1) = curl h (x - (1, 0), 0) + curl h (x - (0, 1), 1)
  simp [curl, sub_right_comm x (1, 0)]

lemma torus_square {k : ℕ} (hk : k + 2 ≤ L) {γ : ℝ} (hγ : 0 ≤ γ) :
    |torus L γ - strip γ 1 0 1 0 k k| ≤ L ^ 2 - (k + 1) ^ 2 := by
  classical
  set S := range (k + 1) ×ˢ range (k + 1) with hS
  set T := range L ×ˢ range L with hT
  let g (p : ℕ × ℕ) : RF L := toR (loop (plaq L p))
  let N : AddSubgroup (RF L) := (lat S).map (flux L)
  have hST : S ⊆ T := by intro p; simp [hS, hT]; /-> p : ℕ × ℕ  ⊢ p.1 ≤ k → p.2 ≤ k → p.1 < L ∧ p.2 < L -/ omega
  have hg : ∀ p ∈ S, flux L (ev p) = g p := fun p hp => by
    --> p : ℕ × ℕ;  hp : p ∈ S  ⊢ (flux L) (ev p) = g p
    have := hST hp; simp [hT] at this; /-> this : p.1 < L ∧ p.2 < L -/ exact flux_ev this.1 this.2
  have pos : ∀ E : RF L, 0 ≤ el γ E := fun E => by unfold el; /-> E : RF L  ⊢ 0 ≤ γ * ∑ l, E l ^ 2 -/ positivity
  have inj : Set.InjOn (flux L) (lat S) := by
    intro a ha b hb h
    --> a : ℕ × ℕ → ℝ;  ha : a ∈ ↑(lat S);  b : ℕ × ℕ → ℝ;  hb : b ∈ ↑(lat S);  h : (flux L) a = (flux L) b
    --> ⊢ a = b
    have hn := (lat S).sub_mem ha hb
    --> hn : a - b ∈ lat S
    have z : flux L (a - b) = 0 := by rw [map_sub, h, sub_self]
    rw [← sub_eq_zero]
    --> ⊢ a - b = 0
    generalize a - b = n at hn z
    --> n : ℕ × ℕ → ℝ;  hn : n ∈ lat S;  z : (flux L) n = 0  ⊢ n = 0
    have st : ∀ x y, x < L → y + 1 < L → n (x, y + 1) = n (x, y) := by
      intro x y hx hy
      --> x y : ℕ;  hx : x < L;  hy : y + 1 < L
      have := congrFun z (((x : ℕ), (y + 1 : ℕ)), 0)
      --> this : (flux L) n ((↑x, ↑(y + 1)), 0) = 0 ((↑x, ↑(y + 1)), 0)
      simp only [flux, curl, AddMonoidHom.coe_mk, ZeroHom.coe_mk, if_true, Prod.mk_sub_mk, sub_zero,
        ZMod.val_cast_of_lt hx, ZMod.val_cast_of_lt hy] at this
      --> this : n (x, y + 1) - n (x, (↑(y + 1) - 1).val) = 0 ((↑x, ↑(y + 1)), 0)
      rw [Nat.cast_succ, add_sub_cancel_right, ZMod.val_cast_of_lt (by omega)] at this
      --> this : n (x, y + 1) - n (x, y) = 0 ((↑x, ↑y + 1), 0)
      exact sub_eq_zero.1 this
    have : ∀ d x y, x ≤ k → y + d = k + 1 → n (x, y) = 0 := by
      intro d; induction d with
      --> ⊢ ∀ (x y : ℕ), x ≤ k → y + 0 = k + 1 → n (x, y) = 0
      | zero => exact fun x y _ h => hn.2 _ (by simp [hS]; /-> x y : ℕ;  x✝ : x ≤ k;  h : y + 0 = k + 1  ⊢ x ≤ k → k < y -/ omega)
      --> d : ℕ;  ih : ∀ (x y : ℕ), x ≤ k → y + d = k + 1 → n (x, y) = 0
      --> ⊢ ∀ (x y : ℕ), x ≤ k → y + (d + 1) = k + 1 → n (x, y) = 0
      | succ d ih => exact fun x y hx h => (st x y (by omega) (by omega)).symm.trans (ih _ _ hx (by omega))
    ext ⟨x, y⟩
    --> x y : ℕ  ⊢ n (x, y) = 0 (x, y)
    by_cases h : (x, y) ∈ S
    --> h : (x, y) ∈ S
    · simp [hS] at h; /-> h : x ≤ k ∧ y ≤ k -/ exact this (k + 1 - y) x y (by omega) (by omega)
    --> h : (x, y) ∉ S
    · exact hn.2 _ h
  have tr : ∀ (U : RF L → ℝ) Q, (∀ n ∈ lat S, Q n = U (flux L n)) → G (fun _ => 1) S Q = gs (fun _ => 1) g N S U :=
    fun U Q h => gs_map (flux L) inj.bijOn_image (fun x hx i hi => (lat S).add_mem hx (ev_mem hi)) h
      fun x _ h => sum_congr rfl fun i hi => by rw [map_add, hg i hi]
  --> tr : ∀ (U : RF L → ℝ) (Q : (ℕ × ℕ → ℝ) → ℝ), (∀ n ∈ lat S, Q n = U ((flux L) n)) → G (fun x => 1) S Q = gs (fun x => 1) g (↑N) S U
  have t1 : strip γ 1 0 1 0 k k = _ := tr (el γ) _ fun n hn => (el_flux hk γ hn).symm
  --> t1 : strip γ 1 0 1 0 k k = gs (fun x => 1) g (↑N) S (el γ)
  have t2 := tr (fun _ => 0) (fun _ => 0) fun _ _ => rfl
  --> t2 : (G (fun x => 1) S fun x => 0) = gs (fun x => 1) g (↑N) S fun x => 0
  rw [G_zero (by simp)] at t2
  --> t2 : -∑ i ∈ S, 1 = gs (fun x => 1) g (↑N) S fun x => 0
  have injR : Function.Injective (toR (L := L)) := fun a b h => funext fun l => by simpa [toR] using congrFun h l
  have sub : ∀ R : Finset (ℕ × ℕ), ∀ n ∈ lat R, flux L n ∈ toR '' {E : ElectricField L | ObeysGauss E} := by
    intro R n hn
    --> R : Finset (ℕ × ℕ);  n : ℕ × ℕ → ℝ;  hn : n ∈ lat R
    choose z hz using hn.1
    --> z : ℕ × ℕ → ℤ;  hz : ∀ (i : ℕ × ℕ), n i = ↑(z i)
    refine ⟨curl fun x => z (x.1.val, x.2.val), gauss_curl _, ?_⟩
    --> ⊢ toR (curl fun x => z (x.1.val, x.2.val)) = (flux L) n
    ext l; /-> l : Site L × Fin 2  ⊢ toR (curl fun x => z (x.1.val, x.2.val)) l = (flux L) n l -/ simp [toR, flux, curl, hz]
  have t3 : torus L γ = gs (fun _ => 1) g (toR '' {E : ElectricField L | ObeysGauss E}) T (el γ) := by
    refine gs_map toR injR.injOn.bijOn_image ?_ (fun _ _ => rfl) fun x _ h => ?_
    --> ⊢ ∀ x ∈ {E | ObeysGauss E}, ∀ i ∈ univ, x + loop i ∈ {E | ObeysGauss E}
    · intro E hE p _ x
      --> E : ElectricField L;  hE : E ∈ {E | ObeysGauss E};  p : Site L;  a✝ : p ∈ univ;  x : Site L
      --> ⊢ (E + loop p) (x, 0) + (E + loop p) (x, 1) = (E + loop p) (x - (1, 0), 0) + (E + loop p) (x - (0, 1), 1)
      obtain ⟨E', a, b⟩ := sub _ _ (ev_mem (mem_singleton_self (p.1.val, p.2.val)))
      --> E' : ElectricField L;  a : E' ∈ {E | ObeysGauss E};  b : toR E' = (flux L) (ev (p.1.val, p.2.val))
      rw [flux_ev (ZMod.val_lt _) (ZMod.val_lt _), show plaq L (p.1.val, p.2.val) = p by simp [plaq]] at b
      --> b : toR E' = toR (loop p)
      rw [← injR b]
      --> ⊢ (E + E') (x, 0) + (E + E') (x, 1) = (E + E') (x - (1, 0), 0) + (E + E') (x - (0, 1), 1)
      simp only [Pi.add_apply]; /-> ⊢ E (x, 0) + E' (x, 0) + (E (x, 1) + E' (x, 1)) = E (x - (1, 0), 0) + E' (x - (1, 0), 0) + (E (x - (0, 1), 1) + E' (x - (0, 1), 1)) -/ linarith [hE x, a x]
    --> x : ElectricField L;  x✝ : x ∈ {E | ObeysGauss E};  h : RF L → ℝ
    --> ⊢ ∑ i, 1 * h (toR (x + loop i)) = ∑ j ∈ T, 1 * h (toR x + g j)
    · rw [sum_site]; refine sum_congr rfl fun p _ => ?_
      --> p : ℕ × ℕ;  x✝ : p ∈ T  ⊢ 1 * h (toR (x + loop (plaq L p))) = 1 * h (toR x + g p)
      congr 2; ext; /-> x✝ : Site L × Fin 2  ⊢ toR (x + loop (plaq L p)) x✝ = (toR x + g p) x✝ -/ simp [toR, g]
  --> t3 : torus L γ = gs (fun x => 1) g (toR '' {E | ObeysGauss E}) T (el γ)
  have sub' : (N : Set (RF L)) ⊆ toR '' {E : ElectricField L | ObeysGauss E} := by
    rintro _ ⟨n, hn, rfl⟩; /-> n : ℕ × ℕ → ℝ;  hn : n ∈ ↑(lat S)  ⊢ (flux L) n ∈ toR '' {E | ObeysGauss E} -/ exact sub _ n hn
  have b1 := gs_mono (J := fun _ => 1) (g := g) (S := T) (Λ := (⊤ : AddSubgroup (RF L))) (sub' N.zero_mem) pos (by simp) fun _ => le_rfl
  --> b1 : gs (fun x => 1) g (↑⊤) T (el γ) ≤ gs (fun x => 1) g (toR '' {E | ObeysGauss E}) T (el γ)
  have b2 := gs_mono (J := fun _ => 1) (g := g) (S := T) N.zero_mem pos sub' fun _ => le_rfl
  --> b2 : gs (fun x => 1) g (toR '' {E | ObeysGauss E}) T (el γ) ≤ gs (fun x => 1) g (↑N) T (el γ)
  have b3 := ginibre (J := fun _ => 1) (g := g) (M := ⊤) (N := N) (Q := el γ) le_top hST (by simp) (fun i hi => ⟨_, ev_mem hi, hg i hi⟩)
    (by simp) ((Quad_sum _ quad_sq).mul γ) Quad_zero (fun _ => le_rfl) pos
  --> b3 : (gs (fun x => 1) g (↑⊤) T fun x => 0) + gs (fun x => 1) g (↑N) S (el γ) ≤ gs (fun x => 1) g (↑⊤) T (el γ) + gs (fun x => 1) g (↑N) S fun x => 0
  have b4 := le_gs (J := fun _ => 1) (g := g) (S := T) (Λ := (⊤ : AddSubgroup (RF L))) (V := fun _ => 0) (by simp) (LB_crude fun _ => le_rfl)
  --> b4 : -∑ i ∈ T, |1| ≤ gs (fun x => 1) g (↑⊤) T fun x => 0
  have b5 : gs (fun _ => 1) g N T (el γ) - (T.card - S.card) ≤ gs (fun _ => 1) g N S (el γ) := by
    refine le_gs N.zero_mem fun ψ fs hs => ?_
    --> ψ : RF L → ℝ;  fs : FS ψ;  hs : ∀ x ∉ ↑N, ψ x = 0
    --> ⊢ (gs (fun x => 1) g (↑N) T (el γ) - (↑(#T) - ↑(#S))) * nrm ψ ≤ en (fun x => 1) g S (el γ) ψ
    have a := gs_LB (J := fun _ => 1) (g := g) (S := T) pos ψ fs hs
    --> a : gs (fun x => 1) g (↑N) T (el γ) * nrm ψ ≤ en (fun x => 1) g T (el γ) ψ
    have b := sum_le_sum_of_subset_of_nonneg (f := fun i => hop (g i) ψ + nrm ψ) hST fun i _ _ => by
      --> i : ℕ × ℕ;  x✝¹ : i ∈ T;  x✝ : i ∉ S  ⊢ 0 ≤ hop (g i) ψ + nrm ψ
      linarith [(abs_le.1 (abs_hop_le fs (g i))).1]
    --> b : ∑ i ∈ S, (hop (g i) ψ + nrm ψ) ≤ ∑ i ∈ T, (hop (g i) ψ + nrm ψ)
    simp only [en, one_mul, sum_add_distrib, sum_const, nsmul_eq_mul] at a b ⊢
    --> a : gs (fun x => 1) g (↑N) T (el γ) * nrm ψ ≤ pot (el γ) ψ - ∑ x ∈ T, hop (g x) ψ
    --> b : ∑ x ∈ S, hop (g x) ψ + ↑(#S) * nrm ψ ≤ ∑ x ∈ T, hop (g x) ψ + ↑(#T) * nrm ψ
    --> ⊢ (gs (fun x => 1) g (↑N) T (el γ) - (↑(#T) - ↑(#S))) * nrm ψ ≤ pot (el γ) ψ - ∑ x ∈ S, hop (g x) ψ
    linarith
  --> b5 : gs (fun x => 1) g (↑N) T (el γ) - (↑(#T) - ↑(#S)) ≤ gs (fun x => 1) g (↑N) S (el γ)
  have c1 : (T.card : ℝ) = L ^ 2 := by simp [hT, sq]
  have c2 : (S.card : ℝ) = (k + 1) ^ 2 := by simp [hS, sq]
  simp only [abs_one, sum_const, nsmul_eq_mul, mul_one, c1, c2] at t2 b4 b5
  --> t2 : -(↑k + 1) ^ 2 = gs (fun i => 1) g (↑N) S fun x => 0
  --> b4 : -↑L ^ 2 ≤ gs (fun x => 1) g (↑⊤) T fun x => 0
  --> b5 : gs (fun x => 1) g (↑N) T (el γ) - (↑L ^ 2 - (↑k + 1) ^ 2) ≤ gs (fun x => 1) g (↑N) S (el γ)
  rw [abs_le]; /-> ⊢ -(↑L ^ 2 - (↑k + 1) ^ 2) ≤ torus L γ - strip γ 1 0 1 0 k k ∧ torus L γ - strip γ 1 0 1 0 k k ≤ ↑L ^ 2 - (↑k + 1) ^ 2 -/ constructor <;> linarith

lemma energy_eq (hc : 0 < couplingSquared) (ψ : Wavefunction L) :
    energy ψ = en (fun _ : Site L => 1) loop univ (fun E => el (couplingSquared ^ 2 / 2) (toR E)) ψ / couplingSquared := by
  have h : ∀ x ∉ ψ.support, ψ x = 0 := by simp
  simp only [en, pot_eq h, hop_eq h, one_mul]
  --> ⊢ energy ψ = (∑ x ∈ ψ.support, el (couplingSquared ^ 2 / 2) (toR x) * ψ x ^ 2 - ∑ x, ∑ x_1 ∈ ψ.support, ψ x_1 * ψ (x_1 + loop x)) / couplingSquared
  rw [sum_comm, ← sum_sub_distrib, sum_div]
  --> ⊢ energy ψ = ∑ i ∈ ψ.support, (el (couplingSquared ^ 2 / 2) (toR i) * ψ i ^ 2 - ∑ x, ψ i * ψ (i + loop x)) / couplingSquared
  refine sum_congr rfl fun E _ => ?_
  --> E : ElectricField L;  x✝ : E ∈ ψ.support
  --> ⊢ ψ E * ((couplingSquared / 2 * ∑ l, ↑(E l) ^ 2) * ψ E - (∑ x, ψ (E + loop x)) / couplingSquared) = (el (couplingSquared ^ 2 / 2) (toR E) * ψ E ^ 2 - ∑ x, ψ E * ψ (E + loop x)) / couplingSquared
  simp only [← mul_sum, el, toR]
  --> ⊢ … = ((couplingSquared ^ 2 / 2 * ∑ l, ↑(E l) ^ 2) * ψ E ^ 2 - ψ E * ∑ i, ψ (E + loop i)) / couplingSquared
  field_simp

lemma claim_iff (hc : 0 < couplingSquared) (b : ℝ) :
    (∀ ψ : Wavefunction L, IsState ψ → b ≤ energy ψ) ↔ b * couplingSquared ≤ torus L (couplingSquared ^ 2 / 2) := by
  classical
  constructor
  --> ⊢ (∀ (ψ : Wavefunction L), IsState ψ → b ≤ energy ψ) → b * couplingSquared ≤ torus L (couplingSquared ^ 2 / 2)
  · intro h
    --> h : ∀ (ψ : Wavefunction L), IsState ψ → b ≤ energy ψ
    refine le_gs (fun x => by simp) fun ψ ⟨K, hK⟩ hs => ?_
    --> ψ : ElectricField L → ℝ;  x✝ : FS ψ;  hs : ∀ x ∉ {E | ObeysGauss E}, ψ x = 0
    --> K : Finset (ElectricField L);  hK : ∀ x ∉ K, ψ x = 0
    --> ⊢ b * couplingSquared * nrm ψ ≤ en (fun x => 1) loop univ (fun E => el (couplingSquared ^ 2 / 2) (toR E)) ψ
    rcases (nrm_nonneg ψ).eq_or_lt with hn | hn
    --> hn : 0 = nrm ψ
    · simpa [← hn] using LB_crude (J := fun _ : Site L => 1) (g := loop) (S := univ)
        (V := fun E => el (couplingSquared ^ 2 / 2) (toR E)) (fun E => by unfold el; positivity) ψ ⟨K, hK⟩ hs
    --> hn : 0 < nrm ψ
    obtain ⟨c, hc2⟩ : ∃ c : ℝ, c ^ 2 = (nrm ψ)⁻¹ := ⟨√_, Real.sq_sqrt (by positivity)⟩
    let φ : Wavefunction L := Finsupp.onFinset K (fun x => c * ψ x) fun x hx => by
      --> x : ElectricField L;  hx : c * ψ x ≠ 0  ⊢ x ∈ K
      by_contra h; /-> h : x ∉ K  ⊢ False -/ simp [hK x h] at hx
    have e : ∀ x, φ x = c * ψ x := fun _ => rfl
    have hφ : ∀ x ∉ K, φ x = 0 := fun x hx => by simp [e, hK x hx]
    have := h φ ⟨fun E hE => by by_contra h; simp [e, hs E h] at hE, by
      --> ⊢ ∑ E ∈ φ.support, φ E ^ 2 = 1
      rw [← nrm_eq (K := φ.support) (by simp), nrm_eq hφ]
      --> ⊢ ∑ x ∈ K, φ x ^ 2 = 1
      simp only [e, mul_pow, ← mul_sum, ← nrm_eq hK, hc2]; /-> ⊢ (nrm ψ)⁻¹ * nrm ψ = 1 -/ field_simp⟩
    --> this : b ≤ energy φ
    rw [energy_eq hc, le_div_iff₀ hc] at this
    --> this : b * couplingSquared ≤ en (fun x => 1) loop univ (fun E => el (couplingSquared ^ 2 / 2) (toR E)) ⇑φ
    rw [← le_div_iff₀ hn, div_eq_inv_mul _ (nrm ψ), ← hc2]
    --> ⊢ b * couplingSquared ≤ c ^ 2 * en (fun x => 1) loop univ (fun E => el (couplingSquared ^ 2 / 2) (toR E)) ψ
    refine this.trans_eq ?_
    --> ⊢ en (fun x => 1) loop univ … ⇑φ = c ^ 2 * en (fun x => 1) loop univ (fun E => el (couplingSquared ^ 2 / 2) (toR E)) ψ
    simp only [en, pot_eq hφ, hop_eq hφ, pot_eq hK, hop_eq hK, e, mul_sub, mul_sum]
    --> ⊢ ∑ x ∈ K, el (couplingSquared ^ 2 / 2) (toR x) * (c * ψ x) ^ 2 - ∑ x, ∑ i ∈ K, 1 * (c * ψ i * (c * ψ (i + loop x))) = ∑ i ∈ K, c ^ 2 * (el (couplingSquared ^ 2 / 2) (toR i) * ψ i ^ 2) - ∑ x, ∑ i ∈ K, c ^ 2 * (1 * (ψ i * ψ (i + loop x)))
    congr 1
    --> ⊢ ∑ x ∈ K, el (couplingSquared ^ 2 / 2) (toR x) * (c * ψ x) ^ 2 = ∑ i ∈ K, c ^ 2 * (el (couplingSquared ^ 2 / 2) (toR i) * ψ i ^ 2)
    · exact sum_congr rfl fun _ _ => by ring
    --> ⊢ ∑ x, ∑ i ∈ K, 1 * (c * ψ i * (c * ψ (i + loop x))) = ∑ x, ∑ i ∈ K, c ^ 2 * (1 * (ψ i * ψ (i + loop x)))
    · exact sum_congr rfl fun _ _ => sum_congr rfl fun _ _ => by ring
  --> ⊢ b * couplingSquared ≤ torus L (couplingSquared ^ 2 / 2) → ∀ (ψ : Wavefunction L), IsState ψ → b ≤ energy ψ
  · intro h ψ ⟨a, n⟩
    --> h : b * couplingSquared ≤ torus L (couplingSquared ^ 2 / 2);  ψ : Wavefunction L
    --> a : ∀ E ∈ ψ.support, ObeysGauss E;  n : ∑ E ∈ ψ.support, ψ E ^ 2 = 1
    have hK : ∀ x ∉ ψ.support, ψ x = 0 := by simp
    have : torus L (couplingSquared ^ 2 / 2) * _ ≤ _ := gs_LB (fun E => by unfold el; positivity) ψ ⟨_, hK⟩
      fun x hx => hK x fun h => hx (a x h)
    --> this : torus L (couplingSquared ^ 2 / 2) * nrm ⇑ψ ≤ en (fun x => 1) loop univ (fun E => el (couplingSquared ^ 2 / 2) (toR E)) ⇑ψ
    rw [nrm_eq hK, n, mul_one] at this
    --> this : torus L (couplingSquared ^ 2 / 2) ≤ …
    rw [energy_eq hc, le_div_iff₀ hc]
    --> ⊢ b * couplingSquared ≤ en (fun x => 1) loop univ (fun E => el (couplingSquared ^ 2 / 2) (toR E)) ⇑ψ
    exact h.trans this
end

lemma quadratic_wins {ε : ℝ} (h : 0 < ε) (x y : ℝ) :
    ∀ᶠ k : ℕ in Filter.atTop, 0 < ε * (2 * k + 2) ^ 2 + (2 * k + 2) * x + y := by
  obtain ⟨m, hm⟩ := exists_nat_gt ((|x| + |y|) / ε)
  --> m : ℕ;  hm : (|x| + |y|) / ε < ↑m
  filter_upwards [Filter.eventually_ge_atTop m] with k hk
  --> k : ℕ;  hk : m ≤ k
  have a : (m : ℝ) ≤ k := by exact_mod_cast hk
  have b : (0 : ℝ) ≤ k := by positivity
  rw [div_lt_iff₀ h] at hm
  --> hm : |x| + |y| < ↑m * ε
  have c : |y| < ε * (2 * k + 2) + x := by nlinarith [neg_abs_le x]
  nlinarith [neg_abs_le y, abs_nonneg y]

lemma size_bound {L k : ℕ} (h1 : 2 * k + 3 ≤ L) (h2 : L ≤ 2 * k + 4) (b : ℝ) :
    (L : ℝ) ^ 2 - (2 * k + 2) ^ 2 ≤ 6 * (2 * k + 2) ∧ |b * ((L : ℝ) ^ 2 - (2 * k + 2) ^ 2)| ≤ |b| * (6 * (2 * k + 2)) := by
  have a : (2 * k + 3 : ℝ) ≤ L := by exact_mod_cast h1
  have c : (L : ℝ) ≤ 2 * k + 4 := by exact_mod_cast h2
  have d : (0 : ℝ) ≤ k := by positivity
  have e : (L : ℝ) ^ 2 - (2 * k + 2) ^ 2 ≤ 6 * (2 * k + 2) := by nlinarith
  refine ⟨e, ?_⟩
  --> ⊢ |b * (↑L ^ 2 - (2 * ↑k + 2) ^ 2)| ≤ |b| * (6 * (2 * ↑k + 2))
  rw [abs_mul]; gcongr; /-> ⊢ |↑L ^ 2 - (2 * ↑k + 2) ^ 2| ≤ 6 * (2 * ↑k + 2) -/ rwa [abs_of_nonneg (by nlinarith)]

theorem claim_of_square (hc : 0 < couplingSquared) {b s : ℝ} (hb : b * couplingSquared < s)
    (h : ∃ x y : ℝ, ∀ᶠ k : ℕ in Filter.atTop,
      (2 * k + 2) ^ 2 * s + (2 * k + 2) * x + y ≤ strip (couplingSquared ^ 2 / 2) 1 0 1 0 (2 * k + 1) (2 * k + 1)) : Claim b := by
  obtain ⟨x, y, h⟩ := h
  --> x y : ℝ
  --> h : ∀ᶠ (k : ℕ) in Filter.atTop, (2 * ↑k + 2) ^ 2 * s + (2 * ↑k + 2) * x + y ≤ strip (couplingSquared ^ 2 / 2) 1 0 1 0 (2 * k + 1) (2 * k + 1)
  obtain ⟨m, hm⟩ := Filter.eventually_atTop.1 (h.and (quadratic_wins (sub_pos.2 hb) (x - 6 - 6 * |b * couplingSquared|) y))
  --> m : ℕ
  --> hm : ∀ (b_1 : ℕ), m ≤ b_1 → (2 * ↑b_1 + 2) ^ 2 * s + (2 * ↑b_1 + 2) * x + y ≤ strip (couplingSquared ^ 2 / 2) 1 0 1 0 (2 * b_1 + 1) (2 * b_1 + 1) ∧ 0 < (s - b * couplingSquared) * (2 * ↑b_1 + 2) ^ 2 + (2 * ↑b_1 + 2) * (x - 6 - 6 * |b * couplingSquared|) + y
  filter_upwards [Filter.eventually_ge_atTop (2 * m + 3)] with L hL _
  --> L : ℕ;  hL : 2 * m + 3 ≤ L  ⊢ ∀ (ψ : Wavefunction L), IsState ψ → ↑L ^ 2 * b ≤ energy ψ
  obtain ⟨k, h1, h2⟩ : ∃ k, 2 * k + 3 ≤ L ∧ L ≤ 2 * k + 4 := ⟨(L - 3) / 2, by omega⟩
  obtain ⟨a1, a2⟩ := hm k (by omega)
  --> a1 : (2 * ↑k + 2) ^ 2 * s + (2 * ↑k + 2) * x + y ≤ strip (couplingSquared ^ 2 / 2) 1 0 1 0 (2 * k + 1) (2 * k + 1)
  --> a2 : 0 < (s - b * couplingSquared) * (2 * ↑k + 2) ^ 2 + (2 * ↑k + 2) * (x - 6 - 6 * |b * couplingSquared|) + y
  obtain ⟨a3, a4⟩ := size_bound h1 h2 (b * couplingSquared)
  --> a3 : ↑L ^ 2 - (2 * ↑k + 2) ^ 2 ≤ 6 * (2 * ↑k + 2)
  --> a4 : |b * couplingSquared * (↑L ^ 2 - (2 * ↑k + 2) ^ 2)| ≤ |b * couplingSquared| * (6 * (2 * ↑k + 2))
  have a5 := torus_square (L := L) (k := 2 * k + 1) (γ := couplingSquared ^ 2 / 2) (by omega) (by positivity)
  --> a5 : |torus L (couplingSquared ^ 2 / 2) - strip (couplingSquared ^ 2 / 2) 1 0 1 0 (2 * k + 1) (2 * k + 1)| ≤ ↑L ^ 2 - (↑(2 * k + 1) + 1) ^ 2
  rw [claim_iff hc]
  --> ⊢ ↑L ^ 2 * b * couplingSquared ≤ torus L (couplingSquared ^ 2 / 2)
  push_cast at a5
  --> a5 : … ≤ ↑L ^ 2 - (2 * ↑k + 1 + 1) ^ 2
  linarith [(abs_le.1 a4).2, (abs_le.1 a5).1]

theorem not_claim_of_square (hc : 0 < couplingSquared) {b s : ℝ} (hb : s < b * couplingSquared)
    (h : ∃ x y : ℝ, ∀ᶠ k : ℕ in Filter.atTop,
      strip (couplingSquared ^ 2 / 2) 1 0 1 0 (2 * k + 1) (2 * k + 1) ≤ (2 * k + 2) ^ 2 * s + (2 * k + 2) * x + y) : ¬Claim b := by
  obtain ⟨x, y, h⟩ := h
  --> x y : ℝ
  --> h : ∀ᶠ (k : ℕ) in Filter.atTop, strip (couplingSquared ^ 2 / 2) 1 0 1 0 (2 * k + 1) (2 * k + 1) ≤ (2 * ↑k + 2) ^ 2 * s + (2 * ↑k + 2) * x + y
  intro H
  --> H : Claim b  ⊢ False
  obtain ⟨m, hm⟩ := Filter.eventually_atTop.1 H
  --> m : ℕ
  --> hm : ∀ (b_1 : ℕ), m ≤ b_1 → ∀ [inst : NeZero b_1] (ψ : Wavefunction b_1), IsState ψ → ↑b_1 ^ 2 * b ≤ energy ψ
  obtain ⟨k, ⟨a1, a2⟩, hk⟩ := ((h.and (quadratic_wins (sub_pos.2 hb) (-x - 6 - 6 * |b * couplingSquared|) (-y))).and
    (Filter.eventually_ge_atTop m)).exists
  --> k : ℕ;  hk : m ≤ k
  --> a1 : strip (couplingSquared ^ 2 / 2) 1 0 1 0 (2 * k + 1) (2 * k + 1) ≤ (2 * ↑k + 2) ^ 2 * s + (2 * ↑k + 2) * x + y
  --> a2 : 0 < (b * couplingSquared - s) * (2 * ↑k + 2) ^ 2 + (2 * ↑k + 2) * (-x - 6 - 6 * |b * couplingSquared|) + -y
  obtain ⟨L, hL⟩ : ∃ L, L = 2 * k + 3 := ⟨_, rfl⟩
  have : NeZero L := ⟨by omega⟩
  have a0 := (claim_iff hc _).1 (hm L (by omega))
  --> a0 : ↑L ^ 2 * b * couplingSquared ≤ torus L (couplingSquared ^ 2 / 2)
  obtain ⟨a3, a4⟩ := size_bound (L := L) (k := k) (by omega) (by omega) (b * couplingSquared)
  --> a3 : ↑L ^ 2 - (2 * ↑k + 2) ^ 2 ≤ 6 * (2 * ↑k + 2)
  --> a4 : |b * couplingSquared * (↑L ^ 2 - (2 * ↑k + 2) ^ 2)| ≤ |b * couplingSquared| * (6 * (2 * ↑k + 2))
  have a5 := torus_square (L := L) (k := 2 * k + 1) (γ := couplingSquared ^ 2 / 2) (by omega) (by positivity)
  --> a5 : |torus L (couplingSquared ^ 2 / 2) - strip (couplingSquared ^ 2 / 2) 1 0 1 0 (2 * k + 1) (2 * k + 1)| ≤ ↑L ^ 2 - (↑(2 * k + 1) + 1) ^ 2
  push_cast at a5
  --> a5 : … ≤ ↑L ^ 2 - (2 * ↑k + 1 + 1) ^ 2
  linarith [(abs_le.1 a4).1, (abs_le.1 a5).2]

end U1
end

/-! ## Chains in which some heights are fixed at zero -/
noncomputable section
namespace U1
open Finset

section
variable {X Y ι : Type} [AddCommGroup X]
/-- Two copies that share the variables `cl`, whose moves are `R`. -/
def gs3 (g : ι → X) (cl : X → Y) (R : Finset ι) (Λ Λ' : Set X) (S T : Finset ι) (U V : X → ℝ) : ℝ :=
  gs (fun _ => 1) (Sum.elim (Sum.elim (fun i => (g i, 0)) fun i => (0, g i)) fun i => (g i, g i))
    {p | p ∈ Λ ×ˢ Λ' ∧ cl p.1 = cl p.2} ((S.disjSum T).disjSum R) fun p => U p.1 + V p.2

/-- Reflection positivity in a line of plaquettes. -/
theorem reflect_site (g : ι → X) (cl : X → Y) (R : Finset ι) (Λ Λ' : Set X) (S T : Finset ι) (U V : X → ℝ)
    (h0 : 0 ∈ Λ) (h0' : 0 ∈ Λ') (hU : ∀ x, 0 ≤ U x) (hV : ∀ x, 0 ≤ V x) :
    (gs3 g cl R Λ Λ S S U U + gs3 g cl R Λ' Λ' T T V V) / 2 ≤ gs3 g cl R Λ Λ' S T U V := by
  classical
  refine le_gs ⟨⟨h0, h0'⟩, rfl⟩ fun F fs hs => ?_
  --> F : X × X → ℝ;  fs : FS F;  hs : ∀ x ∉ {p | p ∈ Λ ×ˢ Λ' ∧ cl p.1 = cl p.2}, F x = 0
  --> ⊢ … * nrm F ≤ en (fun x => 1) (Sum.elim (Sum.elim (fun i => (g i, 0)) fun i => (0, g i)) fun i => (g i, g i)) ((S.disjSum T).disjSum R) (fun p => U p.1 + V p.2) F
  obtain ⟨P, P', h⟩ := kls fs
  --> P P' : X × X → ℝ;  h : KLS F P P'
  obtain ⟨sP, sR⟩ := h.sup fs (Λ := Λ) (Λ' := Λ') fun p hp => hs p fun h => hp h.1
  --> sP : ∀ p ∉ Λ ×ˢ Λ, P p = 0;  sR : ∀ p ∉ Λ' ×ˢ Λ', P' p = 0
  have c0 := (sup_iff fs fun p => cl p.1 = cl p.2).2.2 fun p hp => hs p fun h => hp h.2
  --> c0 : pot (fun x => if cl x.1 = cl x.2 then 1 else 0) F = nrm F
  have c1 := sup_iff h.fP fun p => cl p.1 = cl p.2
  --> c1 : pot (fun x => if cl x.1 = cl x.2 then 1 else 0) P ≤ nrm P ∧ (pot (fun x => if cl x.1 = cl x.2 then 1 else 0) P = nrm P ↔ ∀ (x : X × X), ¬cl x.1 = cl x.2 → P x = 0)
  have c2 := sup_iff h.fR fun p => cl p.1 = cl p.2
  --> c2 : pot (fun x => if cl x.1 = cl x.2 then 1 else 0) P' ≤ nrm P' ∧ (pot (fun x => if cl x.1 = cl x.2 then 1 else 0) P' = nrm P' ↔ ∀ (x : X × X), ¬cl x.1 = cl x.2 → P' x = 0)
  have c3 := h.ker _ (PK_delta.comp cl) (-1)
  --> c3 : 0 ≤ pot (fun p => if cl p.1 = cl p.2 then 1 else 0) P + 2 * -1 * pot (fun p => if cl p.1 = cl p.2 then 1 else 0) F + (-1) ^ 2 * pot (fun p => if cl p.1 = cl p.2 then 1 else 0) P'
  have tP := c1.2.1 (by linarith [c1.1, c2.1, h.nP, h.nR])
  --> tP : ∀ (x : X × X), ¬cl x.1 = cl x.2 → P x = 0
  have tR := c2.2.1 (by linarith [c1.1, c2.1, h.nP, h.nR])
  --> tR : ∀ (x : X × X), ¬cl x.1 = cl x.2 → P' x = 0
  have a : gs3 g cl R Λ Λ S S U U * _ ≤ _ :=
    gs_LB (fun p => add_nonneg (hU _) (hU _)) P h.fP fun p hp => (not_and_or.1 hp).elim (sP p) (tP p)
  --> a : gs3 g cl R Λ Λ S S U U * nrm P ≤ en (fun x => 1) (Sum.elim (Sum.elim (fun i => (g i, 0)) fun i => (0, g i)) fun i => (g i, g i)) ((S.disjSum S).disjSum R) (fun p => U p.1 + U p.2) P
  have b : gs3 g cl R Λ' Λ' T T V V * _ ≤ _ :=
    gs_LB (fun p => add_nonneg (hV _) (hV _)) P' h.fR fun p hp => (not_and_or.1 hp).elim (sR p) (tR p)
  --> b : gs3 g cl R Λ' Λ' T T V V * nrm P' ≤ en (fun x => 1) (Sum.elim (Sum.elim (fun i => (g i, 0)) fun i => (0, g i)) fun i => (g i, g i)) ((T.disjSum T).disjSum R) (fun p => V p.1 + V p.2) P'
  generalize gs3 g cl R Λ Λ S S U U = x at a ⊢
  --> x : ℝ;  a : x * nrm P ≤ …  ⊢ (x + gs3 g cl R Λ' Λ' T T V V) / 2 * nrm F ≤ …
  generalize gs3 g cl R Λ' Λ' T T V V = y at b ⊢
  --> y : ℝ;  b : y * nrm P' ≤ …  ⊢ (x + y) / 2 * nrm F ≤ …
  have c := sum_le_sum fun i (_ : i ∈ R) => h.one (g i)
  --> c : ∑ i ∈ R, 2 * hop (g i, g i) F ≤ ∑ i ∈ R, (hop (g i, g i) P + hop (g i, g i) P')
  simp only [en, pot_add fs, pot_add h.fP, pot_add h.fR, h.nP, h.nR, h.p1, h.p2, h.r1, h.r2, one_mul, two_mul, sum_add_distrib,
    sum_disjSum, Sum.elim_inl, Sum.elim_inr, h.hp1, h.hp2, h.hr1, h.hr2] at a b c ⊢
  --> a : x * nrm F ≤ pot (fun x => U x.1) F + pot (fun x => U x.1) F - (∑ x ∈ S, hop (g x, 0) F + ∑ x ∈ S, hop (g x, 0) F + ∑ x ∈ R, hop (g x, g x) P)
  --> b : y * nrm F ≤ pot (fun p => V p.2) F + pot (fun p => V p.2) F - (∑ x ∈ T, hop (0, g x) F + ∑ x ∈ T, hop (0, g x) F + ∑ x ∈ R, hop (g x, g x) P')
  --> c : ∑ x ∈ R, hop (g x, g x) F + ∑ x ∈ R, hop (g x, g x) F ≤ ∑ x ∈ R, hop (g x, g x) P + ∑ x ∈ R, hop (g x, g x) P'
  --> ⊢ (x + y) / 2 * nrm F ≤ pot (fun x => U x.1) F + pot (fun x => V x.2) F - (∑ x ∈ S, hop (g x, 0) F + ∑ x ∈ T, hop (0, g x) F + ∑ x ∈ R, hop (g x, g x) F)
  linarith
end

open Classical in
def rect (μ : ℕ → ℕ → Prop) (w a b : ℕ) : Finset (ℕ × ℕ) := (Icc a b ×ˢ range w).filter fun p => μ p.1 p.2
lemma mem_rect {μ : ℕ → ℕ → Prop} {w a b : ℕ} {p : ℕ × ℕ} : p ∈ rect μ w a b ↔ a ≤ p.1 ∧ p.1 ≤ b ∧ p.2 < w ∧ μ p.1 p.2 := by
  simp [rect, and_assoc]
def EM (μ : ℕ → ℕ → Prop) (w : ℕ) (C D A B : Form) (k : ℕ) : ℝ := G (fun _ => 1) (rect μ w 0 k) fun n => ch C D A B k (col n)

variable {C D A B : Form} {w : ℕ} {μ ν : ℕ → ℕ → Prop}

lemma EM_all (h : ∀ x y, μ x y) (k : ℕ) : EM μ w C D A B k = EC w C D A B k := by
  rw [EM, EC, show rect μ w 0 k = range (k + 1) ×ˢ range w by ext p; /-> p : ℕ × ℕ  ⊢ p ∈ rect μ w 0 k ↔ p ∈ range (k + 1) ×ˢ range w -/ simp [mem_rect, h]]

lemma ch_shiftn (hC : Quad C) (hD : Quad D) (hA : Quad A) {o : ℕ} (ho : 0 < o) {n : ℕ → ℕ → ℝ} (h : ∀ x < o, n x = 0) (k : ℕ) :
    ch C D A B (k + o) n = ch C D D B k fun x => n (x + o) := by
  induction o, ho using Nat.le_induction generalizing k with
  --> h : ∀ x < Nat.succ 0, n x = 0
  --> ⊢ ch C D A B (k + Nat.succ 0) n = ch C D D B k fun x => n (x + Nat.succ 0)
  | base => exact ch_shift hC hD hA (h 0 (by omega)) k
  | succ o ho ih =>
    --> ho : Nat.succ 0 ≤ o
    --> ih : (∀ x < o, n x = 0) → ∀ (k : ℕ), ch C D A B (k + o) n = ch C D D B k fun x => n (x + o)
    --> h : ∀ x < o + 1, n x = 0  ⊢ ch C D A B (k + (o + 1)) n = ch C D D B k fun x => n (x + (o + 1))
    rw [show k + (o + 1) = k + 1 + o by ring, ih fun x hx => h x (by omega), ch_shift (n := fun x => n (x + o)) hC hD hD (h _ (by omega))]
    --> ⊢ (ch C D D B k fun x => n (x + 1 + o)) = ch C D D B k fun x => n (x + (o + 1))
    exact ch_congr fun x _ => by congr 1; /-> x : ℕ;  x✝ : x ≤ k  ⊢ x + 1 + o = x + (o + 1) -/ ring

lemma ch_cut (hC : Quad C) (hD : Quad D) (hB : Quad B) {k l : ℕ} (hl : k < l) {n : ℕ → ℕ → ℝ} (h : ∀ x, k < x → n x = 0) :
    ch C D A B l n = ch C D A D k n := by
  induction l, hl using Nat.le_induction with
  --> ⊢ ch C D A B k.succ n = ch C D A D k n
  | base => simp only [ch, Nat.succ_eq_add_one, sum_range_succ, h (k + 1) (by omega), hC.zero, hB.zero, sub_zero]; /-> ⊢ A (n 0) + (∑ x ∈ range k, C (n x) + C (n k) + 0) + (∑ x ∈ range k, D (n x - n (x + 1)) + D (n k)) + 0 = A (n 0) + (∑ x ∈ range k, C (n x) + C (n k)) + ∑ x ∈ range k, D (n x - n (x + 1)) + D (n k) -/ ring
  --> hl : k.succ ≤ l;  ih : ch C D A B l n = ch C D A D k n  ⊢ ch C D A B (l + 1) n = ch C D A D k n
  | succ l hl ih => rw [← ih]; simp only [ch, sum_range_succ, h (l + 1) (by omega), h l hl, hC.zero, hD.zero, sub_zero]; /-> ⊢ A (n 0) + (∑ x ∈ range l, C (n x) + 0 + 0) + (∑ x ∈ range l, D (n x - n (x + 1)) + 0) + B 0 = A (n 0) + (∑ x ∈ range l, C (n x) + 0) + ∑ x ∈ range l, D (n x - n (x + 1)) + B 0 -/ ring

lemma EM_shift {B' : Form} {o k l : ℕ} (hμ : ∀ x y, ν (x + o) y ↔ μ x y)
    (h : ∀ n : ℕ → ℕ → ℝ, (∀ x, x < o ∨ k + o < x → n x = 0) → ch C D A B l n = ch C D D B' k fun x => n (x + o)) :
    G (fun _ => 1) (rect ν w o (k + o)) (fun n => ch C D A B l (col n)) = EM μ w C D D B' k := by
  refine G_map (fun p => (p.1 + o, p.2)) ⟨?_, ?_, ?_⟩ (fun _ _ => rfl) fun n hn => ?_
  --> ⊢ Set.MapsTo (fun p => (p.1 + o, p.2)) ↑(rect μ w 0 k) ↑(rect ν w o (k + o))
  · intro p; /-> p : ℕ × ℕ  ⊢ p ∈ ↑(rect μ w 0 k) → (fun p => (p.1 + o, p.2)) p ∈ ↑(rect ν w o (k + o)) -/ simp [mem_rect, hμ]
  --> ⊢ Set.InjOn (fun p => (p.1 + o, p.2)) ↑(rect μ w 0 k)
  · rintro ⟨a, b⟩ - ⟨c, d⟩ -; /-> a b c d : ℕ  ⊢ (fun p => (p.1 + o, p.2)) (a, b) = (fun p => (p.1 + o, p.2)) (c, d) → (a, b) = (c, d) -/ simp
  --> ⊢ Set.SurjOn (fun p => (p.1 + o, p.2)) ↑(rect μ w 0 k) ↑(rect ν w o (k + o))
  · rintro ⟨a, b⟩ h
    --> a b : ℕ;  h : (a, b) ∈ ↑(rect ν w o (k + o))  ⊢ (a, b) ∈ (fun p => (p.1 + o, p.2)) '' ↑(rect μ w 0 k)
    obtain ⟨c, rfl⟩ := Nat.exists_eq_add_of_le' (mem_rect.1 h).1
    --> c : ℕ;  h : (c + o, b) ∈ ↑(rect ν w o (k + o))
    --> ⊢ (c + o, b) ∈ (fun p => (p.1 + o, p.2)) '' ↑(rect μ w 0 k)
    exact ⟨(c, b), by simpa [mem_rect, hμ] using h, rfl⟩
  --> n : ℕ × ℕ → ℝ;  hn : n ∈ lat (rect ν w o (k + o))
  --> ⊢ ch C D A B l (col n) = ch C D D B' k (col (pull (rect μ w 0 k) (fun p => (p.1 + o, p.2)) n))
  · rw [h (col n) fun x hx => funext fun y => hn.2 (x, y) (by rw [mem_rect]; dsimp only; /-> x : ℕ;  hx : x < o ∨ k + o < x;  y : ℕ  ⊢ ¬(o ≤ x ∧ x ≤ k + o ∧ y < w ∧ ν x y) -/ omega)]
    --> ⊢ (ch C D D B' k fun x => col n (x + o)) = ch C D D B' k (col (pull (rect μ w 0 k) (fun p => (p.1 + o, p.2)) n))
    refine ch_congr fun x _ => funext fun y => ?_
    --> x : ℕ;  x✝ : x ≤ k;  y : ℕ
    --> ⊢ col n (x + o) y = col (pull (rect μ w 0 k) (fun p => (p.1 + o, p.2)) n) x y
    simp only [col, pull]; split_ifs with c
    --> c : (x, y) ∈ rect μ w 0 k  ⊢ n (x + o, y) = n (x + o, y)
    · rfl
    --> c : (x, y) ∉ rect μ w 0 k  ⊢ n (x + o, y) = 0
    · exact hn.2 _ (by simpa [mem_rect, hμ] using c)

/-- A lower bound on the energy per column, from two short chains with a soft far end. -/
theorem masked_lower (hC : PQ C) (hD : PQ D) (hB : PQ B) (ric : ∀ u v, B u ≤ D (u - v) + C v + B v) (m n : ℕ) (hn : 0 < n)
    (h1 : ∀ x y, μ x y → μ (x + n) y) (h2 : ∀ x y, m < x → μ (x + n) y → μ x y) {s : ℝ}
    (hs : n * s ≤ EM μ w C D D B (m + n) - EM μ w C D D B m) (k : ℕ) (hk : m ≤ k) :
    (k - m) * s - (m + n) * w - (n - 1) * |s| ≤ EM μ w C D D D k := by
  induction k using Nat.strong_induction_on with | _ k ih => ?_
  --> ih : ∀ m_1 < k, m ≤ m_1 → (↑m_1 - ↑m) * s - (↑m + ↑n) * ↑w - (↑n - 1) * |s| ≤ EM μ w C D D D m_1
  by_cases c : k < m + n
  --> c : k < m + n
  · refine le_trans ?_ (G_ge (ch_pq hC hD hD hD k).2)
    --> ⊢ (↑k - ↑m) * s - (↑m + ↑n) * ↑w - (↑n - 1) * |s| ≤ -∑ i ∈ rect μ w 0 k, |1|
    have a : (rect μ w 0 k).card ≤ (m + n) * w := by
      simpa using card_le_card (s := rect μ w 0 k) (t := range (m + n) ×ˢ range w) (by intro p; simp [mem_rect]; /-> p : ℕ × ℕ  ⊢ p.1 ≤ k → p.2 < w → μ p.1 p.2 → p.1 < m + n ∧ p.2 < w -/ omega)
    have a : ((rect μ w 0 k).card : ℝ) ≤ (m + n) * w := by exact_mod_cast a
    have b : (m : ℝ) ≤ k := by exact_mod_cast hk
    have c : (k + 1 : ℝ) ≤ m + n := by exact_mod_cast c
    simp only [abs_one, sum_const, nsmul_eq_mul, mul_one]
    --> ⊢ (↑k - ↑m) * s - (↑m + ↑n) * ↑w - (↑n - 1) * |s| ≤ -↑(#(rect μ w 0 k))
    nlinarith [le_abs_self s, abs_nonneg s]
  --> c : ¬k < m + n
  obtain ⟨k, rfl⟩ : ∃ j, k = j + n := ⟨k - n, by omega⟩
  --> ⊢ (↑(k + n) - ↑m) * s - (↑m + ↑n) * ↑w - (↑n - 1) * |s| ≤ EM μ w C D D D (k + n)
  have hk : m ≤ k := by omega
  have mono : ∀ n, Monotone fun k => ch C D D B k n := fun n => monotone_nat_of_le_succ fun k => by
    --> hn : 0 < n✝;  h1 : ∀ (x y : ℕ), μ x y → μ (x + n✝) y;  h2 : ∀ (x y : ℕ), m < x → μ (x + n✝) y → μ x y
    --> hs : ↑n✝ * s ≤ EM μ w C D D B (m + n✝) - EM μ w C D D B m
    --> ih : ∀ m_1 < k✝ + n✝, m ≤ m_1 → (↑m_1 - ↑m) * s - (↑m + ↑n✝) * ↑w - (↑n✝ - 1) * |s| ≤ EM μ w C D D D m_1
    --> hk✝ : m ≤ k✝ + n✝;  c : ¬k✝ + n✝ < m + n✝;  hk : m ≤ k✝;  n : ℕ → ℕ → ℝ
    --> ⊢ ch C D D B k n ≤ ch C D D B (k + 1) n
    simp only [ch, sum_range_succ]; /-> ⊢ D (n 0) + (∑ x ∈ range k, C (n x) + C (n k)) + ∑ x ∈ range k, D (n x - n (x + 1)) + B (n k) ≤ D (n 0) + (∑ x ∈ range k, C (n x) + C (n k) + C (n (k + 1))) + (∑ x ∈ range k, D (n x - n (x + 1)) + D (n k - n (k + 1))) + B (n (k + 1)) -/ linarith [ric (n k) (n (k + 1))]
  have g1 : ∀ x y, n ≤ x → μ (x - n) y → μ x y := fun x y h a => by simpa [h] using h1 _ _ a
  have g2 : ∀ x y, m + n < x → μ x y → μ (x - n) y := fun x y h a => h2 _ _ (by omega) (by rwa [Nat.sub_add_cancel (by omega)])
  have := peel (J := fun _ => 1) (T := rect μ w 0 (k + n)) (S := rect (fun x y => μ (x - n) y) w n (k + n))
    (A := rect μ w 0 (m + n)) (by intro p; have := g1 p.1 p.2; simp only [mem_rect]; clear * - this; /-> p : ℕ × ℕ;  this : n ≤ p.1 → μ (p.1 - n) p.2 → μ p.1 p.2  ⊢ n ≤ p.1 ∧ p.1 ≤ k + n ∧ p.2 < w ∧ μ (p.1 - n) p.2 → 0 ≤ p.1 ∧ p.1 ≤ k + n ∧ p.2 < w ∧ μ p.1 p.2 -/ grind)
    (by intro p; simp only [mem_rect]; clear * - hk; /-> p : ℕ × ℕ  ⊢ 0 ≤ p.1 ∧ p.1 ≤ m + n ∧ p.2 < w ∧ μ p.1 p.2 → 0 ≤ p.1 ∧ p.1 ≤ k + n ∧ p.2 < w ∧ μ p.1 p.2 -/ grind)
    (by intro p; have := g2 p.1 p.2; simp only [mem_sdiff, mem_rect]; clear * - this; /-> p : ℕ × ℕ;  this : m + n < p.1 → μ p.1 p.2 → μ (p.1 - n) p.2  ⊢ (0 ≤ p.1 ∧ p.1 ≤ k + n ∧ p.2 < w ∧ μ p.1 p.2) ∧ ¬(n ≤ p.1 ∧ p.1 ≤ k + n ∧ p.2 < w ∧ μ (p.1 - n) p.2) → 0 ≤ p.1 ∧ p.1 ≤ m + n ∧ p.2 < w ∧ μ p.1 p.2 -/ grind)
    (by simp) (ch_pq hC hD hD hD (k + n)).1 (ch_pq hC hD hD hB (m + n)).1 (ch_pq hC hD hD hB (m + n)).2
    (fun z => (mono _ (Nat.add_le_add_right hk n)).trans (by
      --> z : ℕ × ℕ → ℝ  ⊢ (fun k => ch C D D B k (col z)) (k + n) ≤ ch C D D D (k + n) (col z)
      have := ric (col z (k + n)) 0
      --> this : B (col z (k + n)) ≤ D (col z (k + n) - 0) + C 0 + B 0
      rw [sub_zero, hC.1.zero, hB.1.zero] at this
      --> this : B (col z (k + n)) ≤ D (col z (k + n)) + 0 + 0
      simp only [ch]; /-> ⊢ D (col z 0) + ∑ x ∈ range (k + n + 1), C (col z x) + ∑ x ∈ range (k + n), D (col z x - col z (x + 1)) + B (col z (k + n)) ≤ D (col z 0) + ∑ x ∈ range (k + n + 1), C (col z x) + ∑ x ∈ range (k + n), D (col z x - col z (x + 1)) + D (col z (k + n)) -/ linarith))
    (fun z hz => ch_congr fun x hx => funext fun y => by
      --> z : ℕ × ℕ → ℝ;  hz : z ∈ lat (rect μ w 0 (k + n));  x : ℕ;  hx : x ≤ m + n;  y : ℕ
      --> ⊢ col z x y = col (pull (rect μ w 0 (m + n)) id z) x y
      have := hz.2 (x, y); simp only [col, pull, id]; split_ifs with c
      --> this : (x, y) ∉ rect μ w 0 (k + n) → z (x, y) = 0;  c : (x, y) ∈ rect μ w 0 (m + n)
      --> ⊢ z (x, y) = z (x, y)
      exacts [rfl, this fun h => c (mem_rect.2 ⟨Nat.zero_le _, hx, (mem_rect.1 h).2.2⟩)])
  --> this : ((G (fun x => 1) (rect μ w 0 (m + n)) fun n_1 => ch C D D B (m + n) (col n_1)) + G (fun x => 1) (rect (fun x y => μ (x - n) y) w n (k + n)) fun n_1 => ch C D D D (k + n) (col n_1)) ≤ (G (fun x => 1) (rect μ w 0 (k + n)) fun n_1 => ch C D D D (k + n) (col n_1)) + G (fun x => 1) (rect μ w 0 (m + n) ∩ rect (fun x y => μ (x - n) y) w n (k + n)) fun n_1 => ch C D D B (m + n) (col n_1)
  have sh := fun B k => EM_shift (w := w) (C := C) (D := D) (A := D) (B := B) (B' := B) (o := n) (k := k) (l := k + n)
    (ν := fun x y => μ (x - n) y) (μ := μ) (by simp) fun z hz => ch_shiftn hC.1 hD.1 hD.1 hn (fun x hx => hz x (.inl hx)) k
  --> sh : ∀ (B : Form) (k : ℕ), (G (fun x => 1) (rect (fun x y => μ (x - n) y) w n (k + n)) fun n_1 => ch C D D B (k + n) (col n_1)) = EM μ w C D D B k
  rw [show rect μ w 0 (m + n) ∩ rect (fun x y => μ (x - n) y) w n (k + n) = rect (fun x y => μ (x - n) y) w n (m + n) by
    ext p; have := g1 p.1 p.2; simp only [mem_inter, mem_rect]; clear * - this hk; grind, sh, sh] at this
  --> this : … + EM μ w C D D D k ≤ … + EM μ w C D D B m
  change EM μ w C D D B (m + n) + _ ≤ EM μ w C D D D (k + n) + _ at this
  --> this : EM μ w C D D B (m + n) + EM μ w C D D D k ≤ EM μ w C D D D (k + n) + EM μ w C D D B m
  push_cast; /-> ⊢ (↑k + ↑n - ↑m) * s - (↑m + ↑n) * ↑w - (↑n - 1) * |s| ≤ EM μ w C D D D (k + n) -/ linarith [ih k (by omega) hk]

def halfV (C D A : Form) (a : ℕ) (n : ℕ × ℕ → ℝ) : ℝ := ch C D (fun u => -C u / 2) A a (col n)

lemma EM_glue (a b : ℕ) (hD : Quad D) (h1 : ∀ x y, x ≤ a → (μ (a - x) y ↔ ν x y)) (h2 : ∀ x y, μ (a + x) y ↔ ν x y) :
    EM μ w C D A A (a + b) = gs3 ev (fun n => col n 0) (rect ν w 0 0) (lat (rect ν w 0 a)) (lat (rect ν w 0 b))
      (rect ν w 1 a) (rect ν w 1 b) (halfV C D A a) (halfV C D A b) := by
  have g1 : ∀ x y, x ≤ a → (ν (a - x) y ↔ μ x y) := fun x y h => by rw [← h1 _ _ (by omega), Nat.sub_sub_self h]
  have g2 : ∀ x y, a ≤ x → (ν (x - a) y ↔ μ x y) := fun x y h => by rw [← h2, Nat.add_sub_cancel' h]
  refine gs_map (fun n => (fun p => if p.1 ≤ a then n (a - p.1, p.2) else 0, fun p => n (a + p.1, p.2))) ⟨?_, ?_, ?_⟩
    (fun x hx i hi => (lat _).add_mem hx (ev_mem hi)) (fun n _ => ?_) fun n _ h => ?_
  --> ⊢ Set.MapsTo (fun n => (fun p => if p.1 ≤ a then n (a - p.1, p.2) else 0, fun p => n (a + p.1, p.2))) ↑(lat (rect μ w 0 (a + b))) {p | p ∈ ↑(lat (rect ν w 0 a)) ×ˢ ↑(lat (rect ν w 0 b)) ∧ (fun n => col n 0) p.1 = (fun n => col n 0) p.2}
  · intro n hn
    --> n : ℕ × ℕ → ℝ;  hn : n ∈ ↑(lat (rect μ w 0 (a + b)))
    --> ⊢ (fun n => (fun p => if p.1 ≤ a then n (a - p.1, p.2) else 0, fun p => n (a + p.1, p.2))) n ∈ {p | p ∈ ↑(lat (rect ν w 0 a)) ×ˢ ↑(lat (rect ν w 0 b)) ∧ (fun n => col n 0) p.1 = (fun n => col n 0) p.2}
    refine ⟨⟨⟨fun p => ?_, fun p hp => ?_⟩, fun p => hn.1 _, fun p hp => hn.2 _ ?_⟩, by ext; /-> ⊢ (fun n => col n 0) (… n).1 x✝ = (fun n => col n 0) ((fun n => (fun p => if p.1 ≤ a then n (a - p.1, p.2) else 0, fun p => n (a + p.1, p.2))) n).2 x✝ -/ simp [col]⟩
    --> p : ℕ × ℕ
    --> ⊢ ∃ z, ((fun n => (fun p => if p.1 ≤ a then n (a - p.1, p.2) else 0, fun p => n (a + p.1, p.2))) n).1 p = ↑z
    · dsimp only; split_ifs; /-> h✝ : p.1 ≤ a  ⊢ ∃ z, n (a - p.1, p.2) = ↑z -/ exacts [hn.1 _, ⟨0, by simp⟩]
    --> p : ℕ × ℕ;  hp : p ∉ rect ν w 0 a
    --> ⊢ ((fun n => (fun p => if p.1 ≤ a then n (a - p.1, p.2) else 0, fun p => n (a + p.1, p.2))) n).1 p = 0
    · dsimp only; split_ifs with c
      --> c : p.1 ≤ a  ⊢ n (a - p.1, p.2) = 0
      · refine hn.2 _ ?_; simp only [mem_rect, h1 _ _ c] at hp ⊢; clear * - hp c; /-> hp : ¬(0 ≤ p.1 ∧ p.1 ≤ a ∧ p.2 < w ∧ ν p.1 p.2)  ⊢ ¬(0 ≤ a - p.1 ∧ a - p.1 ≤ a + b ∧ p.2 < w ∧ ν p.1 p.2) -/ grind
      --> c : ¬p.1 ≤ a  ⊢ 0 = 0
      · rfl
    --> p : ℕ × ℕ;  hp : p ∉ rect ν w 0 b  ⊢ (a + p.1, p.2) ∉ rect μ w 0 (a + b)
    · simpa [mem_rect, h2] using hp
  --> ⊢ Set.InjOn (fun n => (fun p => if p.1 ≤ a then n (a - p.1, p.2) else 0, fun p => n (a + p.1, p.2))) ↑(lat (rect μ w 0 (a + b)))
  · intro n _ m _ h
    --> n : ℕ × ℕ → ℝ;  a✝¹ : n ∈ ↑(lat (rect μ w 0 (a + b)));  m : ℕ × ℕ → ℝ
    --> a✝ : m ∈ ↑(lat (rect μ w 0 (a + b)))
    --> h : (fun n => (fun p => if p.1 ≤ a then n (a - p.1, p.2) else 0, fun p => n (a + p.1, p.2))) n = (fun n => (fun p => if p.1 ≤ a then n (a - p.1, p.2) else 0, fun p => n (a + p.1, p.2))) m
    --> ⊢ n = m
    ext ⟨x, y⟩
    --> x y : ℕ  ⊢ n (x, y) = m (x, y)
    by_cases c : x ≤ a
    --> c : x ≤ a
    · simpa [Nat.sub_sub_self c] using congrFun (congrArg Prod.fst h) (a - x, y)
    --> c : ¬x ≤ a
    · simpa [Nat.add_sub_cancel' (not_le.1 c).le] using congrFun (congrArg Prod.snd h) (x - a, y)
  --> ⊢ Set.SurjOn (fun n => (fun p => if p.1 ≤ a then n (a - p.1, p.2) else 0, fun p => n (a + p.1, p.2))) ↑(lat (rect μ w 0 (a + b))) {p | p ∈ ↑(lat (rect ν w 0 a)) ×ˢ ↑(lat (rect ν w 0 b)) ∧ (fun n => col n 0) p.1 = (fun n => col n 0) p.2}
  · rintro ⟨u, v⟩ ⟨⟨hu, hv⟩, e⟩
    --> u v : ℕ × ℕ → ℝ;  e : (fun n => col n 0) (u, v).1 = (fun n => col n 0) (u, v).2
    --> hu : (u, v).1 ∈ ↑(lat (rect ν w 0 a));  hv : (u, v).2 ∈ ↑(lat (rect ν w 0 b))
    --> ⊢ (u, v) ∈ … '' ↑(lat (rect μ w 0 (a + b)))
    refine ⟨fun p => if p.1 ≤ a then u (a - p.1, p.2) else v (p.1 - a, p.2), ⟨fun p => ?_, fun p hp => ?_⟩, ?_⟩
    --> p : ℕ × ℕ  ⊢ ∃ z, (fun p => if p.1 ≤ a then u (a - p.1, p.2) else v (p.1 - a, p.2)) p = ↑z
    · dsimp only; split_ifs; /-> h✝ : p.1 ≤ a  ⊢ ∃ z, u (a - p.1, p.2) = ↑z -/ exacts [hu.1 _, hv.1 _]
    --> p : ℕ × ℕ;  hp : p ∉ rect μ w 0 (a + b)
    --> ⊢ (fun p => if p.1 ≤ a then u (a - p.1, p.2) else v (p.1 - a, p.2)) p = 0
    · dsimp only; split_ifs with c
      --> c : p.1 ≤ a  ⊢ u (a - p.1, p.2) = 0
      · refine hu.2 _ ?_; simp only [mem_rect, g1 _ _ c] at hp ⊢; clear * - hp c; /-> hp : ¬(0 ≤ p.1 ∧ p.1 ≤ a + b ∧ p.2 < w ∧ μ p.1 p.2)  ⊢ ¬(0 ≤ a - p.1 ∧ a - p.1 ≤ a ∧ p.2 < w ∧ μ p.1 p.2) -/ grind
      --> c : ¬p.1 ≤ a  ⊢ v (p.1 - a, p.2) = 0
      · refine hv.2 _ ?_; simp only [mem_rect, g2 _ _ (not_le.1 c).le] at hp ⊢; clear * - hp c; /-> hp : ¬(0 ≤ p.1 ∧ p.1 ≤ a + b ∧ p.2 < w ∧ μ p.1 p.2)  ⊢ ¬(0 ≤ p.1 - a ∧ p.1 - a ≤ b ∧ p.2 < w ∧ μ p.1 p.2) -/ grind
    --> ⊢ (… fun p => if p.1 ≤ a then u (a - p.1, p.2) else v (p.1 - a, p.2)) = (u, v)
    · ext ⟨x, y⟩
      --> x y : ℕ  ⊢ ….1 (x, y) = (u, v).1 (x, y)
      · by_cases c : x ≤ a
        --> c : x ≤ a
        · simp [c, Nat.sub_sub_self c]
        --> c : ¬x ≤ a
        · simpa [c] using (hu.2 (x, y) (by simp [mem_rect, c])).symm
      --> x y : ℕ  ⊢ ….2 (x, y) = (u, v).2 (x, y)
      · by_cases c : x = 0
        --> c : x = 0
        · simpa [c, col] using congrFun e y
        --> c : ¬x = 0
        · simp [c]
  --> n : ℕ × ℕ → ℝ;  x✝ : n ∈ ↑(lat (rect μ w 0 (a + b)))
  --> ⊢ ch C D A A (a + b) (col n) = halfV C D A a (fun p => if p.1 ≤ a then n (a - p.1, p.2) else 0, fun p => n (a + p.1, p.2)).1 + halfV C D A b (fun p => if p.1 ≤ a then n (a - p.1, p.2) else 0, fun p => n (a + p.1, p.2)).2
  · dsimp only [halfV]
    --> ⊢ ch C D A A (a + b) (col n) = ch C D (fun u => -C u / 2) A a (col …) + ch C D (fun u => -C u / 2) A b (col fun p => n (a + p.1, p.2))
    rw [ch_congr (k := a) (m := fun x => col n (a - x)) (fun x hx => by ext; /-> x : ℕ;  hx : x ≤ a  ⊢ col (fun p => if p.1 ≤ a then n (a - p.1, p.2) else 0) x x✝ = col n (a - x) x✝ -/ simp [col, hx]),
      ch_congr (k := b) (m := fun x => col n (a + x)) (fun x _ => by ext; /-> x : ℕ;  x✝¹ : x ≤ b  ⊢ col (fun p => n (a + p.1, p.2)) x x✝ = col n (a + x) x✝ -/ simp [col])]
    --> ⊢ ch C D A A (a + b) (col n) = (ch C D (fun u => -C u / 2) A a fun x => col n (a - x)) + ch C D (fun u => -C u / 2) A b fun x => col n (a + x)
    generalize col n = m
    --> m : ℕ → ℕ → ℝ
    --> ⊢ ch C D A A (a + b) m = (ch C D (fun u => -C u / 2) A a fun x => m (a - x)) + ch C D (fun u => -C u / 2) A b fun x => m (a + x)
    have e1 : ∑ x ∈ range (a + 1), C (m (a - x)) = ∑ x ∈ range (a + 1), C (m x) := sum_range_reflect (fun x => C (m x)) (a + 1)
    have e2 : ∑ x ∈ range a, D (m (a - x) - m (a - (x + 1))) = ∑ x ∈ range a, D (m x - m (x + 1)) := by
      rw [← sum_range_reflect (fun x => D (m x - m (x + 1)))]
      --> ⊢ ∑ x ∈ range a, D (m (a - x) - m (a - (x + 1))) = ∑ j ∈ range a, D (m (a - 1 - j) - m (a - 1 - j + 1))
      refine sum_congr rfl fun x hx => ?_
      --> x : ℕ;  hx : x ∈ range a  ⊢ D (m (a - x) - m (a - (x + 1))) = D (m (a - 1 - x) - m (a - 1 - x + 1))
      rw [mem_range] at hx
      --> hx : x < a
      rw [← hD.neg, neg_sub]; congr 3 <;> omega
    simp only [ch, e1, e2]
    --> ⊢ A (m 0) + ∑ x ∈ range (a + b + 1), C (m x) + ∑ x ∈ range (a + b), D (m x - m (x + 1)) + A (m (a + b)) = -C (m (a - 0)) / 2 + ∑ x ∈ range (a + 1), C (m x) + ∑ x ∈ range a, D (m x - m (x + 1)) + A (m (a - a)) + (-C (m (a + 0)) / 2 + ∑ x ∈ range (b + 1), C (m (a + x)) + ∑ x ∈ range b, D (m (a + x) - m (a + (x + 1))) + A (m (a + b)))
    rw [add_assoc a b 1, sum_range_add _ a (b + 1), sum_range_add _ a b, sum_range_succ _ a]
    --> ⊢ A (m 0) + (∑ x ∈ range a, C (m x) + ∑ x ∈ range (b + 1), C (m (a + x))) + (∑ x ∈ range a, D (m x - m (x + 1)) + ∑ x ∈ range b, D (m (a + x) - m (a + x + 1))) + A (m (a + b)) = -C (m (a - 0)) / 2 + (∑ x ∈ range a, C (m x) + C (m a)) + ∑ x ∈ range a, D (m x - m (x + 1)) + A (m (a - a)) + …
    simp only [add_assoc a, Nat.sub_zero, add_zero, Nat.sub_self]
    --> ⊢ … + (∑ x ∈ range a, D (m x - m (x + 1)) + …) + A (m (a + b)) = -C (m a) / 2 + (∑ x ∈ range a, C (m x) + C (m a)) + ∑ x ∈ range a, D (m x - m (x + 1)) + A (m 0) + (-C (m a) / 2 + ∑ x ∈ range (b + 1), C (m (a + x)) + ∑ x ∈ range b, D (m (a + x) - m (a + (x + 1))) + A (m (a + b)))
    ring
  --> n : ℕ × ℕ → ℝ;  x✝ : n ∈ ↑(lat (rect μ w 0 (a + b)));  h : (ℕ × ℕ → ℝ) × (ℕ × ℕ → ℝ) → ℝ
  --> ⊢ ∑ i ∈ rect μ w 0 (a + b), 1 * h (fun p => if p.1 ≤ a then (n + ev i) (a - p.1, p.2) else 0, fun p => (n + ev i) (a + p.1, p.2)) = ∑ j ∈ ((rect ν w 1 a).disjSum (rect ν w 1 b)).disjSum (rect ν w 0 0), 1 * h ((fun p => if p.1 ≤ a then n (a - p.1, p.2) else 0, fun p => n (a + p.1, p.2)) + Sum.elim (Sum.elim (fun i => (ev i, 0)) fun i => (0, ev i)) (fun i => (ev i, ev i)) j)
  · refine (sum_nbij' (Sum.elim (Sum.elim (fun p => (a - p.1, p.2)) fun p => (a + p.1, p.2)) fun p => (a + p.1, p.2))
      (fun p => if p.1 < a then .inl (.inl (a - p.1, p.2)) else if a < p.1 then .inl (.inr (p.1 - a, p.2)) else .inr (p.1 - a, p.2))
      ?_ ?_ ?_ ?_ ?_).symm
    --> ⊢ ∀ a_1 ∈ …, Sum.elim (Sum.elim (fun p => (a - p.1, p.2)) fun p => (a + p.1, p.2)) (fun p => (a + p.1, p.2)) a_1 ∈ rect μ w 0 (a + b)
    · rintro ((⟨x, y⟩ | ⟨x, y⟩) | ⟨x, y⟩) <;> have k1 := h1 x y <;> have k2 := h2 x y <;> simp [mem_rect] <;> clear * - k1 k2 <;> grind
    --> ⊢ ∀ a_1 ∈ rect μ w 0 (a + b), (if a_1.1 < a then Sum.inl (Sum.inl (a - a_1.1, a_1.2)) else if a < a_1.1 then Sum.inl (Sum.inr (a_1.1 - a, a_1.2)) else Sum.inr (a_1.1 - a, a_1.2)) ∈ …
    · rintro ⟨x, y⟩; have k1 := g1 x y; have k2 := g2 x y
      --> x y : ℕ;  k1 : x ≤ a → (ν (a - x) y ↔ μ x y);  k2 : a ≤ x → (ν (x - a) y ↔ μ x y)
      --> ⊢ (x, y) ∈ rect μ w 0 (a + b) → (if (x, y).1 < a then Sum.inl (Sum.inl (a - (x, y).1, (x, y).2)) else if a < (x, y).1 then Sum.inl (Sum.inr ((x, y).1 - a, (x, y).2)) else Sum.inr ((x, y).1 - a, (x, y).2)) ∈ …
      clear * - k1 k2; dsimp only; /-> ⊢ (x, y) ∈ rect μ w 0 (a + b) → (if x < a then Sum.inl (Sum.inl (a - x, y)) else if a < x then Sum.inl (Sum.inr (x - a, y)) else Sum.inr (x - a, y)) ∈ … -/ split_ifs <;> simp [mem_rect] <;> grind
    · clear * -; rintro ((⟨x, y⟩ | ⟨x, y⟩) | ⟨x, y⟩) <;> simp [mem_rect] <;> grind
    --> ⊢ ∀ a_1 ∈ rect μ w 0 (a + b), Sum.elim (Sum.elim (fun p => (a - p.1, p.2)) fun p => (a + p.1, p.2)) (fun p => (a + p.1, p.2)) (if a_1.1 < a then Sum.inl (Sum.inl (a - a_1.1, a_1.2)) else if a < a_1.1 then Sum.inl (Sum.inr (a_1.1 - a, a_1.2)) else Sum.inr (a_1.1 - a, a_1.2)) = a_1
    · clear * -; rintro ⟨x, y⟩ -; dsimp only; /-> x y : ℕ  ⊢ Sum.elim … (fun p => (a + p.1, p.2)) (if x < a then Sum.inl (Sum.inl (a - x, y)) else if a < x then Sum.inl (Sum.inr (x - a, y)) else Sum.inr (x - a, y)) = (x, y) -/ split_ifs <;> simp <;> omega
    --> ⊢ ∀ a_1 ∈ …, 1 * h (… + Sum.elim … (fun i => (ev i, ev i)) a_1) = 1 * h (fun p => if p.1 ≤ a then (n + ev (Sum.elim (Sum.elim (fun p => (a - p.1, p.2)) fun p => (a + p.1, p.2)) (fun p => (a + p.1, p.2)) a_1)) (a - p.1, p.2) else 0, fun p => (n + ev (Sum.elim (Sum.elim (fun p => (a - p.1, p.2)) fun p => (a + p.1, p.2)) (fun p => (a + p.1, p.2)) a_1)) (a + p.1, p.2))
    · clear * -
      rintro ((⟨x, y⟩ | ⟨x, y⟩) | ⟨x, y⟩) hi <;> simp [mem_rect] at hi <;> congr 2 <;> ext ⟨s, t⟩ <;> simp [ev] <;> grind

/-- An upper bound on the energy per column, by reflection in the columns, for a pattern of period two. -/
theorem masked_upper (hC : PQ C) (hD : PQ D) (hA : PQ A) (hμ : ∀ x x' y, x % 2 = x' % 2 → (μ x y ↔ μ x' y)) (m n : ℕ) (hn : 0 < n) {s : ℝ}
    (hs : EM μ w C D A A (2 * (m + n)) - EM μ w C D A A (2 * m) ≤ n * (2 * s)) :
    ∃ p : ℝ, ∀ᶠ k : ℕ in Filter.atTop, EM μ w C D D D (2 * k + 1) ≤ (2 * k + 2) * s + p := by
  have pos : ∀ a n, 0 ≤ halfV C D A a n := fun a n => by
    --> hn : 0 < n✝;  hs : EM μ w C D A A (2 * (m + n✝)) - EM μ w C D A A (2 * m) ≤ ↑n✝ * (2 * s);  a : ℕ
    --> n : ℕ × ℕ → ℝ  ⊢ 0 ≤ halfV C D A a n
    simp only [halfV, ch, sum_range_succ' _ a]
    --> ⊢ 0 ≤ -C (col n 0) / 2 + (∑ k ∈ range a, C (col n (k + 1)) + C (col n 0)) + ∑ x ∈ range a, D (col n x - col n (x + 1)) + A (col n a)
    linarith [hC.2 (col n 0), hA.2 (col n a), sum_nonneg fun x (_ : x ∈ range a) => hC.2 (col n (x + 1)),
      sum_nonneg fun x (_ : x ∈ range a) => hD.2 (col n x - col n (x + 1))]
  have rp : ∀ a, (EM μ w C D A A (2 * a) + EM μ w C D A A (2 * (a + 1 + 1))) / 2 ≤ EM μ w C D A A (2 * (a + 1)) := by
    intro a
    --> a : ℕ
    have g := fun a' b (h : a' % 2 = a % 2) => EM_glue (w := w) (C := C) (A := A) (μ := μ) (ν := fun x y => μ (a + x) y) a' b hD.1
      (fun x y hx => hμ _ _ _ (by omega)) fun x y => hμ _ _ _ (by omega)
    --> g : ∀ (a' b : ℕ), a' % 2 = a % 2 → EM μ w C D A A (a' + b) = gs3 ev (fun n => col n 0) (rect (fun x y => μ (a + x) y) w 0 0) (↑(lat (rect (fun x y => μ (a + x) y) w 0 a'))) (↑(lat (rect (fun x y => μ (a + x) y) w 0 b))) (rect (fun x y => μ (a + x) y) w 1 a') (rect (fun x y => μ (a + x) y) w 1 b) (halfV C D A a') (halfV C D A b)
    rw [show 2 * (a + 1) = a + (a + 1 + 1) by ring, two_mul, two_mul, g a a rfl, g a _ rfl, g (a + 1 + 1) _ (by omega)]
    exact reflect_site _ _ _ _ _ _ _ _ _ (lat _).zero_mem (lat _).zero_mem (pos _) (pos _)
  obtain ⟨j, hj⟩ : ∃ j, EM μ w C D A A (2 * (j + 1)) - EM μ w C D A A (2 * j) ≤ 2 * s := by
    by_contra! h
    --> h : ∀ (j : ℕ), 2 * s < EM μ w C D A A (2 * (j + 1)) - EM μ w C D A A (2 * j)  ⊢ False
    have := sum_lt_sum_of_nonempty (nonempty_range_iff.2 hn.ne') fun j _ => h (m + j)
    --> this : ∑ i ∈ range n, 2 * s < ∑ i ∈ range n, (EM μ w C D A A (2 * (m + i + 1)) - EM μ w C D A A (2 * (m + i)))
    simp only [add_assoc] at this
    --> this : ∑ i ∈ range n, 2 * s < ∑ x ∈ range n, (EM μ w C D A A (2 * (m + (x + 1))) - EM μ w C D A A (2 * (m + x)))
    rw [sum_range_sub fun j => EM μ w C D A A (2 * (m + j))] at this
    --> this : ∑ i ∈ range n, 2 * s < EM μ w C D A A (2 * (m + n)) - EM μ w C D A A (2 * (m + 0))
    simp at this; /-> this : ↑n * (2 * s) < EM μ w C D A A (2 * (m + n)) - EM μ w C D A A (2 * m) -/ linarith
  have tot : ∀ k, j ≤ k → EM μ w C D A A (2 * (k + 1)) - EM μ w C D A A (2 * k) ≤ 2 * s ∧
      EM μ w C D A A (2 * k) ≤ EM μ w C D A A (2 * j) + 2 * (k - j) * s := by
    intro k hk
    --> k : ℕ;  hk : j ≤ k
    induction k, hk using Nat.le_induction with
    --> ⊢ EM μ w C D A A (2 * (j + 1)) - EM μ w C D A A (2 * j) ≤ 2 * s ∧ EM μ w C D A A (2 * j) ≤ EM μ w C D A A (2 * j) + 2 * (↑j - ↑j) * s
    | base => exact ⟨hj, by simp⟩
    --> ih : EM μ w C D A A (2 * (k + 1)) - EM μ w C D A A (2 * k) ≤ 2 * s ∧ EM μ w C D A A (2 * k) ≤ EM μ w C D A A (2 * j) + 2 * (↑k - ↑j) * s
    --> ⊢ EM μ w C D A A (2 * (k + 1 + 1)) - EM μ w C D A A (2 * (k + 1)) ≤ 2 * s ∧ EM μ w C D A A (2 * (k + 1)) ≤ EM μ w C D A A (2 * j) + 2 * (↑(k + 1) - ↑j) * s
    | succ k hk ih => push_cast; /-> ⊢ … ∧ EM μ w C D A A (2 * (k + 1)) ≤ EM μ w C D A A (2 * j) + 2 * (↑k + 1 - ↑j) * s -/ constructor <;> linarith [rp k, ih.1, ih.2]
  refine ⟨EM μ w C D A A (2 * j) + 2 * (1 - j) * s + 3 * w, ?_⟩
  --> ⊢ ∀ᶠ (k : ℕ) in Filter.atTop, EM μ w C D D D (2 * k + 1) ≤ (2 * ↑k + 2) * s + (EM μ w C D A A (2 * j) + 2 * (1 - ↑j) * s + 3 * ↑w)
  filter_upwards [Filter.eventually_ge_atTop j] with k hk
  --> k : ℕ;  hk : j ≤ k
  have sub : rect μ w 2 (2 * k + 1 + 2) ⊆ rect μ w 0 (2 * (k + 2)) := by intro p; simp only [mem_rect]; clear * -; /-> p : ℕ × ℕ  ⊢ 2 ≤ p.1 ∧ p.1 ≤ 2 * k + 1 + 2 ∧ p.2 < w ∧ μ p.1 p.2 → 0 ≤ p.1 ∧ p.1 ≤ 2 * (k + 2) ∧ p.2 < w ∧ μ p.1 p.2 -/ grind
  have p := pin sub (ch_pq hC hD hA hA (2 * (k + 2))).1 (ch_pq hC hD hA hA _).2
  --> p : (G (fun x => 1) (rect μ w 2 (2 * k + 1 + 2)) fun n => ch C D A A (2 * (k + 2)) (col n)) ≤ (G (fun x => 1) (rect μ w 0 (2 * (k + 2))) fun n => ch C D A A (2 * (k + 2)) (col n)) + (↑(#(rect μ w 0 (2 * (k + 2)))) - ↑(#(rect μ w 2 (2 * k + 1 + 2))))
  rw [EM_shift (μ := μ) (B' := D) (fun x y => hμ _ _ _ (by omega)) fun z hz => by
    --> z : ℕ → ℕ → ℝ;  hz : ∀ (x : ℕ), x < 2 ∨ 2 * k + 1 + 2 < x → z x = 0
    --> ⊢ ch C D A A (2 * (k + 2)) z = ch C D D D (2 * k + 1) fun x => z (x + 2)
    rw [show 2 * (k + 2) = 2 * k + 2 + 2 by ring, ch_shiftn hC.1 hD.1 hA.1 two_pos fun x hx => hz x (.inl hx)]
    --> ⊢ (ch C D D A (2 * k + 2) fun x => z (x + 2)) = ch C D D D (2 * k + 1) fun x => z (x + 2)
    exact ch_cut hC.1 hD.1 hA.1 (by omega) fun x hx => hz _ (by omega)] at p
  --> p : EM μ w C D D D (2 * k + 1) ≤ …
  have c := card_le_card (s := rect μ w 0 (2 * (k + 2)) \ rect μ w 2 (2 * k + 1 + 2)) (t := {0, 1, 2 * k + 4} ×ˢ range w) (by
    --> ⊢ rect μ w 0 (2 * (k + 2)) \ rect μ w 2 (2 * k + 1 + 2) ⊆ {0, 1, 2 * k + 4} ×ˢ range w
    intro p; simp only [mem_sdiff, mem_rect, mem_product, mem_insert, mem_singleton, mem_range]; clear * -; /-> p : ℕ × ℕ  ⊢ (0 ≤ p.1 ∧ p.1 ≤ 2 * (k + 2) ∧ p.2 < w ∧ μ p.1 p.2) ∧ ¬(2 ≤ p.1 ∧ p.1 ≤ 2 * k + 1 + 2 ∧ p.2 < w ∧ μ p.1 p.2) → (p.1 = 0 ∨ p.1 = 1 ∨ p.1 = 2 * k + 4) ∧ p.2 < w -/ grind)
  --> c : #(rect μ w 0 (2 * (k + 2)) \ rect μ w 2 (2 * k + 1 + 2)) ≤ #({0, 1, 2 * k + 4} ×ˢ range w)
  rw [card_sdiff_of_subset sub, card_product, card_range, Nat.sub_le_iff_le_add] at c
  --> c : #(rect μ w 0 (2 * (k + 2))) ≤ #{0, 1, 2 * k + 4} * w + #(rect μ w 2 (2 * k + 1 + 2))
  have c : ((rect μ w 0 (2 * (k + 2))).card : ℝ) ≤ 3 * w + (rect μ w 2 (2 * k + 1 + 2)).card := by
    exact_mod_cast c.trans (Nat.add_le_add_right (Nat.mul_le_mul_right _ card_le_three) _)
  change _ ≤ EM μ w C D A A _ + _ at p
  --> p : EM μ w C D D D (2 * k + 1) ≤ EM μ w C D A A (2 * (k + 2)) + …
  have := (tot (k + 2) (by omega)).2
  --> this : EM μ w C D A A (2 * (k + 2)) ≤ EM μ w C D A A (2 * j) + 2 * (↑(k + 2) - ↑j) * s
  push_cast at this
  --> this : EM μ w C D A A (2 * (k + 2)) ≤ EM μ w C D A A (2 * j) + 2 * (↑k + 2 - ↑j) * s
  linarith

/-- The first row keeps only its odd plaquettes if `t = 1`. -/
def comb (t x y : ℕ) : Prop := t ≠ 1 ∨ y ≠ 0 ∨ x % 2 = 1
def stripM (t : ℕ) (γ a0 c0 a1 c1 : ℝ) (m k : ℕ) : ℝ :=
  EM (comb t) (m + 1) (line γ a0 a1 m) (sqs γ c0 c1 m) (sqs γ c0 c1 m) (sqs γ c0 c1 m) k

lemma transposeM (t : ℕ) (γ a0 c0 a1 c1 : ℝ) (m k : ℕ) :
    EM (fun x y => comb t y x) (k + 1) (line γ 1 1 k) (sqs γ 0 0 k) (edge γ a0 c0 k) (edge γ a1 c1 k) m = stripM t γ a0 c0 a1 c1 m k := by
  have mem : ∀ x y, (y, x) ∈ rect (fun x y => comb t y x) (k + 1) 0 m ↔ (x, y) ∈ rect (comb t) (m + 1) 0 k := by
    simp only [mem_rect]; /-> ⊢ ∀ (x y : ℕ), 0 ≤ y ∧ y ≤ m ∧ x < k + 1 ∧ comb t x y ↔ 0 ≤ x ∧ x ≤ k ∧ y < m + 1 ∧ comb t x y -/ grind
  refine G_map Prod.swap ⟨fun p => (mem _ _).2, Prod.swap_injective.injOn, fun p hp => ⟨p.swap, (mem _ _).1 hp, rfl⟩⟩ (fun _ _ => rfl) fun n hn => ?_
  --> n : ℕ × ℕ → ℝ;  hn : n ∈ lat (rect (fun x y => comb t y x) (k + 1) 0 m)
  --> ⊢ ch (line γ 1 1 k) (sqs γ 0 0 k) (edge γ a0 c0 k) (edge γ a1 c1 k) m (col n) = ch (line γ a0 a1 m) (sqs γ c0 c1 m) (sqs γ c0 c1 m) (sqs γ c0 c1 m) k (col (pull (rect (comb t) (m + 1) 0 k) Prod.swap n))
  have : pull (rect (comb t) (m + 1) 0 k) Prod.swap n = fun p => n (p.2, p.1) := by
    ext ⟨x, y⟩; simp only [pull]; split_ifs with c
    --> x y : ℕ;  c : (x, y) ∈ rect (comb t) (m + 1) 0 k  ⊢ n (x, y).swap = n (y, x)
    exacts [rfl, (hn.2 _ (mt (mem x y).1 c)).symm]
  rw [this]
  --> ⊢ … = ch (line γ a0 a1 m) (sqs γ c0 c1 m) (sqs γ c0 c1 m) (sqs γ c0 c1 m) k (col fun p => n (p.2, p.1))
  simp only [ch, edge, line, sqs, col, Pi.sub_apply, ← mul_sum, sum_add_distrib, zero_mul, zero_add, add_zero, one_mul]
  rw [sum_comm (s := range (m + 1)), sum_comm (s := range m)]
  ring

theorem square_ge {γ : ℝ} (hγ : 0 ≤ γ) {c s t p q : ℝ} (h0 : 0 ≤ c) (h1 : 4 * c * (1 + c) ≤ 1) (e m : ℕ)
    (ha : ∀ᶠ k : ℕ in Filter.atTop, (2 * k + 2) * s + p ≤ stripM e γ 1 0 0 c (m + 1) (2 * k + 1))
    (hb : ∀ᶠ k : ℕ in Filter.atTop, stripM e γ 1 0 0 c m (2 * k + 1) ≤ (2 * k + 2) * t + q) :
    ∃ x y : ℝ, ∀ᶠ k : ℕ in Filter.atTop, (2 * k + 2) ^ 2 * (s - t) + (2 * k + 2) * x + y ≤ strip γ 1 0 1 0 (2 * k + 1) (2 * k + 1) := by
  refine ⟨p - q - (m + 1) * (s - t + 1) - 1, -(m + 1) * (p - q), ?_⟩
  --> ⊢ ∀ᶠ (k : ℕ) in Filter.atTop, (2 * ↑k + 2) ^ 2 * (s - t) + (2 * ↑k + 2) * (p - q - (↑m + 1) * (s - t + 1) - 1) + -(↑m + 1) * (p - q) ≤ …
  filter_upwards [ha, hb, Filter.eventually_ge_atTop m] with k ha hb hk
  --> k : ℕ;  ha : (2 * ↑k + 2) * s + p ≤ stripM e γ 1 0 0 c (m + 1) (2 * k + 1)
  --> hb : stripM e γ 1 0 0 c m (2 * k + 1) ≤ (2 * ↑k + 2) * t + q;  hk : m ≤ k
  simp only [← transpose, ← transposeM, edge_one] at ha hb ⊢
  --> ha : (2 * ↑k + 2) * s + p ≤ EM (fun x y => comb e y x) (2 * k + 1 + 1) (line γ 1 1 (2 * k + 1)) (sqs γ 0 0 (2 * k + 1)) (sqs γ 0 0 (2 * k + 1)) (edge γ 0 c (2 * k + 1)) (m + 1)
  --> hb : EM (fun x y => comb e y x) (2 * k + 1 + 1) (line γ 1 1 (2 * k + 1)) (sqs γ 0 0 (2 * k + 1)) (sqs γ 0 0 (2 * k + 1)) (edge γ 0 c (2 * k + 1)) m ≤ (2 * ↑k + 2) * t + q
  --> ⊢ … ≤ EC (2 * k + 1 + 1) (line γ 1 1 (2 * k + 1)) (sqs γ 0 0 (2 * k + 1)) (sqs γ 0 0 (2 * k + 1)) (sqs γ 0 0 (2 * k + 1)) (2 * k + 1)
  have hC := line_pq hγ zero_le_one zero_le_one (2 * k + 1)
  --> hC : PQ (line γ 1 1 (2 * k + 1))
  have hD := sqs_pq hγ le_rfl le_rfl (2 * k + 1)
  --> hD : PQ (sqs γ 0 0 (2 * k + 1))
  have a := masked_lower (μ := fun x y => comb e y x) (w := 2 * k + 1 + 1) hC hD (edge_pq hγ le_rfl h0 _) (edge_riccati hγ h0 h1 _) m 1 one_pos
    (by simp [comb]) (fun x y h _ => .inr (.inl (by omega))) (s := (2 * k + 2) * s + p - ((2 * k + 2) * t + q))
    (by rw [Nat.cast_one, one_mul]; exact sub_le_sub ha hb) (2 * k + 1) (by omega)
  --> a : (↑(2 * k + 1) - ↑m) * ((2 * ↑k + 2) * s + p - ((2 * ↑k + 2) * t + q)) - (↑m + ↑1) * ↑(2 * k + 1 + 1) - (↑1 - 1) * |(2 * ↑k + 2) * s + p - ((2 * ↑k + 2) * t + q)| ≤ EM (fun x y => comb e y x) (2 * k + 1 + 1) (line γ 1 1 (2 * k + 1)) (sqs γ 0 0 (2 * k + 1)) (sqs γ 0 0 (2 * k + 1)) (sqs γ 0 0 (2 * k + 1)) (2 * k + 1)
  have sub : rect (fun x y => comb e y x) (2 * k + 1 + 1) 0 (2 * k + 1) ⊆ range (2 * k + 1 + 1) ×ˢ range (2 * k + 1 + 1) := by
    intro p; simp only [mem_rect, mem_product, mem_range]; omega
  have b := pin sub (ch_pq hC hD hD hD (2 * k + 1)).1 (ch_pq hC hD hD hD _).2
  have d := card_le_card (s := range (2 * k + 1 + 1) ×ˢ range (2 * k + 1 + 1) \ rect (fun x y => comb e y x) (2 * k + 1 + 1) 0 (2 * k + 1))
    (t := {0} ×ˢ range (2 * k + 1 + 1)) (by
    --> ⊢ range (2 * k + 1 + 1) ×ˢ range (2 * k + 1 + 1) \ rect (fun x y => comb e y x) (2 * k + 1 + 1) 0 (2 * k + 1) ⊆ {0} ×ˢ range (2 * k + 1 + 1)
    intro p; simp only [mem_sdiff, mem_rect, mem_product, mem_singleton, mem_range, comb]; omega)
  --> d : #(range (2 * k + 1 + 1) ×ˢ range (2 * k + 1 + 1) \ rect (fun x y => comb e y x) (2 * k + 1 + 1) 0 (2 * k + 1)) ≤ #({0} ×ˢ range (2 * k + 1 + 1))
  rw [card_sdiff_of_subset sub, card_product {0}, card_range, card_singleton, Nat.sub_le_iff_le_add, ← Nat.cast_le (α := ℝ)] at d
  --> d : ↑(#(range (2 * k + 1 + 1) ×ˢ range (2 * k + 1 + 1))) ≤ ↑(1 * (2 * k + 1 + 1) + #(rect (fun x y => comb e y x) (2 * k + 1 + 1) 0 (2 * k + 1)))
  change EM _ _ _ _ _ _ _ ≤ EC _ _ _ _ _ _ + _ at b
  --> b : EM (fun x y => comb e y x) (2 * k + 1 + 1) (line γ 1 1 (2 * k + 1)) (sqs γ 0 0 (2 * k + 1)) (sqs γ 0 0 (2 * k + 1)) (sqs γ 0 0 (2 * k + 1)) (2 * k + 1) ≤ EC (2 * k + 1 + 1) (line γ 1 1 (2 * k + 1)) (sqs γ 0 0 (2 * k + 1)) (sqs γ 0 0 (2 * k + 1)) (sqs γ 0 0 (2 * k + 1)) (2 * k + 1) + (↑(#(range (2 * k + 1 + 1) ×ˢ range (2 * k + 1 + 1))) - ↑(#(rect (fun x y => comb e y x) (2 * k + 1 + 1) 0 (2 * k + 1))))
  push_cast at a d
  --> a : (2 * ↑k + 1 - ↑m) * … - (↑m + 1) * (2 * ↑k + 1 + 1) - (1 - 1) * … ≤ …
  --> d : … ≤ 1 * (2 * ↑k + 1 + 1) + ↑(#…)
  linarith

end U1
end

/-! ## Clusters given by a matrix, and Barta's inequality -/
noncomputable section
namespace U1
open Finset

def mf (N : ℕ) (Q : ℕ → ℕ → ℝ) : Form := fun z => ∑ i ∈ range N, ∑ j ∈ range N, z i * Q i j * z j
def Gn (N : ℕ) (J : ℕ → ℝ) (Q : ℕ → ℕ → ℝ) : ℝ := G J (range N) (mf N Q)

section
variable {N K : ℕ} {J J' : ℕ → ℝ} {Q Q' : ℕ → ℕ → ℝ}

lemma mf_quad (N : ℕ) (Q : ℕ → ℕ → ℝ) : Quad (mf N Q) :=
  Quad_sum _ fun i => Quad_sum _ fun j => by convert (quad_mul i j).mul (Q i j) using 2; /-> x✝ : ℕ → ℝ  ⊢ x✝ i * Q i j * x✝ j = Q i j * (x✝ i * x✝ j) -/ ring
lemma mf_congr {y z : ℕ → ℝ} (h : ∀ i < N, y i = z i) : mf N Q y = mf N Q z :=
  sum_congr rfl fun i hi => sum_congr rfl fun j hj => by rw [h i (mem_range.1 hi), h j (mem_range.1 hj)]
lemma mf_sub (z : ℕ → ℝ) : mf N (fun i j => Q i j - Q' i j) z = mf N Q z - mf N Q' z := by
  simp only [mf, mul_sub, sub_mul, sum_sub_distrib]
lemma mf_diag (a z : ℕ → ℝ) : mf N (fun i j => if i = j then a i else 0) z = ∑ i ∈ range N, a i * z i ^ 2 :=
  sum_congr rfl fun i hi => by simp [mem_range.1 hi]; /-> ⊢ z i * a i * z i = a i * z i ^ 2 -/ ring

lemma mf_pol {F : Form} (q : Quad F) (h : ∀ y z, (∀ i < N, y i = z i) → F y = F z) (z : ℕ → ℝ) :
    mf N (fun i j => pol F (ev i) (ev j)) z = F z := by
  rw [mf, ← q.expand]
  --> ⊢ F (∑ i ∈ range N, z i • ev i) = F z
  exact h _ _ fun i hi => by simp [ev, hi]

lemma Gn_rest (h : ∀ i < N, J' i = J (i + 1) ∧ ∀ j < N, Q' i j = Q (i + 1) (j + 1)) :
    G J (Ico 1 (N + 1)) (mf (N + 1) Q) = Gn N J' Q' := by
  refine G_map (· + 1) ⟨by intro i; simp, by intro i _ j _; simp, fun i hi => ⟨i - 1, ?_⟩⟩
    (fun i hi => (h i (mem_range.1 hi)).1.symm) fun n hn => ?_
  --> i : ℕ;  hi : i ∈ ↑(Ico 1 (N + 1))  ⊢ i - 1 ∈ ↑(range N) ∧ (fun x => x + 1) (i - 1) = i
  · simp at hi ⊢; /-> hi : 1 ≤ i ∧ i ≤ N  ⊢ i - 1 < N ∧ i - 1 + 1 = i -/ omega
  --> n : ℕ → ℝ;  hn : n ∈ lat (Ico 1 (N + 1))
  --> ⊢ mf (N + 1) Q n = mf N Q' (pull (range N) (fun x => x + 1) n)
  · simp only [mf, sum_range_succ' _ N, hn.2 0 (by simp), zero_mul, mul_zero, add_zero, sum_const_zero]
    --> ⊢ ∑ k ∈ range N, ∑ k_1 ∈ range N, n (k + 1) * Q (k + 1) (k_1 + 1) * n (k_1 + 1) = ∑ i ∈ range N, ∑ j ∈ range N, pull (range N) (fun x => x + 1) n i * Q' i j * pull (range N) (fun x => x + 1) n j
    exact sum_congr rfl fun i hi => sum_congr rfl fun j hj => by
      --> i : ℕ;  hi : i ∈ range N;  j : ℕ;  hj : j ∈ range N  ⊢ n (i + 1) * Q (i + 1) (j + 1) * n (j + 1) = …
      rw [(h i (mem_range.1 hi)).2 j (mem_range.1 hj)]; /-> ⊢ … = pull (range N) (fun x => x + 1) n i * Q (i + 1) (j + 1) * pull (range N) (fun x => x + 1) n j -/ simp only [pull, if_pos hi, if_pos hj]

lemma mf_spread (w : ℕ → ℕ) (hw : ∀ x < K, w x < N) (z : ℕ → ℝ) : (mf K Q' fun i => z (w i)) =
    mf N (fun i j => ∑ x ∈ range K, if w x = i then ∑ y ∈ range K, if w y = j then Q' x y else 0 else 0) z := by
  have e : ∀ f : ℕ → ℕ → ℝ, ∑ x ∈ range K, f x (w x) = ∑ i ∈ range N, ∑ x ∈ range K, if w x = i then f x i else 0 := by
    intro f; rw [sum_comm]; /-> f : ℕ → ℕ → ℝ  ⊢ ∑ x ∈ range K, f x (w x) = ∑ y ∈ range K, ∑ x ∈ range N, if w y = x then f y x else 0 -/ exact sum_congr rfl fun x hx => by rw [sum_ite_eq, if_pos (mem_range.2 (hw x (mem_range.1 hx)))]
  rw [mf, e fun x i => ∑ y ∈ range K, z i * Q' x y * z (w y)]
  --> ⊢ (∑ i ∈ range N, ∑ x ∈ range K, if w x = i then ∑ y ∈ range K, z i * Q' x y * z (w y) else 0) = …
  refine sum_congr rfl fun i _ => ?_
  --> i : ℕ;  x✝ : i ∈ range N  ⊢ (∑ x ∈ range K, …) = ∑ j ∈ range N, z i * … i j * z j
  simp only [mul_sum, sum_mul]
  --> ⊢ … = ∑ x ∈ range N, ∑ i_1 ∈ range K, (z i * if w i_1 = i then ∑ y ∈ range K, if w y = x then Q' i_1 y else 0 else 0) * z x
  rw [sum_comm]
  --> ⊢ … = ∑ y ∈ range K, ∑ x ∈ range N, (z i * if w y = i then ∑ y_1 ∈ range K, if w y_1 = x then Q' y y_1 else 0 else 0) * z x
  refine sum_congr rfl fun x _ => ?_
  --> x : ℕ;  x✝ : x ∈ range K
  --> ⊢ (if w x = i then … else 0) = ∑ x_1 ∈ range N, (z i * if w x = i then ∑ y ∈ range K, if w y = x_1 then Q' x y else 0 else 0) * z x_1
  split_ifs
  --> h✝ : w x = i  ⊢ … = ∑ x_1 ∈ range N, (z i * …) * z x_1
  · rw [e fun y j => z i * Q' x y * z j]; /-> ⊢ (∑ i_1 ∈ range N, ∑ x_1 ∈ range K, if w x_1 = i_1 then z i * Q' x x_1 * z i_1 else 0) = … -/ simp [mul_sum, sum_mul]
  --> h✝ : ¬w x = i  ⊢ 0 = ∑ x ∈ range N, z i * 0 * z x
  · simp

theorem Gn_reorder (w : ℕ → ℕ) (hw : ∀ x < N, w x < N ∧ J (w x) = J' x ∧ ∀ y < x, w y ≠ w x) (hp : ∀ z, 0 ≤ mf N Q' z)
    (hle : ∀ z, 0 ≤ mf N (fun i j => Q i j - ∑ x ∈ range N, if w x = i then ∑ y ∈ range N, if w y = j then Q' x y else 0 else 0) z) :
    Gn N J' Q' ≤ Gn N J Q := by
  have inj : Set.InjOn w (range N) := fun x hx y hy h => by
    --> x : ℕ;  hx : x ∈ ↑(range N);  y : ℕ;  hy : y ∈ ↑(range N);  h : w x = w y  ⊢ x = y
    have := (hw x (mem_range.1 hx)).2.2 y; have := (hw y (mem_range.1 hy)).2.2 x; /-> this✝ : y < x → w y ≠ w x;  this : x < y → w x ≠ w y -/ omega
  have bij := ((range N).finite_toSet.injOn_iff_bijOn_of_mapsTo fun x hx => mem_range.2 (hw x (mem_range.1 hx)).1).1 inj
  --> bij : Set.BijOn w ↑(range N) ↑(range N)
  rw [Gn, ← G_map (J' := J) (U := fun z => mf N Q' fun i => z (w i)) w bij (fun i hi => (hw i (mem_range.1 hi)).2.1)
    fun n _ => mf_congr fun i hi => (if_pos (mem_range.2 hi)).symm]
  --> ⊢ (G J (range N) fun z => mf N Q' fun i => z (w i)) ≤ Gn N J Q
  refine gs_mono (lat _).zero_mem (fun _ => hp _) subset_rfl fun z => ?_
  --> z : ℕ → ℝ  ⊢ (mf N Q' fun i => z (w i)) ≤ mf N Q z
  have := hle z
  --> this : 0 ≤ mf N (fun i j => Q i j - ∑ x ∈ range N, if w x = i then ∑ y ∈ range N, if w y = j then Q' x y else 0 else 0) z
  rwa [mf_sub, sub_nonneg, ← mf_spread w fun x hx => (hw x hx).1] at this

theorem Gn_peel (w : ℕ → ℕ) (h0 : w 0 = 0) (hw : ∀ x < K + 1, w x < N + 1 ∧ J (w x) = J' x ∧ ∀ y < x, w y ≠ w x)
    (hJ : ∀ i < N + 1, 0 ≤ J i) (hp : ∀ z, 0 ≤ mf (K + 1) Q' z)
    (hle : ∀ z, 0 ≤ mf (N + 1) (fun i j => Q i j - ∑ x ∈ range (K + 1),
      if w x = i then ∑ y ∈ range (K + 1), if w y = j then Q' x y else 0 else 0) z) :
    Gn (K + 1) J' Q' + G J (Ico 1 (N + 1)) (mf (N + 1) Q) ≤ Gn (N + 1) J Q + G J' (Ico 1 (K + 1)) (mf (K + 1) Q') := by
  have inj : ∀ x < K + 1, ∀ y < K + 1, w x = w y → x = y := fun x hx y hy h => by
    --> x : ℕ;  hx : x < K + 1;  y : ℕ;  hy : y < K + 1;  h : w x = w y  ⊢ x = y
    have := (hw x hx).2.2 y; have := (hw y hy).2.2 x; omega
  have tr : ∀ R ⊆ range (K + 1), G J (R.image w) (fun z => mf (K + 1) Q' fun i => z (w i)) = G J' R (mf (K + 1) Q') := by
    intro R hR
    --> R : Finset ℕ;  hR : R ⊆ range (K + 1)
    have lt : ∀ i ∈ R, i < K + 1 := fun i hi => mem_range.1 (hR hi)
    refine G_map w (by rw [coe_image]; /-> ⊢ Set.BijOn w (↑R) (w '' ↑R) -/ exact Set.InjOn.bijOn_image fun x hx y hy => inj x (lt x hx) y (lt y hy))
      (fun i hi => (hw i (lt i hi)).2.1) fun n hn => mf_congr fun i hi => ?_
    --> n : ℕ → ℝ;  hn : n ∈ lat (image w R);  i : ℕ;  hi : i < K + 1  ⊢ n (w i) = pull R w n i
    unfold pull; split_ifs with h
    --> h : i ∈ R  ⊢ n (w i) = n (w i)
    · rfl
    --> h : i ∉ R  ⊢ n (w i) = 0
    · refine hn.2 _ fun hm => ?_
      --> hm : w i ∈ image w R  ⊢ False
      obtain ⟨j, a, b⟩ := mem_image.1 hm
      --> j : ℕ;  a : j ∈ R;  b : w j = w i
      exact h (inj j (lt j a) i hi b ▸ a)
  have := peel (J := J) (T := range (N + 1)) (S := Ico 1 (N + 1)) (A := (range (K + 1)).image w)
    (Q' := fun z => mf (K + 1) Q' fun i => z (w i)) (by intro i; /-> i : ℕ  ⊢ i ∈ Ico 1 (N + 1) → i ∈ range (N + 1) -/ simp)
    (image_subset_iff.2 fun x hx => mem_range.2 (hw x (mem_range.1 hx)).1)
    (fun i hi => mem_image.2 ⟨0, by simp, by simp at hi; omega⟩) (fun i hi => hJ i (mem_range.1 hi)) (mf_quad (N + 1) Q)
    ((mf_quad _ Q').comp (LinearMap.funLeft ℝ ℝ w)) (fun _ => hp _) (fun z => ?_)
    fun n _ => mf_congr fun i hi => (if_pos (mem_image_of_mem w (mem_range.2 hi))).symm
  --> this : (G J (image w (range (K + 1))) fun z => mf (K + 1) Q' fun i => z (w i)) + G J (Ico 1 (N + 1)) (mf (N + 1) Q) ≤ G J (range (N + 1)) (mf (N + 1) Q) + G J (image w (range (K + 1)) ∩ Ico 1 (N + 1)) fun z => mf (K + 1) Q' fun i => z (w i)
  · rwa [show (range (K + 1)).image w ∩ Ico 1 (N + 1) = (Ico 1 (K + 1)).image w from ?_, tr _ subset_rfl,
      tr _ (by intro i; simp)] at this
    --> ⊢ image w (range (K + 1)) ∩ Ico 1 (N + 1) = image w (Ico 1 (K + 1))
    ext i; simp only [mem_inter, mem_image, mem_range, mem_Ico]
    --> i : ℕ  ⊢ (∃ a < K + 1, w a = i) ∧ 1 ≤ i ∧ i < N + 1 ↔ ∃ a, (1 ≤ a ∧ a < K + 1) ∧ w a = i
    constructor
    --> ⊢ (∃ a < K + 1, w a = i) ∧ 1 ≤ i ∧ i < N + 1 → ∃ a, (1 ≤ a ∧ a < K + 1) ∧ w a = i
    · rintro ⟨⟨x, a, rfl⟩, b⟩; /-> x : ℕ;  a : x < K + 1;  b : 1 ≤ w x ∧ w x < N + 1  ⊢ ∃ a, (1 ≤ a ∧ a < K + 1) ∧ w a = w x -/ exact ⟨x, ⟨Nat.pos_of_ne_zero (by rintro rfl; omega), a⟩, rfl⟩
    --> ⊢ (∃ a, (1 ≤ a ∧ a < K + 1) ∧ w a = i) → (∃ a < K + 1, w a = i) ∧ 1 ≤ i ∧ i < N + 1
    · rintro ⟨x, a, rfl⟩; have := inj x a.2 0; /-> x : ℕ;  a : 1 ≤ x ∧ x < K + 1;  this : 0 < K + 1 → w x = w 0 → x = 0  ⊢ (∃ a < K + 1, w a = w x) ∧ 1 ≤ w x ∧ w x < N + 1 -/ exact ⟨⟨x, a.2, rfl⟩, by omega, (hw x a.2).1⟩
  --> z : ℕ → ℝ  ⊢ (mf (K + 1) Q' fun i => z (w i)) ≤ mf (N + 1) Q z
  · have := hle z
    --> this : 0 ≤ mf (N + 1) (fun i j => Q i j - ∑ x ∈ range (K + 1), if w x = i then ∑ y ∈ range (K + 1), if w y = j then Q' x y else 0 else 0) z
    rw [mf_sub, sub_nonneg] at this
    --> this : mf (N + 1) (fun i j => …) z ≤ mf (N + 1) Q z
    refine le_trans (le_of_eq ?_) this
    --> ⊢ (mf (K + 1) Q' fun i => z (w i)) = mf (N + 1) (fun i j => ∑ x ∈ range (K + 1), if w x = i then ∑ y ∈ range (K + 1), if w y = j then Q' x y else 0 else 0) z
    exact mf_spread w (fun x hx => (hw x hx).1) z

/-- Barta's inequality. For a trial function `φ`, `t x y` is `φ y / φ x`. -/
theorem barta {X ι : Type} [AddCommGroup X] {J : ι → ℝ} {g : ι → X} {Λ : Set X} {S : Finset ι} {V : X → ℝ} {E : ℝ}
    (t : X → X → ℝ) (h1 : ∀ x y, 0 < t x y) (h2 : ∀ x y, t x y * t y x = 1) (hJ : ∀ i ∈ S, 0 ≤ J i)
    (h : ∀ x ∈ Λ, E ≤ V x - ∑ i ∈ S, J i / 2 * (t x (x + g i) + t x (x - g i))) : LB J g Λ S V E := by
  intro ψ fs hs
  --> ψ : X → ℝ;  fs : FS ψ;  hs : ∀ x ∉ Λ, ψ x = 0  ⊢ E * nrm ψ ≤ en J g S V ψ
  have a : ∑ i ∈ S, J i * hop (g i) ψ ≤ ∑ i ∈ S, pot (fun x => J i / 2 * (t x (x + g i) + t x (x - g i))) ψ := by
    refine sum_le_sum fun i hi => ?_
    --> i : ι;  hi : i ∈ S  ⊢ J i * hop (g i) ψ ≤ pot (fun x => J i / 2 * (t x (x + g i) + t x (x - g i))) ψ
    have := hop_le_pot fs (g i) (fun x => t x (x + g i)) (fun x => t x (x - g i)) (fun _ => h1 _ _) (by simp [h2]) 1 (by simp)
    --> this : 2 * 1 * hop (g i) ψ ≤ pot (fun x => t x (x + g i)) ψ + pot (fun x => t x (x - g i)) ψ
    rw [pot_mul, pot_add fs]; /-> ⊢ J i * hop (g i) ψ ≤ J i / 2 * (pot (fun x => t x (x + g i)) ψ + pot (fun x => t x (x - g i)) ψ) -/ nlinarith [hJ i hi]
  obtain ⟨K, hK⟩ := fs
  --> K : Finset X;  hK : ∀ x ∉ K, ψ x = 0
  refine le_trans ?_ (sub_le_sub_left a _)
  --> ⊢ E * nrm ψ ≤ pot V ψ - ∑ i ∈ S, pot (fun x => J i / 2 * (t x (x + g i) + t x (x - g i))) ψ
  simp only [nrm_eq hK, pot_eq hK]
  --> ⊢ E * ∑ x ∈ K, ψ x ^ 2 ≤ ∑ x ∈ K, V x * ψ x ^ 2 - ∑ x ∈ S, ∑ x_1 ∈ K, J x / 2 * (t x_1 (x_1 + g x) + t x_1 (x_1 - g x)) * ψ x_1 ^ 2
  rw [sum_comm, ← sum_sub_distrib, mul_sum]
  --> ⊢ ∑ i ∈ K, E * ψ i ^ 2 ≤ ∑ x ∈ K, (V x * ψ x ^ 2 - ∑ x_1 ∈ S, J x_1 / 2 * (t x (x + g x_1) + t x (x - g x_1)) * ψ x ^ 2)
  refine sum_le_sum fun x _ => ?_
  --> x : X;  x✝ : x ∈ K
  --> ⊢ E * ψ x ^ 2 ≤ V x * ψ x ^ 2 - ∑ x_1 ∈ S, J x_1 / 2 * (t x (x + g x_1) + t x (x - g x_1)) * ψ x ^ 2
  by_cases hx : x ∈ Λ
  --> hx : x ∈ Λ
  · rw [← sum_mul, ← sub_mul]; gcongr; /-> ⊢ E ≤ V x - ∑ i ∈ S, J i / 2 * (t x (x + g i) + t x (x - g i)) -/ exact h x hx
  --> hx : x ∉ Λ
  · simp [hs x hx]

lemma digits_spec (B : ℕ) (N : ℕ) (d : ℕ → ℕ) (h : ∀ i < N, d i < B) :
    ∑ i ∈ range N, d i * B ^ i < B ^ N ∧ ∀ j < N, (∑ i ∈ range N, d i * B ^ i) / B ^ j % B = d j := by
  induction N generalizing d with
  --> h : ∀ i < 0, d i < B
  --> ⊢ ∑ i ∈ range 0, d i * B ^ i < B ^ 0 ∧ ∀ j < 0, (∑ i ∈ range 0, d i * B ^ i) / B ^ j % B = d j
  | zero => simp
  | succ N ih =>
    --> ih : ∀ (d : ℕ → ℕ), (∀ i < N, d i < B) → ∑ i ∈ range N, d i * B ^ i < B ^ N ∧ ∀ j < N, (∑ i ∈ range N, d i * B ^ i) / B ^ j % B = d j
    --> h : ∀ i < N + 1, d i < B
    --> ⊢ ∑ i ∈ range (N + 1), d i * B ^ i < B ^ (N + 1) ∧ ∀ j < N + 1, (∑ i ∈ range (N + 1), d i * B ^ i) / B ^ j % B = d j
    obtain ⟨a, b⟩ := ih (fun i => d (i + 1)) fun i hi => h _ (by omega)
    --> a : ∑ i ∈ range N, d (i + 1) * B ^ i < B ^ N
    --> b : ∀ j < N, (∑ i ∈ range N, d (i + 1) * B ^ i) / B ^ j % B = d (j + 1)
    have e : ∑ i ∈ range (N + 1), d i * B ^ i = d 0 + (∑ i ∈ range N, d (i + 1) * B ^ i) * B := by
      rw [sum_range_succ', sum_mul, add_comm]; /-> ⊢ d 0 * B ^ 0 + ∑ k ∈ range N, d (k + 1) * B ^ (k + 1) = d 0 + ∑ i ∈ range N, d (i + 1) * B ^ i * B -/ simp [pow_succ, mul_assoc]
    have h0 := h 0 (by omega)
    --> h0 : d 0 < B
    rw [e]
    --> ⊢ d 0 + (∑ i ∈ range N, d (i + 1) * B ^ i) * B < B ^ (N + 1) ∧ ∀ j < N + 1, (d 0 + (∑ i ∈ range N, d (i + 1) * B ^ i) * B) / B ^ j % B = d j
    refine ⟨by rw [pow_succ]; nlinarith, ?_⟩
    --> ⊢ ∀ j < N + 1, (d 0 + (∑ i ∈ range N, d (i + 1) * B ^ i) * B) / B ^ j % B = d j
    rintro (_ | j) hj
    --> hj : 0 < N + 1  ⊢ (d 0 + (∑ i ∈ range N, d (i + 1) * B ^ i) * B) / B ^ 0 % B = d 0
    · simp [Nat.mod_eq_of_lt h0]
    --> j : ℕ;  hj : j + 1 < N + 1
    --> ⊢ (d 0 + (∑ i ∈ range N, d (i + 1) * B ^ i) * B) / B ^ (j + 1) % B = d (j + 1)
    · rw [pow_succ', ← Nat.div_div_eq_div_mul, Nat.add_mul_div_right _ _ (by omega), Nat.div_eq_of_lt h0, zero_add]
      --> ⊢ (∑ i ∈ range N, d (i + 1) * B ^ i) / B ^ j % B = d (j + 1)
      exact b j (by omega)

/-- Barta's inequality for a cluster, with a trial function tabulated for heights up to `M`. -/
theorem Gn_barta (M : ℕ) (φ : ℕ → ℕ) (E : ℝ) (hφ : ∀ x, 0 < φ x) (hJ : ∀ i < N, 0 ≤ J i) (q : ℝ) (hq : 0 ≤ q)
    (hE : q = (E + ∑ i ∈ range N, J i) / (M + 1) ^ 2)
    (far : ∀ h < N, ∀ z, 0 ≤ mf N (fun i j => Q i j - if i = h ∧ j = h then q else 0) z)
    (dg : ℕ → ℕ → ℕ) (hdg : ∀ x j, dg x j = x / (2 * M + 1) ^ j % (2 * M + 1))
    (near : ∀ x < (2 * M + 1) ^ N, E ≤ ∑ i ∈ range N, ((dg x i : ℝ) - M) * ∑ j ∈ range N, Q i j * ((dg x j : ℝ) - M) -
      (∑ j ∈ range N, J j * (φ (if dg x j + 1 < 2 * M + 1 then x + (2 * M + 1) ^ j else x) +
        φ (if 0 < dg x j then x - (2 * M + 1) ^ j else x) : ℕ)) / 2 / φ x) : E ≤ Gn N J Q := by
  classical
  let P (n : ℕ → ℝ) : Prop := ∀ i < N, ∃ d < 2 * M + 1, n i = (d : ℕ) - M
  let ix (n : ℕ → ℝ) : ℕ := ∑ i ∈ range N, ⌊n i + M⌋₊ * (2 * M + 1) ^ i
  have pos : ∀ x, (0 : ℝ) < φ x := fun x => by exact_mod_cast hφ x
  have up : ∀ n, P n → ∀ j < N, ix (n + ev j) = ix n + (2 * M + 1) ^ j := by
    intro n hn j hj
    --> n : ℕ → ℝ;  hn : P n;  j : ℕ;  hj : j < N
    have : (2 * M + 1) ^ j = ∑ i ∈ range N, if i = j then (2 * M + 1) ^ i else 0 := by simp [hj]
    rw [this, ← sum_add_distrib]
    --> ⊢ ix (n + ev j) = ∑ x ∈ range N, (⌊n x + ↑M⌋₊ * (2 * M + 1) ^ x + if x = j then (2 * M + 1) ^ x else 0)
    refine sum_congr rfl fun i hi => ?_
    --> i : ℕ;  hi : i ∈ range N
    --> ⊢ ⌊(n + ev j) i + ↑M⌋₊ * (2 * M + 1) ^ i = ⌊n i + ↑M⌋₊ * (2 * M + 1) ^ i + if i = j then (2 * M + 1) ^ i else 0
    obtain ⟨d, -, hd⟩ := hn i (mem_range.1 hi)
    --> d : ℕ;  hd : n i = ↑d - ↑M
    by_cases h : i = j
    --> h : i = j
    · rw [show (n + ev j) i + M = (d + 1 : ℕ) by subst h; simp [ev, hd]; ring, Nat.floor_natCast, if_pos h, hd]; /-> ⊢ (d + 1) * (2 * M + 1) ^ i = ⌊↑d - ↑M + ↑M⌋₊ * (2 * M + 1) ^ i + (2 * M + 1) ^ i -/ simp [add_mul]
    --> h : ¬i = j
    · simp [ev, h]
  refine le_gs (lat _).zero_mem (barta (fun x y => if P x ∧ P y then φ (ix y) / φ (ix x) else 1) ?_ ?_
    (fun i hi => hJ i (mem_range.1 hi)) fun n hn => ?_)
  --> ⊢ ∀ (x y : ℕ → ℝ), 0 < if P x ∧ P y then ↑(φ (ix y)) / ↑(φ (ix x)) else 1
  · intro x y; split_ifs; /-> x y : ℕ → ℝ;  h✝ : P x ∧ P y  ⊢ 0 < ↑(φ (ix y)) / ↑(φ (ix x)) -/ exacts [div_pos (pos _) (pos _), one_pos]
  --> ⊢ ∀ (x y : ℕ → ℝ), ((if P x ∧ P y then ↑(φ (ix y)) / ↑(φ (ix x)) else 1) * if P y ∧ P x then ↑(φ (ix x)) / ↑(φ (ix y)) else 1) = 1
  · intro x y; simp only [and_comm (a := P y)]; split_ifs
    --> x y : ℕ → ℝ;  h✝ : P x ∧ P y  ⊢ ↑(φ (ix y)) / ↑(φ (ix x)) * (↑(φ (ix x)) / ↑(φ (ix y))) = 1
    · have := pos (ix x); have := pos (ix y); /-> this✝ : 0 < ↑(φ (ix x));  this : 0 < ↑(φ (ix y)) -/ field_simp
    --> x y : ℕ → ℝ;  h✝ : ¬(P x ∧ P y)  ⊢ 1 * 1 = 1
    · simp
  --> n : ℕ → ℝ;  hn : n ∈ ↑(lat (range N))
  --> ⊢ E ≤ mf N Q n - ∑ i ∈ range N, J i / 2 * ((if P n ∧ P (n + ev i) then ↑(φ (ix (n + ev i))) / ↑(φ (ix n)) else 1) + if P n ∧ P (n - ev i) then ↑(φ (ix (n - ev i))) / ↑(φ (ix n)) else 1)
  by_cases hP : P n
  --> hP : P n
  · obtain ⟨a, b⟩ := digits_spec (2 * M + 1) N (fun i => ⌊n i + M⌋₊) fun i hi => by
      --> i : ℕ;  hi : i < N  ⊢ ⌊n i + ↑M⌋₊ < 2 * M + 1
      obtain ⟨d, h, hd⟩ := hP i hi; /-> d : ℕ;  h : d < 2 * M + 1;  hd : n i = ↑d - ↑M -/ simpa [hd] using h
    --> a : ∑ i ∈ range N, ⌊n i + ↑M⌋₊ * (2 * M + 1) ^ i < (2 * M + 1) ^ N
    --> b : ∀ j < N, (∑ i ∈ range N, ⌊n i + ↑M⌋₊ * (2 * M + 1) ^ i) / (2 * M + 1) ^ j % (2 * M + 1) = ⌊n j + ↑M⌋₊
    have hd : ∀ j < N, dg (ix n) j < 2 * M + 1 ∧ n j = dg (ix n) j - M := fun j hj => by
      --> j : ℕ;  hj : j < N  ⊢ dg (ix n) j < 2 * M + 1 ∧ n j = ↑(dg (ix n) j) - ↑M
      obtain ⟨d, h, hd⟩ := hP j hj
      --> d : ℕ;  h : d < 2 * M + 1;  hd : n j = ↑d - ↑M
      rw [hdg, b j hj]; /-> ⊢ ⌊n j + ↑M⌋₊ < 2 * M + 1 ∧ n j = ↑⌊n j + ↑M⌋₊ - ↑M -/ simpa [hd] using h
    refine (near (ix n) a).trans_eq ?_
    --> ⊢ ∑ i ∈ range N, (↑(dg (ix n) i) - ↑M) * ∑ j ∈ range N, Q i j * (↑(dg (ix n) j) - ↑M) - (∑ j ∈ range N, J j * ↑(φ (if dg (ix n) j + 1 < 2 * M + 1 then ix n + (2 * M + 1) ^ j else ix n) + φ (if 0 < dg (ix n) j then ix n - (2 * M + 1) ^ j else ix n))) / 2 / ↑(φ (ix n)) = …
    congr 1
    --> ⊢ ∑ i ∈ range N, (↑(dg (ix n) i) - ↑M) * ∑ j ∈ range N, Q i j * (↑(dg (ix n) j) - ↑M) = mf N Q n
    · refine sum_congr rfl fun i hi => ?_
      --> i : ℕ;  hi : i ∈ range N
      --> ⊢ (↑(dg (ix n) i) - ↑M) * ∑ j ∈ range N, Q i j * (↑(dg (ix n) j) - ↑M) = ∑ j ∈ range N, n i * Q i j * n j
      rw [mul_sum]
      --> ⊢ ∑ i_1 ∈ range N, (↑(dg (ix n) i) - ↑M) * (Q i i_1 * (↑(dg (ix n) i_1) - ↑M)) = ∑ j ∈ range N, n i * Q i j * n j
      exact sum_congr rfl fun j hj => by rw [← (hd i (mem_range.1 hi)).2, ← (hd j (mem_range.1 hj)).2]; /-> j : ℕ;  hj : j ∈ range N  ⊢ n i * (Q i j * n j) = n i * Q i j * n j -/ ring
    --> ⊢ (∑ j ∈ range N, J j * ↑(φ (if dg (ix n) j + 1 < 2 * M + 1 then ix n + (2 * M + 1) ^ j else ix n) + φ (if 0 < dg (ix n) j then ix n - (2 * M + 1) ^ j else ix n))) / 2 / ↑(φ (ix n)) = ∑ i ∈ range N, J i / 2 * ((if P n ∧ P (n + ev i) then ↑(φ (ix (n + ev i))) / ↑(φ (ix n)) else 1) + if P n ∧ P (n - ev i) then ↑(φ (ix (n - ev i))) / ↑(φ (ix n)) else 1)
    rw [sum_div, sum_div]
    --> ⊢ ∑ i ∈ range N, J i * ↑(φ (if dg (ix n) i + 1 < 2 * M + 1 then ix n + (2 * M + 1) ^ i else ix n) + φ (if 0 < dg (ix n) i then ix n - (2 * M + 1) ^ i else ix n)) / 2 / ↑(φ (ix n)) = …
    refine sum_congr rfl fun j hj => ?_
    --> j : ℕ;  hj : j ∈ range N
    --> ⊢ J j * ↑(φ (if dg (ix n) j + 1 < 2 * M + 1 then ix n + (2 * M + 1) ^ j else ix n) + φ (if 0 < dg (ix n) j then ix n - (2 * M + 1) ^ j else ix n)) / 2 / ↑(φ (ix n)) = J j / 2 * ((if P n ∧ P (n + ev j) then ↑(φ (ix (n + ev j))) / ↑(φ (ix n)) else 1) + if P n ∧ P (n - ev j) then ↑(φ (ix (n - ev j))) / ↑(φ (ix n)) else 1)
    rw [mem_range] at hj
    --> hj : j < N
    obtain ⟨l, e⟩ := hd j hj
    --> l : dg (ix n) j < 2 * M + 1;  e : n j = ↑(dg (ix n) j) - ↑M
    generalize dg (ix n) j = d at l e
    --> d : ℕ;  l : d < 2 * M + 1;  e : n j = ↑d - ↑M
    --> ⊢ J j * ↑(φ (if d + 1 < 2 * M + 1 then ix n + (2 * M + 1) ^ j else ix n) + φ (if 0 < d then ix n - (2 * M + 1) ^ j else ix n)) / 2 / ↑(φ (ix n)) = …
    have key : ∀ m : ℕ → ℝ, (∀ i, i ≠ j → m i = n i) → (P m ↔ ∃ c < 2 * M + 1, m j = (c : ℕ) - M) := fun m hm =>
      ⟨fun h => h j hj, fun h i hi => by by_cases c : i = j; /-> m : ℕ → ℝ;  hm : ∀ (i : ℕ), i ≠ j → m i = n i;  h : ∃ c < 2 * M + 1, m j = ↑c - ↑M;  i : ℕ;  hi : i < N;  c : i = j  ⊢ ∃ d < 2 * M + 1, m i = ↑d - ↑M -/ exacts [c ▸ h, hm i c ▸ hP i hi]⟩
    have p1 : P (n + ev j) ↔ d + 1 < 2 * M + 1 := by
      rw [key _ (by simp +contextual [ev])]
      --> ⊢ (∃ c < 2 * M + 1, (n + ev j) j = ↑c - ↑M) ↔ d + 1 < 2 * M + 1
      have : ∀ c : ℕ, (n + ev j) j = c - M ↔ c = d + 1 := fun c => by
        --> c : ℕ  ⊢ (n + ev j) j = ↑c - ↑M ↔ c = d + 1
        rw [← Nat.cast_inj (R := ℝ)]; simp only [Pi.add_apply, ev, e, if_true]; push_cast; /-> ⊢ ↑d - ↑M + 1 = ↑c - ↑M ↔ ↑c = ↑d + 1 -/ constructor <;> intro <;> linarith
      simp only [this, exists_eq_right]
    have p2 : P (n - ev j) ↔ 0 < d := by
      rw [key _ (by simp +contextual [ev])]
      --> ⊢ (∃ c < 2 * M + 1, (n - ev j) j = ↑c - ↑M) ↔ 0 < d
      have : ∀ c : ℕ, (n - ev j) j = c - M ↔ c + 1 = d := fun c => by
        --> c : ℕ  ⊢ (n - ev j) j = ↑c - ↑M ↔ c + 1 = d
        rw [← Nat.cast_inj (R := ℝ)]; simp only [Pi.sub_apply, ev, e, if_true]; push_cast; /-> ⊢ ↑d - ↑M - 1 = ↑c - ↑M ↔ ↑c + 1 = ↑d -/ constructor <;> intro <;> linarith
      simp only [this]; /-> ⊢ (∃ c < 2 * M + 1, c + 1 = d) ↔ 0 < d -/ exact ⟨by omega, fun h => ⟨d - 1, by omega⟩⟩
    have e1 : (if P n ∧ P (n + ev j) then (φ (ix (n + ev j)) : ℝ) / φ (ix n) else 1) =
        φ (if d + 1 < 2 * M + 1 then ix n + (2 * M + 1) ^ j else ix n) / φ (ix n) := by
      by_cases h : d + 1 < 2 * M + 1
      --> h : d + 1 < 2 * M + 1
      · rw [if_pos ⟨hP, p1.2 h⟩, if_pos h, up n hP j hj]
      --> h : ¬d + 1 < 2 * M + 1
      · rw [if_neg fun c => h (p1.1 c.2), if_neg h, div_self (pos _).ne']
    have e2 : (if P n ∧ P (n - ev j) then (φ (ix (n - ev j)) : ℝ) / φ (ix n) else 1) =
        φ (if 0 < d then ix n - (2 * M + 1) ^ j else ix n) / φ (ix n) := by
      by_cases h : 0 < d
      --> h : 0 < d
      · have := up _ (p2.2 h) j hj
        --> this : ix (n - ev j + ev j) = ix (n - ev j) + (2 * M + 1) ^ j
        rw [sub_add_cancel] at this
        --> this : ix n = ix (n - ev j) + (2 * M + 1) ^ j
        rw [if_pos ⟨hP, p2.2 h⟩, if_pos h, Nat.sub_eq_of_eq_add this]
      --> h : ¬0 < d
      · rw [if_neg fun c => h (p2.1 c.2), if_neg h, div_self (pos _).ne']
    rw [e1, e2, Nat.cast_add]; /-> ⊢ J j * (↑(φ …) + ↑(φ …)) / 2 / ↑(φ (ix n)) = J j / 2 * (↑(φ (if d + 1 < 2 * M + 1 then ix n + (2 * M + 1) ^ j else ix n)) / ↑(φ (ix n)) + ↑(φ (if 0 < d then ix n - (2 * M + 1) ^ j else ix n)) / ↑(φ (ix n))) -/ ring
  --> hP : ¬P n
  · simp only [hP, false_and, if_false]
    --> ⊢ E ≤ mf N Q n - ∑ x ∈ range N, J x / 2 * (1 + 1)
    obtain ⟨j, hj, h⟩ : ∃ j < N, ∀ d < 2 * M + 1, n j ≠ (d : ℕ) - M := by
      simp only [P] at hP; push Not at hP; /-> hP : ∃ i < N, ∀ d < 2 * M + 1, n i ≠ ↑d - ↑M -/ exact hP
    obtain ⟨z, hz⟩ := hn.1 j
    --> z : ℤ;  hz : n j = ↑z
    have big : ((M : ℤ) + 1) ^ 2 ≤ z ^ 2 := by
      have : M + 1 ≤ z ∨ z ≤ -(M + 1) := by
        by_contra! c
        --> c : z < ↑M + 1 ∧ -(↑M + 1) < z  ⊢ False
        refine h (z + M).toNat (by omega) ?_
        --> ⊢ n j = ↑(z + ↑M).toNat - ↑M
        rw [hz]; /-> ⊢ ↑z = ↑(z + ↑M).toNat - ↑M -/ exact_mod_cast (by omega : z = ((z + M).toNat : ℤ) - M)
      rcases this with h | h <;> nlinarith
    have big' : ((M : ℝ) + 1) ^ 2 ≤ n j ^ 2 := by rw [hz]; /-> ⊢ (↑M + 1) ^ 2 ≤ ↑z ^ 2 -/ exact_mod_cast big
    have a := far j hj n
    --> a : 0 ≤ mf N (fun i j_1 => Q i j_1 - if i = j ∧ j_1 = j then q else 0) n
    have b : mf N (fun i k => if i = j ∧ k = j then q else 0) n = q * n j ^ 2 := by simp [mf, ite_and, hj]; /-> ⊢ n j * q * n j = q * n j ^ 2 -/ ring
    rw [mf_sub, b] at a
    --> a : 0 ≤ mf N Q n - q * n j ^ 2
    rw [eq_div_iff (by positivity)] at hE
    --> hE : q * (↑M + 1) ^ 2 = E + ∑ i ∈ range N, J i
    rw [sum_congr rfl (g := J) fun _ _ => by ring]
    --> ⊢ E ≤ mf N Q n - (range N).sum J
    nlinarith
end

/-! ## The Hamiltonian as a kernel, and Temple's inequality -/
section
variable {X ι : Type} [AddCommGroup X] [DecidableEq X] {J : ι → ℝ} {g : ι → X} {S : Finset ι} {V ψ : X → ℝ} {K : Finset X}

def Hk (J : ι → ℝ) (g : ι → X) (S : Finset ι) (V : X → ℝ) (x y : X) : ℝ :=
  V x * (if x = y then 1 else 0) - ∑ i ∈ S, J i / 2 * ((if x + g i = y then 1 else 0) + if x - g i = y then 1 else 0)
def Happ (J : ι → ℝ) (g : ι → X) (S : Finset ι) (V ψ : X → ℝ) (x : X) : ℝ :=
  V x * ψ x - ∑ i ∈ S, J i / 2 * (ψ (x + g i) + ψ (x - g i))

lemma Hk_symm (x y : X) : Hk J g S V x y = Hk J g S V y x := by
  unfold Hk; congr 1
  --> ⊢ (V x * if x = y then 1 else 0) = V y * if y = x then 1 else 0
  · by_cases h : x = y <;> simp [h, eq_comm]
  --> ⊢ ∑ i ∈ S, J i / 2 * ((if x + g i = y then 1 else 0) + if x - g i = y then 1 else 0) = ∑ i ∈ S, J i / 2 * ((if y + g i = x then 1 else 0) + if y - g i = x then 1 else 0)
  · refine sum_congr rfl fun i _ => ?_
    --> i : ι;  x✝ : i ∈ S
    --> ⊢ J i / 2 * ((if x + g i = y then 1 else 0) + if x - g i = y then 1 else 0) = J i / 2 * ((if y + g i = x then 1 else 0) + if y - g i = x then 1 else 0)
    rw [add_comm (ite _ _ _)]; /-> ⊢ J i / 2 * ((if x - g i = y then 1 else 0) + if x + g i = y then 1 else 0) = … -/ simp only [sub_eq_iff_eq_add, eq_comm (a := x), eq_comm (a := y)]

lemma kf_Hk (h : ∀ x ∉ K, ψ x = 0) (y : X → ℝ) : kf K (Hk J g S V) y ψ = ∑ x ∈ K, y x * Happ J g S V ψ x := by
  have e : ∀ a, ∑ z ∈ K, (if a = z then 1 else 0) * ψ z = ψ a := fun a => by
    --> a : X  ⊢ ∑ z ∈ K, (if a = z then 1 else 0) * ψ z = ψ a
    by_cases c : a ∈ K <;> simp [c, h a]
  refine sum_congr rfl fun x _ => ?_
  --> x : X;  x✝ : x ∈ K  ⊢ ∑ y_1 ∈ K, y x * Hk J g S V x y_1 * ψ y_1 = y x * Happ J g S V ψ x
  simp only [mul_assoc, ← mul_sum, Hk, sub_mul, sum_sub_distrib, e, sum_mul]
  --> ⊢ y x * (V x * ψ x - ∑ x_1 ∈ K, ∑ x_2 ∈ S, J x_2 / 2 * (((if x + g x_2 = x_1 then 1 else 0) + if x - g x_2 = x_1 then 1 else 0) * ψ x_1)) = y x * Happ J g S V ψ x
  rw [sum_comm]
  --> ⊢ y x * (V x * ψ x - ∑ y ∈ S, ∑ x_1 ∈ K, J y / 2 * (((if x + g y = x_1 then 1 else 0) + if x - g y = x_1 then 1 else 0) * ψ x_1)) = y x * Happ J g S V ψ x
  simp only [← mul_sum, add_mul, sum_add_distrib, e, Happ]

lemma en_kf (h : ∀ x ∉ K, ψ x = 0) : en J g S V ψ = kf K (Hk J g S V) ψ ψ := by
  simp only [kf_Hk h, Happ, mul_sub, sum_sub_distrib, en, pot_eq h, mul_sum]
  --> ⊢ ∑ x ∈ K, V x * ψ x ^ 2 - ∑ i ∈ S, J i * hop (g i) ψ = ∑ x ∈ K, ψ x * (V x * ψ x) - ∑ x ∈ K, ∑ i ∈ S, ψ x * (J i / 2 * (ψ (x + g i) + ψ (x - g i)))
  congr 1
  --> ⊢ ∑ x ∈ K, V x * ψ x ^ 2 = ∑ x ∈ K, ψ x * (V x * ψ x)
  · exact sum_congr rfl fun _ _ => by ring
  --> ⊢ ∑ i ∈ S, J i * hop (g i) ψ = ∑ x ∈ K, ∑ i ∈ S, ψ x * (J i / 2 * (ψ (x + g i) + ψ (x - g i)))
  · rw [sum_comm]
    --> ⊢ ∑ i ∈ S, J i * hop (g i) ψ = ∑ y ∈ S, ∑ x ∈ K, ψ x * (J y / 2 * (ψ (x + g y) + ψ (x - g y)))
    refine sum_congr rfl fun i _ => ?_
    --> i : ι;  x✝ : i ∈ S  ⊢ J i * hop (g i) ψ = ∑ x ∈ K, ψ x * (J i / 2 * (ψ (x + g i) + ψ (x - g i)))
    simp only [mul_left_comm _ (J i / 2), ← mul_sum]
    --> ⊢ J i * hop (g i) ψ = J i / 2 * ∑ i_1 ∈ K, ψ i_1 * (ψ (i_1 + g i) + ψ (i_1 - g i))
    simp only [mul_add (ψ _), sum_add_distrib, sub_eq_add_neg, ← hop_eq h, hop_neg]; /-> ⊢ J i * hop (g i) ψ = J i / 2 * (hop (g i) ψ + hop (g i) ψ) -/ ring

lemma en_shift (h : ∀ x ∉ K, ψ x = 0) (E : ℝ) : en J g S V ψ - E * nrm ψ = kf K (Hk J g S fun x => V x - E) ψ ψ := by
  simp only [← en_kf h, en, pot_eq h, nrm_eq h, sub_mul, sum_sub_distrib, mul_sum]; /-> ⊢ ∑ x ∈ K, V x * ψ x ^ 2 - ∑ i ∈ S, J i * hop (g i) ψ - ∑ i ∈ K, E * ψ i ^ 2 = ∑ x ∈ K, V x * ψ x ^ 2 - ∑ i ∈ K, E * ψ i ^ 2 - ∑ i ∈ S, J i * hop (g i) ψ -/ ring
end

section
variable {X ι : Type} {K : Finset X}

lemma kf_congr {k k' : X → X → ℝ} {u u' v v' : X → ℝ} (hk : ∀ x ∈ K, ∀ y ∈ K, k x y = k' x y) (hu : ∀ x ∈ K, u x = u' x)
    (hv : ∀ x ∈ K, v x = v' x) : kf K k u v = kf K k' u' v' :=
  sum_congr rfl fun x hx => sum_congr rfl fun y hy => by rw [hk x hx y hy, hu x hx, hv y hy]
lemma kf_ker {k k' : X → X → ℝ} (hk : ∀ x ∈ K, ∀ y ∈ K, k x y = k' x y) (u v : X → ℝ) : kf K k u v = kf K k' u v :=
  kf_congr hk (fun _ _ => rfl) fun _ _ => rfl
lemma kf_add (k l : X → X → ℝ) (u v : X → ℝ) : kf K (fun x y => k x y + l x y) u v = kf K k u v + kf K l u v := by
  simp only [kf, mul_add, add_mul, sum_add_distrib]
lemma kf_sub (k l : X → X → ℝ) (u v : X → ℝ) : kf K (fun x y => k x y - l x y) u v = kf K k u v - kf K l u v := by
  simp only [kf, mul_sub, sub_mul, sum_sub_distrib]
lemma kf_mul (c : ℝ) (k : X → X → ℝ) (u v : X → ℝ) : kf K (fun x y => c * k x y) u v = c * kf K k u v := by
  simp only [kf, mul_sum]; /-> ⊢ ∑ x ∈ K, ∑ x_1 ∈ K, u x * (c * k x x_1) * v x_1 = ∑ x ∈ K, ∑ i ∈ K, c * (u x * k x i * v i) -/ exact sum_congr rfl fun _ _ => sum_congr rfl fun _ _ => by ring
lemma kf_sum (L : Finset ι) (k : ι → X → X → ℝ) (u v : X → ℝ) :
    kf K (fun x y => ∑ l ∈ L, k l x y) u v = ∑ l ∈ L, kf K (k l) u v := by
  simp only [kf, mul_sum, sum_mul, sum_comm (s := K) (t := L)]
lemma kf_rank (w u v : X → ℝ) : kf K (fun x y => w x * w y) u v = (∑ x ∈ K, u x * w x) * ∑ x ∈ K, v x * w x := by
  rw [sum_mul_sum]; /-> ⊢ kf K (fun x y => w x * w y) u v = ∑ i ∈ K, ∑ j ∈ K, u i * w i * (v j * w j) -/ exact sum_congr rfl fun _ _ => sum_congr rfl fun _ _ => by ring
lemma kf_delta [DecidableEq X] (u v : X → ℝ) : kf K (fun x y => if x = y then 1 else 0) u v = ∑ x ∈ K, u x * v x :=
  sum_congr rfl fun x hx => by simp [hx]
lemma kf_subset {B : Finset X} (h : B ⊆ K) (k : X → X → ℝ) {u : X → ℝ} (hu : ∀ x ∈ K, x ∉ B → u x = 0) : kf B k u u = kf K k u u := by
  rw [kf, kf, ← sum_subset h fun x a b => by simp [hu x a b]]
  --> ⊢ ∑ x ∈ B, ∑ y ∈ B, u x * k x y * u y = ∑ x ∈ B, ∑ y ∈ K, u x * k x y * u y
  exact sum_congr rfl fun _ _ => sum_subset h fun x a b => by simp [hu x a b]
lemma kf_restrict {k : X → X → ℝ} (h : ∀ y : X → ℝ, (∀ x ∉ K, y x = 0) → 0 ≤ kf K k y y) (y : X → ℝ) : 0 ≤ kf K k y y := by
  classical
  exact (h (fun x => if x ∈ K then y x else 0) fun x hx => if_neg hx).trans_eq
    (kf_congr (fun _ _ _ _ => rfl) (fun x hx => if_pos hx) fun x hx => if_pos hx)

/-- Temple's inequality, with a different gap `Λ l` for each outcome `l` of a measurement `B`. -/
theorem temple [DecidableEq X] {H : X → X → ℝ} (hs : ∀ x y, H x y = H y x) (L : Finset ι) (B : ι → X → X → ℝ)
    (Λ w : ι → ℝ) (Ω ψ r : X → ℝ) (hB : ∀ l ∈ L, PK (B l))
    (h1 : ∀ x ∈ K, ∀ y ∈ K, ∑ l ∈ L, B l x y = if x = y then 1 else 0)
    (hH : ∀ y, kf K (fun x y => ∑ l ∈ L, Λ l * B l x y) y y ≤ kf K H y y)
    (hw : ∀ l ∈ L, 0 < w l ∧ (1 ≤ Λ l * w l ∨ ∃ c : ℝ, B l = fun x y => c * (Ω x * Ω y)))
    (hr : ∀ y, kf K H y ψ = ∑ x ∈ K, y x * r x)
    (main : kf K (fun x y => ∑ l ∈ L, w l * B l x y) r r < ∑ x ∈ K, ψ x * r x) (x : X → ℝ) : 0 ≤ kf K H x x := by
  have key : ∀ y : X → ℝ, ∑ x ∈ K, y x * Ω x = 0 → ∀ t : ℝ,
      0 ≤ kf K H y y + 2 * t * kf K H y ψ + t ^ 2 * kf K (fun x y => ∑ l ∈ L, w l * B l x y) r r := by
    intro y hy t
    --> y : X → ℝ;  hy : ∑ x ∈ K, y x * Ω x = 0;  t : ℝ
    refine le_trans ?_ (add_le_add (add_le_add (hH y) le_rfl) le_rfl)
    --> ⊢ 0 ≤ kf K (fun x y => ∑ l ∈ L, Λ l * B l x y) y y + 2 * t * kf K H y ψ + …
    rw [hr, ← kf_delta, ← kf_ker h1]
    --> ⊢ 0 ≤ … + 2 * t * kf K (fun x y => ∑ l ∈ L, B l x y) y r + …
    simp only [kf_sum, kf_mul]
    --> ⊢ 0 ≤ ∑ x ∈ L, Λ x * kf K (B x) y y + 2 * t * ∑ l ∈ L, kf K (B l) y r + t ^ 2 * ∑ x ∈ L, w x * kf K (B x) r r
    simp only [mul_sum, ← sum_add_distrib]
    --> ⊢ 0 ≤ ∑ x ∈ L, (Λ x * kf K (B x) y y + 2 * t * kf K (B x) y r + t ^ 2 * (w x * kf K (B x) r r))
    refine sum_nonneg fun l hl => ?_
    --> l : ι;  hl : l ∈ L
    --> ⊢ 0 ≤ Λ l * kf K (B l) y y + 2 * t * kf K (B l) y r + t ^ 2 * (w l * kf K (B l) r r)
    obtain ⟨a, b | ⟨c, b⟩⟩ := hw l hl
    --> a : 0 < w l;  b : 1 ≤ Λ l * w l
    · have p : 0 ≤ kf K (B l) y y := (hB l hl).2 K y
      refine (mul_nonneg_iff_of_pos_left a).1 ?_
      --> ⊢ 0 ≤ w l * (Λ l * kf K (B l) y y + 2 * t * kf K (B l) y r + t ^ 2 * (w l * kf K (B l) r r))
      linarith [(hB l hl).cs K y r (t * w l), mul_nonneg (sub_nonneg.2 b) p]
    --> a : 0 < w l;  c : ℝ;  b : B l = fun x y => c * (Ω x * Ω y)
    · have p : 0 ≤ kf K (B l) r r := (hB l hl).2 K r
      have z : ∀ v, kf K (B l) y v = 0 := fun v => by rw [b, kf_mul, kf_rank, hy]; /-> v : X → ℝ  ⊢ c * (0 * ∑ x ∈ K, v x * Ω x) = 0 -/ simp
      simp only [z, mul_zero, zero_add]; /-> ⊢ 0 ≤ t ^ 2 * (w l * kf K (B l) r r) -/ positivity
  rw [← hr] at main
  --> main : kf K (fun x y => ∑ l ∈ L, w l * B l x y) r r < kf K H ψ ψ
  have ne : ∑ x ∈ K, ψ x * Ω x ≠ 0 := fun h => by linarith [key ψ h (-1)]
  obtain ⟨t, ht⟩ : ∃ t, t * ∑ x ∈ K, ψ x * Ω x = ∑ n ∈ K, x n * Ω n := ⟨_, div_mul_cancel₀ _ ne⟩
  have a := key (fun n => x n - t * ψ n) (by simp only [sub_mul, sum_sub_distrib, mul_assoc, ← mul_sum, ht, sub_self]) t
  --> a : 0 ≤ (kf K H (fun n => x n - t * ψ n) fun n => x n - t * ψ n) + 2 * t * kf K H (fun n => x n - t * ψ n) ψ + t ^ 2 * kf K (fun x y => ∑ l ∈ L, w l * B l x y) r r
  have b := kf_expand hs K (fun n => x n - t * ψ n) ψ t
  --> b : (kf K H (fun x_1 => x x_1 - t * ψ x_1 + t * ψ x_1) fun x_1 => x x_1 - t * ψ x_1 + t * ψ x_1) = (kf K H (fun n => x n - t * ψ n) fun n => x n - t * ψ n) + 2 * t * kf K H (fun n => x n - t * ψ n) ψ + t ^ 2 * kf K H ψ ψ
  simp only [sub_add_cancel] at b
  --> b : (kf K H (fun x_1 => x x_1) fun x_1 => x x_1) = …
  linarith [mul_le_mul_of_nonneg_left main.le (sq_nonneg t)]
end

/-! ## One plaquette -/
/-- A table over the heights `-M, …, M`, as a function. -/
def ext (M : ℕ) (v : ℕ → ℝ) (x : ℝ) : ℝ := ∑ h ∈ range (2 * M + 1), if x = h - M then v h else 0

lemma ext_at {M h : ℕ} (v : ℕ → ℝ) : ext M v (h - M) = if h < 2 * M + 1 then v h else 0 := by
  simp only [ext, sub_left_inj, Nat.cast_inj, sum_ite_eq, mem_range]

lemma rotor_pk (M d : ℕ) (α β ε ρ : ℝ) (w : ℕ → ℝ) (v : ℕ → ℕ → ℝ) (hα : 0 ≤ α) (hβ : 0 ≤ β) (far : β + ε ≤ α * (M + 1) ^ 2)
    (near : ∀ z, 0 ≤ mf (2 * M + 1) (fun h g => (if h = g then α * ((h : ℝ) - M) ^ 2 - ε - (if h = 0 then β / 2 else 0) -
      (if h = 2 * M then β / 2 else 0) else 0) - (if h + 1 = g then β else 0) - ∑ t ∈ range d, w t * (ρ * (v t h * v t g))) z) :
    PK fun x y : ℤ => Hk (fun _ : Unit => β) (fun _ => 1) univ (fun x : ℤ => α * (x : ℝ) ^ 2 - ε) x y -
      ∑ t ∈ range d, w t * (ρ * (ext M (v t) x * ext M (v t) y)) := by
  refine ⟨fun x y => by dsimp only; rw [Hk_symm]; simp only [mul_comm (ext M _ x)], fun K => kf_restrict fun c hc => ?_⟩
  --> K : Finset ℤ;  c : ℤ → ℝ;  hc : ∀ x ∉ K, c x = 0  ⊢ 0 ≤ kf K (fun x y => …) c c
  have fs : FS c := ⟨K, hc⟩
  have inj : Function.Injective fun h : ℕ => (h : ℤ) - M := fun a b h => by simpa using h
  have e1 : ∀ t, ∑ x ∈ K, c x * ext M (v t) x = ∑ h ∈ range (2 * M + 1), c (h - M) * v t h := by
    intro t
    --> t : ℕ
    simp only [ext, mul_sum]; rw [sum_comm]
    --> ⊢ (∑ y ∈ range (2 * M + 1), ∑ x ∈ K, c x * if ↑x = ↑y - ↑M then v t y else 0) = …
    refine sum_congr rfl fun h _ => ?_
    --> h : ℕ;  x✝ : h ∈ range (2 * M + 1)
    --> ⊢ (∑ x ∈ K, c x * if ↑x = ↑h - ↑M then v t h else 0) = c (↑h - ↑M) * v t h
    have : ∀ x : ℤ, (x : ℝ) = h - M ↔ x = h - M := fun x => by exact_mod_cast Iff.rfl
    by_cases k : (h : ℤ) - M ∈ K <;> simp [this, k, hc]
  have a := near fun h => c (h - M)
  --> a : 0 ≤ mf (2 * M + 1) (fun h g => ((if h = g then (α * (↑h - ↑M) ^ 2 - ε - if h = 0 then β / 2 else 0) - if h = 2 * M then β / 2 else 0 else 0) - if h + 1 = g then β else 0) - ∑ t ∈ range d, w t * (ρ * (v t h * v t g))) fun h => c (↑h - ↑M)
  rw [mf_sub, mf_sub, mf_diag] at a
  --> a : 0 ≤ (∑ i ∈ range (2 * M + 1), ((α * (↑i - ↑M) ^ 2 - ε - if i = 0 then β / 2 else 0) - if i = 2 * M then β / 2 else 0) * c (↑i - ↑M) ^ 2 - mf (2 * M + 1) (fun h g => if h + 1 = g then β else 0) fun h => c (↑h - ↑M)) - mf (2 * M + 1) (fun h g => …) fun h => c (↑h - ↑M)
  have e2 : mf (2 * M + 1) (fun h g => if h + 1 = g then β else 0) (fun h => c (h - M)) =
      β * ∑ h ∈ range (2 * M), c (h - M) * c ((h + 1 : ℕ) - M) := by
    simp only [mf, mul_ite, ite_mul, mul_zero, zero_mul, sum_ite_eq]
    --> ⊢ (∑ x ∈ range (2 * M + 1), if x + 1 ∈ range (2 * M + 1) then c (↑x - ↑M) * β * c (↑(x + 1) - ↑M) else 0) = …
    rw [sum_range_succ, if_neg (by simp), add_zero, mul_sum]
    --> ⊢ (∑ x ∈ range (2 * M), …) = ∑ i ∈ range (2 * M), β * (c (↑i - ↑M) * c (↑(i + 1) - ↑M))
    exact sum_congr rfl fun h hh => by rw [if_pos (by grind)]; /-> h : ℕ;  hh : h ∈ range (2 * M)  ⊢ c (↑h - ↑M) * β * c (↑(h + 1) - ↑M) = β * (c (↑h - ↑M) * c (↑(h + 1) - ↑M)) -/ ring
  rw [e2] at a
  --> a : 0 ≤ … - β * ∑ h ∈ range (2 * M), c (↑h - ↑M) * c (↑(h + 1) - ↑M) - …
  change 0 ≤ _ - kf (range (2 * M + 1)) _ _ _ at a
  --> a : 0 ≤ … - kf (range (2 * M + 1)) … (fun h => c (↑h - ↑M)) fun h => c (↑h - ↑M)
  rw [kf_sub, ← en_kf hc]
  --> ⊢ 0 ≤ en (fun x => β) (fun x => 1) univ (fun x => α * ↑x ^ 2 - ε) c - kf K (fun x y => …) c c
  simp only [kf_sum, kf_mul, kf_rank, e1] at a ⊢
  --> a : 0 ≤ … - ∑ x ∈ range d, w x * (ρ * ((∑ x_1 ∈ range (2 * M + 1), c (↑x_1 - ↑M) * v x x_1) * ∑ x_1 ∈ range (2 * M + 1), c (↑x_1 - ↑M) * v x x_1))
  --> ⊢ 0 ≤ … - ∑ x ∈ range d, w x * (ρ * ((∑ h ∈ range (2 * M + 1), c (↑h - ↑M) * v x h) * ∑ h ∈ range (2 * M + 1), c (↑h - ↑M) * v x h))
  refine a.trans (sub_le_sub_right ?_ _)
  --> ⊢ ∑ i ∈ range (2 * M + 1), ((α * (↑i - ↑M) ^ 2 - ε - if i = 0 then β / 2 else 0) - if i = 2 * M then β / 2 else 0) * c (↑i - ↑M) ^ 2 - β * ∑ h ∈ range (2 * M), c (↑h - ↑M) * c (↑(h + 1) - ↑M) ≤ …
  have s1 : Summable fun x => c x ^ 2 := fs.summable (by simp +contextual)
  have s2 : Summable fun x => c (x + 1) ^ 2 := (Equiv.addRight (1 : ℤ)).summable_iff.2 s1
  have s3 : Summable fun x => 2 * (c x * c (x + 1)) := fs.summable (by simp +contextual)
  have b1 := Summable.sum_le_tsum ((range (2 * M)).image fun h : ℕ => (h : ℤ) - M)
    (fun x _ => by nlinarith only [sq_nonneg (c x - c (x + 1))]) ((s1.add s2).sub s3)
  --> b1 : ∑ i ∈ image (fun h => ↑h - ↑M) (range (2 * M)), (c i ^ 2 + c (i + 1) ^ 2 - 2 * (c i * c (i + 1))) ≤ ∑' (i : ℤ), (c i ^ 2 + c (i + 1) ^ 2 - 2 * (c i * c (i + 1)))
  rw [(s1.add s2).tsum_sub s3, s1.tsum_add s2, tsum_mul_left, sum_image inj.injOn,
    show ∑' x, c (x + 1) ^ 2 = ∑' x, c x ^ 2 from (Equiv.addRight (1 : ℤ)).tsum_eq fun x => c x ^ 2] at b1
  --> b1 : ∑ x ∈ range (2 * M), (c (↑x - ↑M) ^ 2 + c (↑x - ↑M + 1) ^ 2 - 2 * (c (↑x - ↑M) * c (↑x - ↑M + 1))) ≤ ∑' (b : ℤ), c b ^ 2 + ∑' (x : ℤ), c x ^ 2 - 2 * ∑' (x : ℤ), c x * c (x + 1)
  have b2 := Summable.sum_le_tsum (f := fun x : ℤ => (α * (x : ℝ) ^ 2 - ε) * c x ^ 2 - β * c x ^ 2)
    ((range (2 * M + 1)).image fun h : ℕ => (h : ℤ) - M) (fun z hz => by
      --> z : ℤ;  hz : z ∉ image (fun h => ↑h - ↑M) (range (2 * M + 1))
      --> ⊢ 0 ≤ (α * ↑z ^ 2 - ε) * c z ^ 2 - β * c z ^ 2
      have big : ((M : ℤ) + 1) ^ 2 ≤ z ^ 2 := by
        have : M + 1 ≤ z ∨ z ≤ -(M + 1) := by
          by_contra! c
          --> hc : ∀ x ∉ K, c✝ x = 0;  fs : FS c✝
          --> e1 : ∀ (t : ℕ), ∑ x ∈ K, c✝ x * ext M (v t) ↑x = ∑ h ∈ range (2 * M + 1), c✝ (↑h - ↑M) * v t h
          --> e2 : (mf (2 * M + 1) … fun h => c✝ (↑h - ↑M)) = β * ∑ h ∈ range (2 * M), c✝ (↑h - ↑M) * c✝ (↑(h + 1) - ↑M)
          --> a : 0 ≤ ∑ i ∈ range (2 * M + 1), … * c✝ (↑i - ↑M) ^ 2 - β * ∑ h ∈ range (2 * M), c✝ (↑h - ↑M) * c✝ (↑(h + 1) - ↑M) - ∑ x ∈ range d, w x * (ρ * ((∑ x_1 ∈ range (2 * M + 1), c✝ (↑x_1 - ↑M) * v x x_1) * ∑ x_1 ∈ range (2 * M + 1), c✝ (↑x_1 - ↑M) * v x x_1))
          --> s1 : Summable fun x => c✝ x ^ 2;  s2 : Summable fun x => c✝ (x + 1) ^ 2
          --> s3 : Summable fun x => 2 * (c✝ x * c✝ (x + 1))
          --> b1 : ∑ x ∈ range (2 * M), (c✝ (↑x - ↑M) ^ 2 + c✝ (↑x - ↑M + 1) ^ 2 - 2 * (c✝ (↑x - ↑M) * c✝ (↑x - ↑M + 1))) ≤ ∑' (b : ℤ), c✝ b ^ 2 + ∑' (x : ℤ), c✝ x ^ 2 - 2 * ∑' (x : ℤ), c✝ x * c✝ (x + 1)
          --> c : z < ↑M + 1 ∧ -(↑M + 1) < z  ⊢ False
          exact hz (mem_image.2 ⟨(z + M).toNat, mem_range.2 (by omega), by omega⟩)
        rcases this with h | h <;> nlinarith only [h, Int.natCast_nonneg M]
      have big' : ((M : ℝ) + 1) ^ 2 ≤ (z : ℝ) ^ 2 := by exact_mod_cast big
      rw [← sub_mul]
      --> ⊢ 0 ≤ (α * ↑z ^ 2 - ε - β) * c z ^ 2
      exact mul_nonneg (by nlinarith only [big', far, hα]) (sq_nonneg _)) (fs.summable (by simp +contextual))
  --> b2 : ∑ i ∈ image (fun h => ↑h - ↑M) (range (2 * M + 1)), ((α * ↑i ^ 2 - ε) * c i ^ 2 - β * c i ^ 2) ≤ ∑' (i : ℤ), ((α * ↑i ^ 2 - ε) * c i ^ 2 - β * c i ^ 2)
  rw [Summable.tsum_sub (fs.summable (by simp +contextual)) (s1.mul_left β), tsum_mul_left, sum_image inj.injOn] at b2
  --> b2 : ∑ x ∈ range (2 * M + 1), ((α * ↑(↑x - ↑M) ^ 2 - ε) * c (↑x - ↑M) ^ 2 - β * c (↑x - ↑M) ^ 2) ≤ ∑' (b : ℤ), (α * ↑b ^ 2 - ε) * c b ^ 2 - β * ∑' (x : ℤ), c x ^ 2
  have t1 := sum_range_succ (fun h : ℕ => c (h - M) ^ 2) (2 * M)
  --> t1 : ∑ x ∈ range (2 * M + 1), c (↑x - ↑M) ^ 2 = ∑ x ∈ range (2 * M), c (↑x - ↑M) ^ 2 + c (↑(2 * M) - ↑M) ^ 2
  have t2 := sum_range_succ' (fun h : ℕ => c (h - M) ^ 2) (2 * M)
  --> t2 : ∑ k ∈ range (2 * M + 1), c (↑k - ↑M) ^ 2 = ∑ k ∈ range (2 * M), c (↑(k + 1) - ↑M) ^ 2 + c (↑0 - ↑M) ^ 2
  simp only [sub_mul _ (ite _ _ _), ite_mul, zero_mul, sum_sub_distrib, sum_add_distrib, sum_ite_eq', mem_range, Nat.lt_add_one,
    Nat.succ_pos, if_true, en, Fintype.sum_unique, pot, hop, ← mul_sum] at b1 b2 ⊢
  --> b1 : ∑ x ∈ range (2 * M), c (↑x - ↑M) ^ 2 + ∑ x ∈ range (2 * M), c (↑x - ↑M + 1) ^ 2 - 2 * ∑ i ∈ range (2 * M), c (↑i - ↑M) * c (↑i - ↑M + 1) ≤ ∑' (b : ℤ), c b ^ 2 + ∑' (b : ℤ), c b ^ 2 - 2 * ∑' (x : ℤ), c x * c (x + 1)
  --> b2 : ∑ x ∈ range (2 * M + 1), … - β * ∑ i ∈ range (2 * M + 1), c (↑i - ↑M) ^ 2 ≤ …
  --> ⊢ ∑ x ∈ range (2 * M + 1), (α * (↑x - ↑M) ^ 2 - ε) * c (↑x - ↑M) ^ 2 - β / 2 * c (↑0 - ↑M) ^ 2 - β / 2 * c (↑(2 * M) - ↑M) ^ 2 - … ≤ ∑' (x : ℤ), (α * ↑x ^ 2 - ε) * c x ^ 2 - β * ∑' (x : ℤ), c x * c (x + 1)
  push_cast at b1 b2 t1 t2 ⊢
  --> b2 : ∑ x ∈ range (2 * M + 1), (α * (↑x - ↑M) ^ 2 - ε) * c (↑x - ↑M) ^ 2 - … ≤ …
  --> t1 : ∑ x ∈ range (2 * M + 1), c (↑x - ↑M) ^ 2 = ∑ x ∈ range (2 * M), c (↑x - ↑M) ^ 2 + c (2 * ↑M - ↑M) ^ 2
  --> t2 : ∑ k ∈ range (2 * M + 1), c (↑k - ↑M) ^ 2 = ∑ x ∈ range (2 * M), c (↑x + 1 - ↑M) ^ 2 + c (0 - ↑M) ^ 2
  --> ⊢ … - β / 2 * c (0 - ↑M) ^ 2 - β / 2 * c (2 * ↑M - ↑M) ^ 2 - β * ∑ x ∈ range (2 * M), c (↑x - ↑M) * c (↑x + 1 - ↑M) ≤ …
  simp only [add_sub_right_comm _ (1 : ℤ)] at t2 ⊢
  --> t2 : ∑ k ∈ range (2 * M + 1), c (↑k - ↑M) ^ 2 = ∑ x ∈ range (2 * M), c (↑x - ↑M + 1) ^ 2 + c (0 - ↑M) ^ 2
  --> ⊢ … - β * ∑ x ∈ range (2 * M), c (↑x - ↑M) * c (↑x - ↑M + 1) ≤ …
  linear_combination b2 + β / 2 * b1 + β / 2 * t1 + β / 2 * t2

/-- The measurement on one plaquette: nearly the projectors on `d` states, and the rest. -/
def meas (M d : ℕ) (ρ : ℝ) (v : ℕ → ℕ → ℝ) (t : ℕ) (x y : ℝ) : ℝ :=
  if t < d then ρ * (ext M (v t) x * ext M (v t) y) else
    (if x = y then 1 else 0) - ∑ s ∈ range d, ρ * (ext M (v s) x * ext M (v s) y)

lemma meas_sum (M d : ℕ) (ρ : ℝ) (v : ℕ → ℕ → ℝ) (w : ℕ → ℝ) (x y : ℝ) :
    ∑ t ∈ range (d + 1), w t * meas M d ρ v t x y =
      (if x = y then w d else 0) + ∑ t ∈ range d, (w t - w d) * (ρ * (ext M (v t) x * ext M (v t) y)) := by
  rw [sum_range_succ, sum_congr rfl fun t ht => by rw [meas, if_pos (mem_range.1 ht)]]
  --> ⊢ ∑ t ∈ range d, w t * … + w d * meas M d ρ v d x y = (if x = y then w d else 0) + ∑ t ∈ range d, (w t - w d) * (ρ * (ext M (v t) x * ext M (v t) y))
  simp only [meas, lt_irrefl, if_false, sub_mul, sum_sub_distrib, ← mul_sum]
  --> ⊢ … + w d * ((if x = y then 1 else 0) - ρ * ∑ i ∈ range d, ext M (v i) x * ext M (v i) y) = (if x = y then w d else 0) + (∑ x_1 ∈ range d, w x_1 * (ρ * (ext M (v x_1) x * ext M (v x_1) y)) - w d * (ρ * ∑ i ∈ range d, ext M (v i) x * ext M (v i) y))
  split_ifs <;> ring

lemma meas_pk {M d : ℕ} {ρ : ℝ} {v : ℕ → ℕ → ℝ} (hρ : 0 ≤ ρ)
    (h : ∀ z, 0 ≤ mf (2 * M + 1) (fun h g => (if h = g then 1 else 0) - ∑ t ∈ range d, ρ * (v t h * v t g)) z) (t : ℕ) :
    PK fun x y : ℤ => meas M d ρ v t x y := by
  by_cases ht : t < d
  --> ht : t < d
  · simpa only [meas, if_pos ht] using (PK_rank fun x : ℤ => ext M (v t) x).smul hρ
  --> ht : ¬t < d
  · simpa [meas, ht, Hk] using rotor_pk M d 0 0 (-1) ρ (fun _ => 1) v le_rfl le_rfl (by simp) (by simpa using h)

lemma lat_delta {N : ℕ} {n m : ℕ → ℝ} [Decidable (n = m)] (hn : n ∈ lat (range N)) (hm : m ∈ lat (range N)) :
    (if n = m then 1 else 0 : ℝ) = ∏ j : Fin N, if n j = m j then 1 else 0 := by
  rw [prod_boole]
  --> ⊢ (if n = m then 1 else 0) = if ∀ i ∈ univ, n ↑i = m ↑i then 1 else 0
  congr 1
  --> ⊢ (n = m) = ∀ i ∈ univ, n ↑i = m ↑i
  refine propext ⟨by simp +contextual, fun h => funext fun j => ?_⟩
  --> h : ∀ i ∈ univ, n ↑i = m ↑i;  j : ℕ  ⊢ n j = m j
  by_cases hj : j < N
  --> hj : j < N
  · exact h ⟨j, hj⟩ (mem_univ _)
  --> hj : ¬j < N
  · rw [hn.2 j (by simpa using hj), hm.2 j (by simpa using hj)]

/-- Temple's inequality for a cluster whose Hamiltonian exceeds a softer one by one-plaquette terms. -/
theorem Gn_temple {N d : ℕ} {J J' α : ℕ → ℝ} {Q Q' ε : ℕ → ℕ → ℝ} {E E' s wt τ gap ρ : ℝ} {k : ℕ → ℕ → ℝ → ℝ → ℝ}
    (Ω : ℕ → ℝ → ℝ) (k0 : ∀ i x y, k i 0 x y = ρ * (Ω i x * Ω i y))
    (kp : ∀ i < N, ∀ t, PK fun x y : ℤ => k i t x y)
    (k1 : ∀ i x y, ∑ t ∈ range (d + 1), k i t x y = if x = y then 1 else 0)
    (kr : ∀ i < N, PK fun x y : ℤ => Hk (fun _ : Unit => J i - J' i) (fun _ => 1) univ (fun x : ℤ => α i * (x : ℝ) ^ 2) x y -
      ∑ t ∈ range (d + 1), ε i t * k i t x y)
    (hQ' : ∀ z, 0 ≤ mf N Q' z) (hE' : E' ≤ Gn N J' Q')
    (hQ : ∀ z, 0 ≤ mf N (fun i j => Q i j - Q' i j - if i = j then α i else 0) z)
    (hs : 0 < s) (hwt : 0 ≤ wt) (hg0 : 0 ≤ gap) (hg : ∀ i < N, ∀ t < d, ε i 0 + gap ≤ ε i (t + 1))
    (hx : ∀ x, gap ≤ x → 2 * s ≤ (x - (E - E' - ∑ i ∈ range N, ε i 0)) * (1 + wt * Real.exp (-τ * x)))
    (ψ : (ℕ → ℝ) → ℝ) (Bx : Finset (ℕ → ℝ)) (hB : ∀ n ∈ Bx, n ∈ lat (range N)) (hψ : ∀ n ∉ Bx, ψ n = 0)
    (r : (ℕ → ℝ) → ℝ) (hr : r = Happ J ev (range N) (fun n => mf N Q n - E) ψ) (hr0 : ∀ n ∈ lat (range N), n ∉ Bx → r n = 0)
    (main : ∑ n ∈ Bx, r n * r n + wt * kf Bx (fun n m => ∏ i ∈ range N, ∑ t ∈ range (d + 1),
      Real.exp (-τ * (ε i t - ε i 0)) * k i t (n i) (m i)) r r < 2 * s * ∑ n ∈ Bx, ψ n * r n) : E ≤ Gn N J Q := by
  classical
  refine le_gs (lat _).zero_mem fun x ⟨K0, hK0⟩ hx0 => ?_
  --> x : (ℕ → ℝ) → ℝ;  x✝ : FS x;  hx0 : ∀ x_1 ∉ ↑(lat (range N)), x x_1 = 0;  K0 : Finset (ℕ → ℝ)
  --> hK0 : ∀ x_1 ∉ K0, x x_1 = 0  ⊢ E * nrm x ≤ en J ev (range N) (mf N Q) x
  obtain ⟨K, hK, sub, hl⟩ : ∃ K : Finset (ℕ → ℝ), (∀ n ∉ K, x n = 0) ∧ Bx ⊆ K ∧ ∀ n ∈ K, n ∈ lat (range N) :=
    ⟨Bx ∪ K0.filter (· ∈ lat (range N)), fun n hn => by have := hK0 n; have := hx0 n; simp at hn this; /-> n : ℕ → ℝ;  this✝ : n ∉ K0 → x n = 0;  hn : n ∉ Bx ∧ (n ∈ K0 → n ∉ lat (range N));  this : n ∉ lat (range N) → x n = 0  ⊢ x n = 0 -/ tauto,
      subset_union_left, fun n hn => (mem_union.1 hn).elim (hB n) fun h => (mem_filter.1 h).2⟩
  rw [← sub_nonneg, en_shift hK]
  --> ⊢ 0 ≤ kf K (Hk J ev (range N) fun x => mf N Q x - E) x x
  have fl : ∀ n ∈ K, ∀ i, (⌊n i⌋ : ℝ) = n i := fun n hn i => by obtain ⟨z, hz⟩ := (hl n hn).1 i; /-> n : ℕ → ℝ;  hn : n ∈ K;  i : ℕ;  z : ℤ;  hz : n i = ↑z  ⊢ ↑⌊n i⌋ = n i -/ simp [hz]
  let L := Fintype.piFinset fun _ : Fin N => range (d + 1)
  let B (l : Fin N → ℕ) (n m : ℕ → ℝ) : ℝ := ∏ i : Fin N, k i (l i) ⌊n i⌋ ⌊m i⌋
  have ex : ∀ n ∈ K, ∀ m ∈ K, ∀ w : Fin N → ℕ → ℝ, ∑ l ∈ L, (∏ i, w i (l i)) * B l n m =
      ∏ i : Fin N, ∑ t ∈ range (d + 1), w i t * k i t (n i) (m i) := by
    intro n hn m hm w
    --> n : ℕ → ℝ;  hn : n ∈ K;  m : ℕ → ℝ;  hm : m ∈ K;  w : Fin N → ℕ → ℝ
    rw [prod_univ_sum]; /-> ⊢ ∑ l ∈ L, (∏ i, w i (l i)) * B l n m = ∑ x ∈ Fintype.piFinset fun i => range (d + 1), ∏ i, w i (x i) * k (↑i) (x i) (n ↑i) (m ↑i) -/ simp only [B, fl n hn, fl m hm, prod_mul_distrib, L]
  have one : ∀ n ∈ K, ∀ m ∈ K, ∑ l ∈ L, B l n m = if n = m then 1 else 0 := fun n hn m hm => by
    --> n : ℕ → ℝ;  hn : n ∈ K;  m : ℕ → ℝ;  hm : m ∈ K  ⊢ ∑ l ∈ L, B l n m = if n = m then 1 else 0
    rw [lat_delta (hl n hn) (hl m hm)]; /-> ⊢ ∑ l ∈ L, B l n m = ∏ j, if n ↑j = m ↑j then 1 else 0 -/ simpa [k1] using ex n hn m hm fun _ _ => 1
  refine temple Hk_symm L B (fun l => E' - E + ∑ i : Fin N, ε i (l i))
    (fun l => (2 * s)⁻¹ * (1 + wt * ∏ i : Fin N, Real.exp (-τ * (ε i (l i) - ε i 0)))) (fun n => ∏ i : Fin N, Ω i ⌊n i⌋) ψ r
    (fun l _ => PK_prod fun i _ => (kp i i.2 _).comp fun n : ℕ → ℝ => ⌊n i⌋) one (fun y => ?_) (fun l hl => ⟨by positivity, ?_⟩)
    (fun y => hr ▸ kf_Hk (fun n hn => hψ n fun h => hn (sub h)) y) ?_ x
  --> y : (ℕ → ℝ) → ℝ  ⊢ kf K (fun x y => ∑ l ∈ L, (E' - E + ∑ i, ε (↑i) (l i)) * B l x y) y y ≤ kf K … y y
  · have p1 : 0 ≤ kf K (Hk J' ev (range N) fun n => mf N Q n - ∑ i ∈ range N, α i * n i ^ 2 - E') y y := by
      refine kf_restrict (fun y hy => ?_) y
      --> hy : ∀ x ∉ K, y x = 0
      have le : ∀ z, mf N Q' z ≤ mf N Q z - ∑ i ∈ range N, α i * z i ^ 2 := fun z => by
        --> z : ℕ → ℝ  ⊢ mf N Q' z ≤ mf N Q z - ∑ i ∈ range N, α i * z i ^ 2
        have := hQ z; rw [mf_sub, mf_sub, mf_diag] at this; /-> this : 0 ≤ mf N Q z - mf N Q' z - ∑ i ∈ range N, α i * z i ^ 2 -/ linarith
      rw [← en_shift hy, sub_nonneg]
      --> ⊢ E' * nrm y ≤ en J' ev (range N) (fun n => mf N Q n - ∑ i ∈ range N, α i * n i ^ 2) y
      exact le_trans (mul_le_mul_of_nonneg_right (hE'.trans (gs_mono (lat _).zero_mem hQ' subset_rfl le)) (nrm_nonneg y))
        (gs_LB (fun z => (hQ' z).trans (le z)) y ⟨K, hy⟩ fun n hn => hy n fun h => hn (hl n h))
    have p2 := (PK_sum (S := univ) fun (i : Fin N) _ => ((kr i i.2).comp fun n : ℕ → ℝ => ⌊n i⌋).mul
      (PK_prod (S := univ.erase i) fun j _ => PK_delta.comp fun n : ℕ → ℝ => n j)).2 K y
    --> p2 : 0 ≤ ∑ x ∈ K, ∑ y_1 ∈ K, y x * (fun x y => ∑ i, (Hk (fun x => J ↑i - J' ↑i) (fun x => 1) univ (fun x => α ↑i * ↑x ^ 2) ⌊x ↑i⌋ ⌊y ↑i⌋ - ∑ t ∈ range (d + 1), ε (↑i) t * k (↑i) t ↑⌊x ↑i⌋ ↑⌊y ↑i⌋) * ∏ i ∈ univ.erase i, if x ↑i = y ↑i then 1 else 0) x y_1 * y y_1
    change 0 ≤ kf K _ y y at p2
    --> p2 : 0 ≤ kf K … y y
    rw [← sub_nonneg, ← kf_sub]
    --> ⊢ 0 ≤ kf K (fun x y => Hk J ev (range N) (fun x => mf N Q x - E) x y - …) y y
    refine (add_nonneg p1 p2).trans_eq ?_
    --> ⊢ kf K (Hk J' ev (range N) fun n => mf N Q n - ∑ i ∈ range N, α i * n i ^ 2 - E') y y + kf K (fun x y => ∑ i, (Hk (fun x => J ↑i - J' ↑i) (fun x => 1) univ (fun x => α ↑i * ↑x ^ 2) ⌊x ↑i⌋ ⌊y ↑i⌋ - ∑ t ∈ range (d + 1), ε (↑i) t * k (↑i) t ↑⌊x ↑i⌋ ↑⌊y ↑i⌋) * ∏ i ∈ univ.erase i, if x ↑i = y ↑i then 1 else 0) y y = …
    rw [← kf_add]
    --> ⊢ kf K (fun x y => Hk J' ev (range N) (fun n => …) x y + …) y y = …
    refine kf_ker (fun n hn m hm => ?_) y y
    --> n : ℕ → ℝ;  hn : n ∈ K;  m : ℕ → ℝ;  hm : m ∈ K
    --> ⊢ (Hk J' ev (range N) … n m + ∑ i, (Hk (fun x => J ↑i - J' ↑i) (fun x => 1) univ (fun x => α ↑i * ↑x ^ 2) ⌊n ↑i⌋ ⌊m ↑i⌋ - ∑ t ∈ range (d + 1), ε (↑i) t * k (↑i) t ↑⌊n ↑i⌋ ↑⌊m ↑i⌋) * ∏ i ∈ univ.erase i, if n ↑i = m ↑i then 1 else 0) = Hk J ev (range N) (fun x => mf N Q x - E) n m - ∑ l ∈ L, (E' - E + ∑ i, ε (↑i) (l i)) * B l n m
    have e1 : ∀ i : Fin N, ∑ l ∈ L, ε i (l i) * B l n m = (∑ t ∈ range (d + 1), ε i t * k i t (n i) (m i)) *
        ∏ j ∈ univ.erase i, if n j = m j then 1 else 0 := by
      intro i
      --> i : Fin N
      have := ex n hn m hm fun j t => if j = i then ε i t else 1
      --> this : ∑ l ∈ L, (∏ i_1, if i_1 = i then ε (↑i) (l i_1) else 1) * B l n m = ∏ i_1, ∑ t ∈ range (d + 1), (if i_1 = i then ε (↑i) t else 1) * k (↑i_1) t (n ↑i_1) (m ↑i_1)
      simp only [prod_ite_eq', mem_univ, if_true] at this
      --> this : ∑ x ∈ L, ε (↑i) (x i) * B x n m = …
      rw [this, ← mul_prod_erase _ _ (mem_univ i)]
      --> ⊢ (∑ t ∈ range (d + 1), (if i = i then ε (↑i) t else 1) * k (↑i) t (n ↑i) (m ↑i)) * ∏ x ∈ univ.erase i, ∑ t ∈ range (d + 1), (if x = i then ε (↑i) t else 1) * k (↑x) t (n ↑x) (m ↑x) = …
      simp only [if_true]; congr 1
      --> ⊢ ∏ x ∈ univ.erase i, ∑ t ∈ range (d + 1), (if x = i then ε (↑i) t else 1) * k (↑x) t (n ↑x) (m ↑x) = ∏ j ∈ univ.erase i, if n ↑j = m ↑j then 1 else 0
      exact prod_congr rfl fun j hj => by simp [ne_of_mem_erase hj, k1]
    have e2 : ∀ (i : Fin N) (c : ℤ), (if n + c • ev (i : ℕ) = m then 1 else 0 : ℝ) = (if ⌊n i⌋ + c = ⌊m i⌋ then 1 else 0) *
        ∏ j ∈ univ.erase i, if n j = m j then 1 else 0 := by
      intro i c
      --> i : Fin N;  c : ℤ
      rw [lat_delta ((lat _).add_mem (hl n hn) ((lat _).zsmul_mem (ev_mem (mem_range.2 i.2)) c)) (hl m hm), ← mul_prod_erase _ _ (mem_univ i)]
      --> ⊢ ((if (n + c • ev ↑i) ↑i = m ↑i then 1 else 0) * ∏ x ∈ univ.erase i, if (n + c • ev ↑i) ↑x = m ↑x then 1 else 0) = …
      congr 1
      --> ⊢ (if (n + c • ev ↑i) ↑i = m ↑i then 1 else 0) = if ⌊n ↑i⌋ + c = ⌊m ↑i⌋ then 1 else 0
      · refine if_congr ?_ rfl rfl
        --> ⊢ (n + c • ev ↑i) ↑i = m ↑i ↔ ⌊n ↑i⌋ + c = ⌊m ↑i⌋
        rw [← Int.cast_inj (α := ℝ)]; push_cast; rw [fl n hn, fl m hm]; /-> ⊢ (n + c • ev ↑i) ↑i = m ↑i ↔ n ↑i + ↑c = m ↑i -/ simp [ev]
      --> ⊢ (∏ x ∈ univ.erase i, …) = …
      · exact prod_congr rfl fun j hj => by simp [ev, Fin.val_inj, ne_of_mem_erase hj]
    have e3 : ∀ i : Fin N, Hk (fun _ : Unit => J i - J' i) (fun _ => 1) univ (fun x : ℤ => α i * (x : ℝ) ^ 2) ⌊n i⌋ ⌊m i⌋ *
        (∏ j ∈ univ.erase i, if n j = m j then 1 else 0) = α i * n i ^ 2 * (if n = m then 1 else 0) -
        (J i / 2 - J' i / 2) * ((if n + ev (i : ℕ) = m then 1 else 0) + if n - ev (i : ℕ) = m then 1 else 0) := by
      intro i
      --> i : Fin N
      have a := e2 i 0; have b := e2 i 1; have c := e2 i (-1)
      --> a : (if n + 0 • ev ↑i = m then 1 else 0) = (if ⌊n ↑i⌋ + 0 = ⌊m ↑i⌋ then 1 else 0) * ∏ j ∈ univ.erase i, if n ↑j = m ↑j then 1 else 0
      --> b : (if n + 1 • ev ↑i = m then 1 else 0) = (if ⌊n ↑i⌋ + 1 = ⌊m ↑i⌋ then 1 else 0) * ∏ j ∈ univ.erase i, if n ↑j = m ↑j then 1 else 0
      --> c : (if n + -1 • ev ↑i = m then 1 else 0) = (if ⌊n ↑i⌋ + -1 = ⌊m ↑i⌋ then 1 else 0) * ∏ j ∈ univ.erase i, if n ↑j = m ↑j then 1 else 0
      simp only [zero_smul, add_zero, one_smul, neg_smul, ← sub_eq_add_neg] at a b c
      --> a : (if n = m then 1 else 0) = (if ⌊n ↑i⌋ = ⌊m ↑i⌋ then 1 else 0) * …
      --> b : (if n + ev ↑i = m then 1 else 0) = …
      --> c : (if n - ev ↑i = m then 1 else 0) = (if ⌊n ↑i⌋ - 1 = ⌊m ↑i⌋ then 1 else 0) * …
      rw [a, b, c]; simp only [Hk, Fintype.sum_unique, fl n hn]; ring
    --> e3 : ∀ (i : Fin N), (Hk (fun x => J ↑i - J' ↑i) (fun x => 1) univ (fun x => α ↑i * ↑x ^ 2) ⌊n ↑i⌋ ⌊m ↑i⌋ * ∏ j ∈ univ.erase i, if n ↑j = m ↑j then 1 else 0) = (α ↑i * n ↑i ^ 2 * if n = m then 1 else 0) - (J ↑i / 2 - J' ↑i / 2) * ((if n + ev ↑i = m then 1 else 0) + if n - ev ↑i = m then 1 else 0)
    simp only [add_mul _ _ (B _ _ _), sum_add_distrib, ← mul_sum, one n hn m hm, sum_mul _ _ (B _ _ _), sum_comm (s := L), e1,
      sub_mul (Hk _ _ _ _ _ _), e3, fl n hn, fl m hm]
    simp only [Hk, sum_range (n := N), sub_mul, sum_sub_distrib, sum_mul]
    ring
  --> l : Fin N → ℕ;  hl : l ∈ L
  --> ⊢ 1 ≤ (E' - E + ∑ i, ε (↑i) (l i)) * ((2 * s)⁻¹ * (1 + wt * ∏ i, Real.exp (-τ * (ε (↑i) (l i) - ε (↑i) 0)))) ∨ ∃ c, B l = fun x y => c * ((∏ i, Ω ↑i ↑⌊x ↑i⌋) * ∏ i, Ω ↑i ↑⌊y ↑i⌋)
  · by_cases h : ∀ i, l i = 0
    --> h : ∀ (i : Fin N), l i = 0
    · refine Or.inr ⟨∏ _i : Fin N, ρ, ?_⟩
      --> ⊢ B l = fun x y => (∏ _i, ρ) * ((∏ i, Ω ↑i ↑⌊x ↑i⌋) * ∏ i, Ω ↑i ↑⌊y ↑i⌋)
      ext n m; /-> n m : ℕ → ℝ  ⊢ B l n m = (∏ _i, ρ) * ((∏ i, Ω ↑i ↑⌊n ↑i⌋) * ∏ i, Ω ↑i ↑⌊m ↑i⌋) -/ simp only [B, h, k0, prod_mul_distrib]
    --> h : ¬∀ (i : Fin N), l i = 0
    · left
      --> ⊢ 1 ≤ (E' - E + ∑ i, ε (↑i) (l i)) * ((2 * s)⁻¹ * (1 + wt * ∏ i, Real.exp (-τ * (ε (↑i) (l i) - ε (↑i) 0))))
      obtain ⟨i, hi⟩ := not_forall.1 h
      --> i : Fin N;  hi : ¬l i = 0
      have lo : ∀ j : Fin N, l j ≠ 0 → gap ≤ ε j (l j) - ε j 0 := fun j hj => by
        --> j : Fin N;  hj : l j ≠ 0  ⊢ gap ≤ ε (↑j) (l j) - ε (↑j) 0
        have := mem_range.1 (Fintype.mem_piFinset.1 hl j)
        --> this : l j < d + 1
        have := hg j j.2 (l j - 1) (by omega)
        --> this : ε (↑j) 0 + gap ≤ ε (↑j) (l j - 1 + 1)
        rw [Nat.sub_add_cancel (by omega)] at this; /-> this : ε (↑j) 0 + gap ≤ ε (↑j) (l j) -/ linarith
      have := hx _ ((lo i hi).trans (single_le_sum (f := fun j : Fin N => ε j (l j) - ε j 0) (fun j _ => by
        --> j : Fin N;  x✝ : j ∈ univ  ⊢ 0 ≤ ε (↑j) (l j) - ε (↑j) 0
        by_cases c : l j = 0
        --> c : l j = 0
        · simp [c]
        --> c : ¬l j = 0
        · exact hg0.trans (lo j c)) (mem_univ i)))
      --> this : 2 * s ≤ (∑ x, (ε (↑x) (l x) - ε (↑x) 0) - (E - E' - ∑ i ∈ range N, ε i 0)) * (1 + wt * Real.exp (-τ * ∑ x, (ε (↑x) (l x) - ε (↑x) 0)))
      rw [mul_sum, Real.exp_sum, sum_sub_distrib, sum_range] at this
      --> this : 2 * s ≤ (∑ x, ε (↑x) (l x) - ∑ x, ε (↑x) 0 - (E - E' - ∑ i, ε (↑i) 0)) * (1 + wt * ∏ x, Real.exp (-τ * (ε (↑x) (l x) - ε (↑x) 0)))
      rw [mul_left_comm, le_inv_mul_iff₀ (by positivity)]
      --> ⊢ 2 * s * 1 ≤ (E' - E + ∑ i, ε (↑i) (l i)) * (1 + wt * ∏ i, Real.exp (-τ * (ε (↑i) (l i) - ε (↑i) 0)))
      linarith
  --> ⊢ kf K (fun x y => ∑ l ∈ L, (2 * s)⁻¹ * (1 + wt * ∏ i, Real.exp (-τ * (ε (↑i) (l i) - ε (↑i) 0))) * B l x y) r r < ∑ x ∈ K, ψ x * r x
  · rw [← kf_subset sub _ fun n a b => hr0 n (hl n a) b, ← sum_subset sub fun n _ b => by simp [hψ n b]]
    --> ⊢ kf Bx … r r < ∑ x ∈ Bx, ψ x * r x
    rw [← inv_mul_lt_iff₀ (by positivity), ← kf_delta, ← kf_mul, ← kf_add, ← kf_mul] at main
    --> main : kf Bx (fun x y => (2 * s)⁻¹ * ((if x = y then 1 else 0) + wt * ∏ i ∈ range N, ∑ t ∈ range (d + 1), Real.exp (-τ * (ε i t - ε i 0)) * k i t (x i) (y i))) r r < ∑ n ∈ Bx, ψ n * r n
    refine lt_of_eq_of_lt (kf_ker (fun n hn m hm => ?_) r r) main
    --> n : ℕ → ℝ;  hn : n ∈ Bx;  m : ℕ → ℝ;  hm : m ∈ Bx
    --> ⊢ ∑ l ∈ L, … * B l n m = (2 * s)⁻¹ * ((if n = m then 1 else 0) + wt * ∏ i ∈ range N, ∑ t ∈ range (d + 1), Real.exp (-τ * (ε i t - ε i 0)) * k i t (n i) (m i))
    simp only [mul_assoc, ← mul_sum, add_mul, sum_add_distrib, one_mul, one n (sub hn) m (sub hm), prod_range]
    --> ⊢ (2 * s)⁻¹ * ((if n = m then 1 else 0) + wt * ∑ i ∈ L, (∏ i_1, Real.exp (-τ * (ε (↑i_1) (i i_1) - ε (↑i_1) 0))) * B i n m) = (2 * s)⁻¹ * ((if n = m then 1 else 0) + wt * ∏ i, ∑ t ∈ range (d + 1), Real.exp (-τ * (ε (↑i) t - ε (↑i) 0)) * k (↑i) t (n ↑i) (m ↑i))
    rw [ex n (sub hn) m (sub hm) fun i t => Real.exp (-τ * (ε i t - ε i 0))]

end U1
end

/-! ## Matrix product states -/
noncomputable section
namespace U1
open Finset

open Classical in
def Box (M : ℕ) : ℕ → Finset (ℕ → ℝ)
  | 0 => {0}
  | i + 1 => (range (2 * M + 1) ×ˢ Box M i).image fun p => Function.update p.2 i ((p.1 : ℝ) - M)

lemma mem_Box {M N : ℕ} {n : ℕ → ℝ} :
    n ∈ Box M N ↔ (∀ j < N, ∃ h < 2 * M + 1, n j = (h : ℕ) - M) ∧ ∀ j, N ≤ j → n j = 0 := by
  induction N generalizing n with
  --> ⊢ n ∈ Box M 0 ↔ (∀ j < 0, ∃ h < 2 * M + 1, n j = ↑h - ↑M) ∧ ∀ (j : ℕ), 0 ≤ j → n j = 0
  | zero => simp [Box, funext_iff]
  | succ N ih =>
    --> ih : ∀ {n : ℕ → ℝ}, n ∈ Box M N ↔ (∀ j < N, ∃ h < 2 * M + 1, n j = ↑h - ↑M) ∧ ∀ (j : ℕ), N ≤ j → n j = 0
    --> ⊢ n ∈ Box M (N + 1) ↔ (∀ j < N + 1, ∃ h < 2 * M + 1, n j = ↑h - ↑M) ∧ ∀ (j : ℕ), N + 1 ≤ j → n j = 0
    simp only [Box, mem_image, mem_product, ih, mem_range]
    --> ⊢ (∃ a, (a.1 < 2 * M + 1 ∧ (∀ j < N, ∃ h < 2 * M + 1, a.2 j = ↑h - ↑M) ∧ ∀ (j : ℕ), N ≤ j → a.2 j = 0) ∧ Function.update a.2 N (↑a.1 - ↑M) = n) ↔ …
    constructor
    --> ⊢ (∃ a, (a.1 < 2 * M + 1 ∧ (∀ j < N, ∃ h < 2 * M + 1, a.2 j = ↑h - ↑M) ∧ ∀ (j : ℕ), N ≤ j → a.2 j = 0) ∧ Function.update a.2 N (↑a.1 - ↑M) = n) → (∀ j < N + 1, ∃ h < 2 * M + 1, n j = ↑h - ↑M) ∧ ∀ (j : ℕ), N + 1 ≤ j → n j = 0
    · rintro ⟨⟨h, m⟩, ⟨a, b, c⟩, rfl⟩
      --> h : ℕ;  m : ℕ → ℝ;  a : (h, m).1 < 2 * M + 1;  b : ∀ j < N, ∃ h_1 < 2 * M + 1, (h, m).2 j = ↑h_1 - ↑M
      --> c : ∀ (j : ℕ), N ≤ j → (h, m).2 j = 0
      --> ⊢ (∀ j < N + 1, ∃ h_1 < 2 * M + 1, Function.update (h, m).2 N (↑(h, m).1 - ↑M) j = ↑h_1 - ↑M) ∧ ∀ (j : ℕ), N + 1 ≤ j → Function.update (h, m).2 N (↑(h, m).1 - ↑M) j = 0
      refine ⟨fun j hj => ?_, fun j hj => ?_⟩
      --> j : ℕ;  hj : j < N + 1
      --> ⊢ ∃ h_1 < 2 * M + 1, Function.update (h, m).2 N (↑(h, m).1 - ↑M) j = ↑h_1 - ↑M
      · by_cases e : j = N
        --> e : j = N
        · exact ⟨h, a, by simp [e]⟩
        --> e : ¬j = N
        · rw [Function.update_of_ne e]; /-> ⊢ ∃ h_1 < 2 * M + 1, (h, m).2 j = ↑h_1 - ↑M -/ exact b j (by omega)
      --> j : ℕ;  hj : N + 1 ≤ j
      · rw [Function.update_of_ne (by omega)]; /-> ⊢ (h, m).2 j = 0 -/ exact c j (by omega)
    --> ⊢ (… ∧ ∀ (j : ℕ), N + 1 ≤ j → n j = 0) → ∃ a, (a.1 < 2 * M + 1 ∧ (∀ j < N, ∃ h < 2 * M + 1, a.2 j = ↑h - ↑M) ∧ ∀ (j : ℕ), N ≤ j → a.2 j = 0) ∧ Function.update a.2 N (↑a.1 - ↑M) = n
    · rintro ⟨a, b⟩
      --> a : ∀ j < N + 1, ∃ h < 2 * M + 1, n j = ↑h - ↑M;  b : ∀ (j : ℕ), N + 1 ≤ j → n j = 0
      obtain ⟨h, c, d⟩ := a N (by omega)
      --> h : ℕ;  c : h < 2 * M + 1;  d : n N = ↑h - ↑M
      refine ⟨(h, Function.update n N 0), ⟨c, fun j hj => ?_, fun j hj => ?_⟩, by simp [← d]⟩
      --> j : ℕ;  hj : j < N  ⊢ ∃ h_1 < 2 * M + 1, (h, Function.update n N 0).2 j = ↑h_1 - ↑M
      · dsimp only; rw [Function.update_of_ne (by omega)]; /-> ⊢ ∃ h < 2 * M + 1, n j = ↑h - ↑M -/ exact a j (by omega)
      --> j : ℕ;  hj : N ≤ j  ⊢ (h, Function.update n N 0).2 j = 0
      · by_cases e : j = N
        --> e : j = N
        · simp [e]
        --> e : ¬j = N
        · dsimp only; rw [Function.update_of_ne e]; /-> ⊢ n j = 0 -/ exact b j (by omega)

lemma sum_Box {M N : ℕ} (f : (ℕ → ℝ) → ℝ) :
    ∑ n ∈ Box M (N + 1), f n = ∑ h ∈ range (2 * M + 1), ∑ n ∈ Box M N, f (Function.update n N ((h : ℝ) - M)) := by
  classical
  rw [Box, sum_image, sum_product]
  --> ⊢ Set.InjOn (fun p => Function.update p.2 N (↑p.1 - ↑M)) ↑(range (2 * M + 1) ×ˢ Box M N)
  rintro ⟨h, n⟩ a ⟨g, m⟩ b e
  --> h : ℕ;  n : ℕ → ℝ;  a : (h, n) ∈ ↑(range (2 * M + 1) ×ˢ Box M N);  g : ℕ;  m : ℕ → ℝ
  --> b : (g, m) ∈ ↑(range (2 * M + 1) ×ˢ Box M N)
  --> e : (fun p => Function.update p.2 N (↑p.1 - ↑M)) (h, n) = (fun p => Function.update p.2 N (↑p.1 - ↑M)) (g, m)
  --> ⊢ (h, n) = (g, m)
  have a := (mem_Box.1 (mem_product.1 a).2).2 N le_rfl
  --> a : (h, n).2 N = 0
  have b := (mem_Box.1 (mem_product.1 b).2).2 N le_rfl
  --> b : (g, m).2 N = 0
  ext j
  --> ⊢ (h, n).1 = (g, m).1
  · simpa using congrFun e N
  --> j : ℕ  ⊢ (h, n).2 j = (g, m).2 j
  · by_cases c : j = N
    --> c : j = N
    · rw [c, a, b]
    --> c : ¬j = N
    · simpa [c] using congrFun e j

lemma Box_lat {M N : ℕ} (n : ℕ → ℝ) (h : n ∈ Box M N) : n ∈ lat (range N) := by
  obtain ⟨a, b⟩ := mem_Box.1 h
  --> a : ∀ j < N, ∃ h < 2 * M + 1, n j = ↑h - ↑M;  b : ∀ (j : ℕ), N ≤ j → n j = 0
  refine ⟨fun j => ?_, fun j hj => b j (by simpa using hj)⟩
  --> j : ℕ  ⊢ ∃ z, n j = ↑z
  by_cases c : j < N
  --> c : j < N
  · obtain ⟨h, -, e⟩ := a j c; /-> h : ℕ;  e : n j = ↑h - ↑M -/ exact ⟨h - M, by simp [e]⟩
  --> c : ¬j < N
  · exact ⟨0, by simp [b j (by omega)]⟩

/-- Each bond has `m i` states of each parity. `A i p s b a` joins state `a` and local state `s` into state `b` of parity `p`. -/
structure MPS where
  M : ℕ
  d : ℕ
  m : ℕ → ℕ
  v : ℕ → ℕ → ℕ → ℝ
  A : ℕ → ℕ → ℕ → ℕ → ℕ → ℝ
  hv : ∀ i s h, ¬(0 < h ∧ h < 2 * M) → v i s h = 0

abbrev T3 := ℕ × ℕ × ℕ
def src (w j e : ℕ) : ℕ := if e ≤ w then e - j else 0
def cnt (w e : ℕ) : ℕ := if e ≤ w then 1 else w + 2

/-- A Hamiltonian, less the energies `μ`, times `sc`. Before site `i`, channel `c` holds the height of site `pos i c - 1`, if any.
Site `i` pushes its own height on to the channels if `push i = 1`. -/
structure MPO where
  w : ℕ
  Q : ℕ → ℕ → ℝ
  J : ℕ → ℝ
  μ : ℕ → ℝ
  sc : ℝ
  push : ℕ → ℕ
  pos : ℕ → ℕ → ℕ
  co : ℕ → ℕ → ℝ

def MPO.OK (O : MPO) (i : ℕ) : Prop :=
  O.push i ≤ 1 ∧ (∀ c < O.w, O.pos i (c + 1) ≤ i ∧
    O.pos (i + 1) (c + 1) = if c = 0 ∧ O.push i = 1 then i + 1 else O.pos i (c + 1 - O.push i)) ∧
  ∀ j < i, O.Q j i + O.Q i j = ∑ c ∈ range O.w, if O.pos i (c + 1) = j + 1 then O.co i (c + 1) else 0

namespace MPS
variable (S : MPS) (O : MPO)

def psi : ℕ → ℕ → ℕ → (ℕ → ℝ) → ℝ
  | 0, p, _, _ => if p = 0 then 1 else 0
  | i + 1, p, b, n => ∑ s ∈ range S.d, ∑ a ∈ range (S.m i), S.A i p s b a * (ext S.M (S.v i s) (n i) * psi i ((p + s) % 2) a n)

lemma psi_congr {i : ℕ} {n m : ℕ → ℝ} (h : ∀ j < i, n j = m j) (p b : ℕ) : S.psi i p b n = S.psi i p b m := by
  induction i generalizing p b with
  --> h : ∀ j < 0, n j = m j  ⊢ S.psi 0 p b n = S.psi 0 p b m
  | zero => rfl
  --> ih : (∀ j < i, n j = m j) → ∀ (p b : ℕ), S.psi i p b n = S.psi i p b m;  h : ∀ j < i + 1, n j = m j
  --> ⊢ S.psi (i + 1) p b n = S.psi (i + 1) p b m
  | succ i ih => simp only [psi, h i (by omega), ih fun j hj => h j (by omega)]

lemma psi_zero {i j : ℕ} {n : ℕ → ℝ} (hj : j < i) (h : ∀ g : ℕ, 0 < g → g < 2 * S.M → n j ≠ g - S.M) (p b : ℕ) : S.psi i p b n = 0 := by
  induction i generalizing p b with
  --> hj : j < 0  ⊢ S.psi 0 p b n = 0
  | zero => omega
  | succ i ih =>
    --> ih : j < i → ∀ (p b : ℕ), S.psi i p b n = 0;  hj : j < i + 1  ⊢ S.psi (i + 1) p b n = 0
    by_cases e : j = i
    --> e : j = i
    · have : ∀ s, ext S.M (S.v i s) (n i) = 0 := fun s => sum_eq_zero fun g _ => by
        --> s g : ℕ;  x✝ : g ∈ range (2 * S.M + 1)  ⊢ (if n i = ↑g - ↑S.M then S.v i s g else 0) = 0
        split_ifs with c
        --> c : n i = ↑g - ↑S.M  ⊢ S.v i s g = 0
        · exact S.hv _ _ _ fun k => h g k.1 k.2 (e ▸ c)
        --> c : ¬n i = ↑g - ↑S.M  ⊢ 0 = 0
        · rfl
      simp [psi, this]
    --> e : ¬j = i
    · simp [psi, ih (by omega)]

lemma ext_v (i s h : ℕ) : ext S.M (S.v i s) (h - S.M) = S.v i s h := by
  rw [ext_at]; split_ifs
  --> h✝ : h < 2 * S.M + 1  ⊢ S.v i s h = S.v i s h
  exacts [rfl, (S.hv _ _ _ (by omega)).symm]
lemma ext_up (i s h : ℕ) : ext S.M (S.v i s) (h - S.M + 1) = S.v i s (h + 1) := by
  rw [← ext_v]; congr 1; push_cast; /-> ⊢ ↑h - ↑S.M + 1 = ↑h + 1 - ↑S.M -/ ring
lemma ext_down (i s h : ℕ) : ext S.M (S.v i s) (h - S.M - 1) = S.v i s (h - 1) := by
  cases h with
  | zero =>
    --> ⊢ ext S.M (S.v i s) (↑0 - ↑S.M - 1) = S.v i s (0 - 1)
    rw [S.hv _ _ _ (by omega)]
    --> ⊢ ext S.M (S.v i s) (↑0 - ↑S.M - 1) = 0
    exact sum_eq_zero fun g _ => if_neg fun c => by push_cast at c; /-> g : ℕ;  x✝ : g ∈ range (2 * S.M + 1);  c : 0 - ↑S.M - 1 = ↑g - ↑S.M  ⊢ False -/ linarith [g.cast_nonneg (α := ℝ)]
  --> ⊢ ext S.M (S.v i s) (↑(h + 1) - ↑S.M - 1) = S.v i s (h + 1 - 1)
  | succ h => rw [← ext_v]; congr 1; simp; /-> ⊢ ↑h + 1 - ↑S.M - 1 = ↑h - ↑S.M -/ ring

def hpsi (i p b : ℕ) : (ℕ → ℝ) → ℝ := Happ O.J ev (range i) (fun n => mf i O.Q n - ∑ j ∈ range i, O.μ j) (S.psi i p b)

/-- The channels: the state, the state times one of the last `w` heights, and the Hamiltonian times the state. -/
def chan (i : ℕ) (x : T3) (n : ℕ → ℝ) : ℝ :=
  if x.1 = 0 then S.psi i x.2.1 x.2.2 n else if x.1 ≤ O.w then (∑ j ∈ range i, if O.pos i x.1 = j + 1 then n j else 0) * S.psi i x.2.1 x.2.2 n
  else O.sc * S.hpsi O i x.2.1 x.2.2 n

def act (i x s h : ℕ) : ℝ :=
  if x ≤ O.w then (if x = 1 ∧ O.push i = 1 then ((h : ℝ) - S.M) * S.v i s h else S.v i s h)
  else if x - (O.w + 1) = 0 then
    O.sc * ((O.Q i i * ((h : ℝ) - S.M) ^ 2 - O.μ i) * S.v i s h - O.J i / 2 * (S.v i s (h + 1) + S.v i s (h - 1)))
  else if x - (O.w + 1) ≤ O.w then
    O.sc * O.co i (x - (O.w + 1)) * ((h : ℝ) - S.M) * S.v i s h
  else S.v i s h

lemma chan_congr {i : ℕ} {n m : ℕ → ℝ} (h : ∀ j < i, n j = m j) (x : T3) : S.chan O i x n = S.chan O i x m := by
  have a : ∀ k, S.psi i x.2.1 x.2.2 (n + ev k) = S.psi i x.2.1 x.2.2 (m + ev k) := fun k => S.psi_congr (fun j hj => by simp [h j hj]) _ _
  have b : ∀ k, S.psi i x.2.1 x.2.2 (n - ev k) = S.psi i x.2.1 x.2.2 (m - ev k) := fun k => S.psi_congr (fun j hj => by simp [h j hj]) _ _
  simp only [chan, hpsi, Happ, a, b, S.psi_congr h, mf_congr h]
  rw [sum_congr rfl fun j hj => by rw [h j (mem_range.1 hj)]]

lemma chan_succ {i h e : ℕ} (he : e ≤ O.w + 1) (band : O.OK i) {n : ℕ → ℝ}
    (hn : n i = h - S.M) (p b : ℕ) :
    S.chan O (i + 1) (e, p, b) n = ∑ s ∈ range S.d, ∑ a ∈ range (S.m i), S.A i p s b a *
      ∑ t ∈ range (cnt O.w e), S.act O i (e + t) s h * S.chan O i (src O.w (O.push i) e + t, (p + s) % 2, a) n := by
  obtain ⟨le1, hpos, hco⟩ := band
  --> le1 : O.push i ≤ 1
  --> hpos : ∀ c < O.w, O.pos i (c + 1) ≤ i ∧ O.pos (i + 1) (c + 1) = if c = 0 ∧ O.push i = 1 then i + 1 else O.pos i (c + 1 - O.push i)
  --> hco : ∀ j < i, O.Q j i + O.Q i j = ∑ c ∈ range O.w, if O.pos i (c + 1) = j + 1 then O.co i (c + 1) else 0
  by_cases hw : e ≤ O.w
  --> hw : e ≤ O.w
  · simp only [cnt, src, if_pos hw, sum_range_one, add_zero, act]
    --> ⊢ S.chan O (i + 1) (e, p, b) n = ∑ x ∈ range S.d, ∑ x_1 ∈ range (S.m i), S.A i p x b x_1 * ((if e = 1 ∧ O.push i = 1 then (↑h - ↑S.M) * S.v i x h else S.v i x h) * S.chan O i (e - O.push i, (p + x) % 2, x_1) n)
    obtain _ | e := e
    --> he : 0 ≤ O.w + 1;  hw : 0 ≤ O.w
    --> ⊢ S.chan O (i + 1) (0, p, b) n = ∑ x ∈ range S.d, ∑ x_1 ∈ range (S.m i), S.A i p x b x_1 * ((if 0 = 1 ∧ O.push i = 1 then (↑h - ↑S.M) * S.v i x h else S.v i x h) * S.chan O i (0 - O.push i, (p + x) % 2, x_1) n)
    · simp [chan, psi, hn, ext_v]
    --> he : e + 1 ≤ O.w + 1;  hw : e + 1 ≤ O.w
    --> ⊢ S.chan O (i + 1) (e + 1, p, b) n = ∑ x ∈ range S.d, ∑ x_1 ∈ range (S.m i), S.A i p x b x_1 * ((if e + 1 = 1 ∧ O.push i = 1 then (↑h - ↑S.M) * S.v i x h else S.v i x h) * S.chan O i (e + 1 - O.push i, (p + x) % 2, x_1) n)
    have hp := (hpos e hw).2
    --> hp : O.pos (i + 1) (e + 1) = if e = 0 ∧ O.push i = 1 then i + 1 else O.pos i (e + 1 - O.push i)
    by_cases c : e = 0 ∧ O.push i = 1
    --> c : e = 0 ∧ O.push i = 1
    · rw [if_pos c] at hp
      --> hp : O.pos (i + 1) (e + 1) = i + 1
      obtain ⟨rfl, c⟩ := c
      --> c : O.push i = 1;  he : 0 + 1 ≤ O.w + 1;  hw : 0 + 1 ≤ O.w;  hp : O.pos (i + 1) (0 + 1) = i + 1
      --> ⊢ S.chan O (i + 1) (0 + 1, p, b) n = ∑ x ∈ range S.d, ∑ x_1 ∈ range (S.m i), S.A i p x b x_1 * ((if 0 + 1 = 1 ∧ O.push i = 1 then (↑h - ↑S.M) * S.v i x h else S.v i x h) * S.chan O i (0 + 1 - O.push i, (p + x) % 2, x_1) n)
      have : (∑ j ∈ range (i + 1), if O.pos (i + 1) (0 + 1) = j + 1 then n j else 0) = n i := by rw [hp]; /-> ⊢ (∑ j ∈ range (i + 1), if i + 1 = j + 1 then n j else 0) = n i -/ simp
      simp only [chan, this, hw, c, psi, mul_sum]; simp [hn, ext_v]
      --> ⊢ ∑ x ∈ range S.d, ∑ x_1 ∈ range (S.m i), (↑h - ↑S.M) * (S.A i p x b x_1 * (S.v i x h * S.psi i ((p + x) % 2) x_1 n)) = ∑ x ∈ range S.d, ∑ x_1 ∈ range (S.m i), S.A i p x b x_1 * ((↑h - ↑S.M) * S.v i x h * S.psi i ((p + x) % 2) x_1 n)
      exact sum_congr rfl fun _ _ => sum_congr rfl fun _ _ => by ring
    --> c : ¬(e = 0 ∧ O.push i = 1)
    · rw [if_neg c] at hp
      --> hp : O.pos (i + 1) (e + 1) = O.pos i (e + 1 - O.push i)
      obtain ⟨f, hf⟩ : ∃ f, e + 1 - O.push i = f + 1 := ⟨e - O.push i, by omega⟩
      have hf' : f + 1 ≤ O.w := by omega
      have := (hpos f hf').1
      --> this : O.pos i (f + 1) ≤ i
      simp only [chan, hp, hf, if_pos hw, if_pos hf', Nat.succ_ne_zero, if_false, if_neg (show ¬(e + 1 = 1 ∧ O.push i = 1) by omega),
        sum_range_succ _ i, if_neg (show O.pos i (f + 1) ≠ i + 1 by omega), add_zero, psi, hn, ext_v]
      --> ⊢ (∑ x ∈ range i, if O.pos i (f + 1) = x + 1 then n x else 0) * ∑ x ∈ range S.d, ∑ x_1 ∈ range (S.m i), S.A i p x b x_1 * (S.v i x h * S.psi i ((p + x) % 2) x_1 n) = ∑ x ∈ range S.d, ∑ x_1 ∈ range (S.m i), S.A i p x b x_1 * (S.v i x h * ((∑ x ∈ range i, if O.pos i (f + 1) = x + 1 then n x else 0) * S.psi i ((p + x) % 2) x_1 n))
      generalize (∑ j ∈ range i, if O.pos i (f + 1) = j + 1 then n j else 0) = x
      --> x : ℝ
      --> ⊢ x * … = ∑ x_1 ∈ range S.d, ∑ x_2 ∈ range (S.m i), S.A i p x_1 b x_2 * (S.v i x_1 h * (x * S.psi i ((p + x_1) % 2) x_2 n))
      simp only [mul_sum]
      --> ⊢ ∑ x_1 ∈ range S.d, ∑ i_1 ∈ range (S.m i), x * (S.A i p x_1 b i_1 * (S.v i x_1 h * S.psi i ((p + x_1) % 2) i_1 n)) = …
      exact sum_congr rfl fun _ _ => sum_congr rfl fun _ _ => by ring
  --> hw : ¬e ≤ O.w
  obtain rfl : e = O.w + 1 := by omega
  --> ⊢ S.chan O (i + 1) (O.w + 1, p, b) n = ∑ s ∈ range S.d, ∑ a ∈ range (S.m i), S.A i p s b a * ∑ t ∈ range (cnt O.w (O.w + 1)), S.act O i (O.w + 1 + t) s h * S.chan O i (src O.w (O.push i) (O.w + 1) + t, (p + s) % 2, a) n
  have a1 : ∀ p a, S.psi i p a (n + ev i) = S.psi i p a n := S.psi_congr fun j hj => by simp [ev, hj.ne]
  have a2 : ∀ p a, S.psi i p a (n - ev i) = S.psi i p a n := S.psi_congr fun j hj => by simp [ev, hj.ne]
  set C := ∑ j ∈ range i, (O.Q j i + O.Q i j) * n j with hC
  have m1 : mf (i + 1) O.Q n = mf i O.Q n + O.Q i i * n i ^ 2 + n i * C := by
    simp only [mf, sum_range_succ, sum_add_distrib, hC]
    --> ⊢ ∑ x ∈ range i, ∑ j ∈ range i, n x * O.Q x j * n j + ∑ j ∈ range i, n i * O.Q i j * n j + (∑ x ∈ range i, n x * O.Q x i * n i + n i * O.Q i i * n i) = ∑ x ∈ range i, ∑ j ∈ range i, n x * O.Q x j * n j + O.Q i i * n i ^ 2 + n i * ∑ j ∈ range i, (O.Q j i + O.Q i j) * n j
    have : ∑ j ∈ range i, n j * O.Q j i * n i + ∑ j ∈ range i, n i * O.Q i j * n j = n i * ∑ j ∈ range i, (O.Q j i + O.Q i j) * n j := by
      rw [← sum_add_distrib, mul_sum]; /-> ⊢ ∑ x ∈ range i, (n x * O.Q x i * n i + n i * O.Q i x * n x) = ∑ i_1 ∈ range i, n i * ((O.Q i_1 i + O.Q i i_1) * n i_1) -/ exact sum_congr rfl fun _ _ => by ring
    linarith
  have m2 : C = ∑ c ∈ range O.w, O.co i (c + 1) * ∑ j ∈ range i, if O.pos i (c + 1) = j + 1 then n j else 0 := by
    simp only [hC, mul_sum]; rw [sum_comm]
    --> ⊢ ∑ j ∈ range i, (O.Q j i + O.Q i j) * n j = ∑ y ∈ range i, ∑ x ∈ range O.w, O.co i (x + 1) * if O.pos i (x + 1) = y + 1 then n y else 0
    refine sum_congr rfl fun j hj => ?_
    --> j : ℕ;  hj : j ∈ range i
    --> ⊢ (O.Q j i + O.Q i j) * n j = ∑ x ∈ range O.w, O.co i (x + 1) * if O.pos i (x + 1) = j + 1 then n j else 0
    rw [hco j (mem_range.1 hj), sum_mul]
    --> ⊢ ∑ i_1 ∈ range O.w, (if O.pos i (i_1 + 1) = j + 1 then O.co i (i_1 + 1) else 0) * n j = …
    exact sum_congr rfl fun _ _ => by split_ifs <;> simp
  have rhs : ∀ s q a, ∑ t ∈ range (cnt O.w (O.w + 1)), S.act O i (O.w + 1 + t) s h * S.chan O i (src O.w (O.push i) (O.w + 1) + t, q, a) n =
      O.sc * (((O.Q i i * n i ^ 2 - O.μ i) * S.v i s h - O.J i / 2 * (S.v i s (h + 1) + S.v i s (h - 1))) * S.psi i q a n +
        S.v i s h * S.hpsi O i q a n) + O.sc * n i * S.v i s h * S.psi i q a n * C := by
    intro s q a
    --> s q a : ℕ
    simp only [cnt, src, if_neg hw, zero_add]
    --> ⊢ ∑ x ∈ range (O.w + 2), S.act O i (O.w + 1 + x) s h * S.chan O i (x, q, a) n = …
    rw [sum_range_succ, sum_range_succ', add_assoc, add_comm]
    --> ⊢ S.act O i (O.w + 1 + 0) s h * S.chan O i (0, q, a) n + S.act O i (O.w + 1 + (O.w + 1)) s h * S.chan O i (O.w + 1, q, a) n + ∑ k ∈ range O.w, S.act O i (O.w + 1 + (k + 1)) s h * S.chan O i (k + 1, q, a) n = …
    congr 1
    --> ⊢ S.act O i (O.w + 1 + 0) s h * S.chan O i (0, q, a) n + S.act O i (O.w + 1 + (O.w + 1)) s h * S.chan O i (O.w + 1, q, a) n = O.sc * (((O.Q i i * n i ^ 2 - O.μ i) * S.v i s h - O.J i / 2 * (S.v i s (h + 1) + S.v i s (h - 1))) * S.psi i q a n + S.v i s h * S.hpsi O i q a n)
    · simp only [act, chan, add_zero, if_neg hw, Nat.sub_self, if_true, Nat.add_sub_cancel_left, Nat.succ_ne_zero, if_false,
        if_neg (show ¬O.w + 1 + (O.w + 1) ≤ O.w by omega), hn]; /-> ⊢ O.sc * ((O.Q i i * (↑h - ↑S.M) ^ 2 - O.μ i) * S.v i s h - …) * S.psi i q a n + S.v i s h * (O.sc * S.hpsi O i q a n) = O.sc * (((O.Q i i * (↑h - ↑S.M) ^ 2 - O.μ i) * S.v i s h - O.J i / 2 * (S.v i s (h + 1) + S.v i s (h - 1))) * S.psi i q a n + S.v i s h * S.hpsi O i q a n) -/ ring
    --> ⊢ ∑ k ∈ range O.w, S.act O i (O.w + 1 + (k + 1)) s h * S.chan O i (k + 1, q, a) n = O.sc * n i * S.v i s h * S.psi i q a n * C
    · rw [m2, mul_sum]
      --> ⊢ … = ∑ i_1 ∈ range O.w, … * (O.co i (i_1 + 1) * ∑ j ∈ range i, if O.pos i (i_1 + 1) = j + 1 then n j else 0)
      refine sum_congr rfl fun c hc => ?_
      --> c : ℕ;  hc : c ∈ range O.w
      --> ⊢ S.act O i (O.w + 1 + (c + 1)) s h * S.chan O i (c + 1, q, a) n = … * (O.co i (c + 1) * ∑ j ∈ range i, if O.pos i (c + 1) = j + 1 then n j else 0)
      simp only [act, chan, Nat.add_sub_cancel_left, Nat.succ_ne_zero, if_false, if_neg (show ¬O.w + 1 + (c + 1) ≤ O.w by omega),
        if_pos (show c + 1 ≤ O.w from mem_range.1 hc), hn]
      --> ⊢ O.sc * O.co i (c + 1) * (↑h - ↑S.M) * S.v i s h * ((∑ x ∈ range i, if O.pos i (c + 1) = x + 1 then n x else 0) * S.psi i q a n) = O.sc * (↑h - ↑S.M) * S.v i s h * S.psi i q a n * …
      ring
  have hops : ∑ j ∈ range i, O.J j / 2 * (S.psi (i + 1) p b (n + ev j) + S.psi (i + 1) p b (n - ev j)) =
      ∑ s ∈ range S.d, ∑ a ∈ range (S.m i), S.A i p s b a * S.v i s h *
        ∑ j ∈ range i, O.J j / 2 * (S.psi i ((p + s) % 2) a (n + ev j) + S.psi i ((p + s) % 2) a (n - ev j)) := by
    simp only [psi, ← sum_add_distrib, mul_sum]
    rw [sum_comm]; refine sum_congr rfl fun s _ => ?_
    --> s : ℕ;  x✝ : s ∈ range S.d
    --> ⊢ ∑ x ∈ range i, ∑ i_1 ∈ range (S.m i), O.J x / 2 * (S.A i p s b i_1 * (ext S.M (S.v i s) ((n + ev x) i) * S.psi i ((p + s) % 2) i_1 (n + ev x)) + S.A i p s b i_1 * (ext S.M (S.v i s) ((n - ev x) i) * S.psi i ((p + s) % 2) i_1 (n - ev x))) = ∑ x ∈ range (S.m i), ∑ i_1 ∈ range i, S.A i p s b x * S.v i s h * (O.J i_1 / 2 * (S.psi i ((p + s) % 2) x (n + ev i_1) + S.psi i ((p + s) % 2) x (n - ev i_1)))
    rw [sum_comm]; refine sum_congr rfl fun a _ => sum_congr rfl fun j hj => ?_
    --> a : ℕ;  x✝ : a ∈ range (S.m i);  j : ℕ;  hj : j ∈ range i
    --> ⊢ O.J j / 2 * (S.A i p s b a * (ext S.M (S.v i s) ((n + ev j) i) * S.psi i ((p + s) % 2) a (n + ev j)) + S.A i p s b a * (ext S.M (S.v i s) ((n - ev j) i) * S.psi i ((p + s) % 2) a (n - ev j))) = S.A i p s b a * S.v i s h * (O.J j / 2 * (S.psi i ((p + s) % 2) a (n + ev j) + S.psi i ((p + s) % 2) a (n - ev j)))
    have : ev j i = 0 := if_neg (by grind)
    simp only [Pi.add_apply, Pi.sub_apply, this, add_zero, sub_zero, hn, ext_v]; /-> ⊢ O.J j / 2 * (S.A i p s b a * (S.v i s h * S.psi i ((p + s) % 2) a (n + ev j)) + S.A i p s b a * (S.v i s h * S.psi i ((p + s) % 2) a (n - ev j))) = … -/ ring
  simp only [rhs]
  --> ⊢ S.chan O (i + 1) (O.w + 1, p, b) n = ∑ x ∈ range S.d, ∑ x_1 ∈ range (S.m i), S.A i p x b x_1 * (O.sc * (((O.Q i i * n i ^ 2 - O.μ i) * S.v i x h - O.J i / 2 * (S.v i x (h + 1) + S.v i x (h - 1))) * S.psi i ((p + x) % 2) x_1 n + S.v i x h * S.hpsi O i ((p + x) % 2) x_1 n) + O.sc * n i * S.v i x h * S.psi i ((p + x) % 2) x_1 n * C)
  simp only [chan, Nat.succ_ne_zero, if_false, if_neg hw, hpsi, Happ]
  rw [sum_range_succ, sum_range_succ, hops, m1]
  have : ev i i = 1 := if_pos rfl
  generalize ∑ j ∈ range i, O.μ j = u
  --> u : ℝ  ⊢ (long)
  simp only [psi, a1, a2, Pi.add_apply, Pi.sub_apply, this, hn, ext_v, ext_up, ext_down]
  simp only [mul_sum _ _ O.sc, mul_sum (range S.d), mul_sum (range (S.m i)), ← sum_add_distrib, ← sum_sub_distrib]
  exact sum_congr rfl fun _ _ => sum_congr rfl fun _ _ => by ring

def idx (D i : ℕ) : Finset T3 := range D ×ˢ range 2 ×ˢ range (S.m i)
lemma mem_idx {D i e p b : ℕ} : (e, p, b) ∈ S.idx D i ↔ e < D ∧ p < 2 ∧ b < S.m i := by
  simp only [idx, mem_product, mem_range]

def gram (Z : ℕ → ℝ → ℝ → ℝ) (i : ℕ) (x y : T3) : ℝ :=
  kf (Box S.M i) (fun n m => ∏ j ∈ range i, Z j (n j) (m j)) (S.chan O i x) (S.chan O i y)

def tr (i : ℕ) (x : T3) (h : ℕ) (y : T3) : ℝ := ∑ s ∈ range S.d, ∑ a ∈ range (S.m i), S.A i x.2.1 s x.2.2 a *
  ∑ t ∈ range (cnt O.w x.1), S.act O i (x.1 + t) s h * if (src O.w (O.push i) x.1 + t, (x.2.1 + s) % 2, a) = y then 1 else 0

/-- The transfer map on Gram matrices. It preserves positivity. -/
def step (Z : ℕ → ℕ → ℝ) (D i : ℕ) (Γ : T3 → T3 → ℝ) (x y : T3) : ℝ :=
  ∑ h ∈ range (2 * S.M + 1), ∑ g ∈ range (2 * S.M + 1), Z h g * kf (S.idx D i) Γ (S.tr O i x h) (S.tr O i y g)

lemma src_le {w j e t : ℕ} (h : t < cnt w e) : src w j e + t ≤ e := by
  unfold cnt at h; unfold src; /-> h : t < if e ≤ w then 1 else w + 2  ⊢ (if e ≤ w then e - j else 0) + t ≤ e -/ split_ifs at h ⊢ <;> omega

lemma tr_sum {D i e : ℕ} (he : e < D) (p b h : ℕ) (F : T3 → ℝ) : ∑ y ∈ S.idx D i, S.tr O i (e, p, b) h y * F y =
    ∑ s ∈ range S.d, ∑ a ∈ range (S.m i), S.A i p s b a *
      ∑ t ∈ range (cnt O.w e), S.act O i (e + t) s h * F (src O.w (O.push i) e + t, (p + s) % 2, a) := by
  simp only [tr, mul_sum, sum_mul]
  --> ⊢ ∑ x ∈ S.idx D i, ∑ x_1 ∈ range S.d, ∑ x_2 ∈ range (S.m i), ∑ i_1 ∈ range (cnt O.w e), S.A i p x_1 b x_2 * (S.act O i (e + i_1) x_1 h * if (src O.w (O.push i) e + i_1, (p + x_1) % 2, x_2) = x then 1 else 0) * F x = ∑ x ∈ range S.d, ∑ x_1 ∈ range (S.m i), ∑ i_1 ∈ range (cnt O.w e), S.A i p x b x_1 * (S.act O i (e + i_1) x h * F (src O.w (O.push i) e + i_1, (p + x) % 2, x_1))
  rw [sum_comm]; refine sum_congr rfl fun s _ => ?_
  --> s : ℕ;  x✝ : s ∈ range S.d
  --> ⊢ ∑ x ∈ S.idx D i, ∑ x_1 ∈ range (S.m i), ∑ i_1 ∈ range (cnt O.w e), S.A i p s b x_1 * (S.act O i (e + i_1) s h * if (src O.w (O.push i) e + i_1, (p + s) % 2, x_1) = x then 1 else 0) * F x = ∑ x ∈ range (S.m i), ∑ i_1 ∈ range (cnt O.w e), S.A i p s b x * (S.act O i (e + i_1) s h * F (src O.w (O.push i) e + i_1, (p + s) % 2, x))
  rw [sum_comm]; refine sum_congr rfl fun a ha => ?_
  --> a : ℕ;  ha : a ∈ range (S.m i)
  --> ⊢ ∑ x ∈ S.idx D i, ∑ i_1 ∈ range (cnt O.w e), S.A i p s b a * (S.act O i (e + i_1) s h * if (src O.w (O.push i) e + i_1, (p + s) % 2, a) = x then 1 else 0) * F x = ∑ i_1 ∈ range (cnt O.w e), S.A i p s b a * (S.act O i (e + i_1) s h * F (src O.w (O.push i) e + i_1, (p + s) % 2, a))
  rw [sum_comm]; refine sum_congr rfl fun t ht => ?_
  --> t : ℕ;  ht : t ∈ range (cnt O.w e)
  --> ⊢ ∑ x ∈ S.idx D i, S.A i p s b a * (S.act O i (e + t) s h * if (src O.w (O.push i) e + t, (p + s) % 2, a) = x then 1 else 0) * F x = S.A i p s b a * (S.act O i (e + t) s h * F (src O.w (O.push i) e + t, (p + s) % 2, a))
  have : (src O.w (O.push i) e + t, (p + s) % 2, a) ∈ S.idx D i :=
    S.mem_idx.2 ⟨(src_le (mem_range.1 ht)).trans_lt he, by omega, mem_range.1 ha⟩
  simp [this, mul_assoc]

lemma kf_lin {X Y : Type} (K : Finset X) (I : Finset Y) (k : X → X → ℝ) (f : Y → X → ℝ) (u v : Y → ℝ) :
    kf K k (fun n => ∑ y ∈ I, u y * f y n) (fun n => ∑ y ∈ I, v y * f y n) = kf I (fun x y => kf K k (f x) (f y)) u v := by
  simp only [kf, sum_mul]
  --> ⊢ ∑ x ∈ K, ∑ x_1 ∈ K, ∑ i ∈ I, u i * f i x * k x x_1 * ∑ y ∈ I, v y * f y x_1 = ∑ x ∈ I, ∑ y ∈ I, (u x * ∑ x_1 ∈ K, ∑ y_1 ∈ K, f x x_1 * k x_1 y_1 * f y y_1) * v y
  simp only [mul_sum, sum_mul, sum_comm (s := K) (t := I)]
  --> ⊢ ∑ x ∈ I, ∑ y ∈ I, ∑ x_1 ∈ K, ∑ x_2 ∈ K, u x * f x x_1 * k x_1 x_2 * (v y * f y x_2) = ∑ x ∈ I, ∑ x_1 ∈ I, ∑ x_2 ∈ K, ∑ i ∈ K, u x * (f x x_2 * k x_2 i * f x_1 i) * v x_1
  exact sum_congr rfl fun _ _ => sum_congr rfl fun _ _ => sum_congr rfl fun _ _ => sum_congr rfl fun _ _ => by ring

lemma gram_succ (Z : ℕ → ℝ → ℝ → ℝ) {D i : ℕ} (hD : D ≤ O.w + 2) (band : O.OK i)
    {x y : T3} (hx : x.1 < D) (hy : y.1 < D) :
    S.gram O Z (i + 1) x y = S.step O (fun h g => Z i (h - S.M) (g - S.M)) D i (S.gram O Z i) x y := by
  have e : ∀ x : T3, x.1 < D → ∀ (h : ℕ) n, S.chan O (i + 1) x (Function.update n i ((h : ℝ) - S.M)) =
      ∑ y ∈ S.idx D i, S.tr O i x h y * S.chan O i y n := by
    rintro ⟨e, p, b⟩ (he : e < D) h n
    --> e p b : ℕ;  he : e < D;  h : ℕ;  n : ℕ → ℝ
    --> ⊢ S.chan O (i + 1) (e, p, b) (Function.update n i (↑h - ↑S.M)) = ∑ y ∈ S.idx D i, S.tr O i (e, p, b) h y * S.chan O i y n
    rw [S.tr_sum O he, S.chan_succ O (h := h) (by omega) band (by simp)]
    --> ⊢ ∑ s ∈ range S.d, ∑ a ∈ range (S.m i), S.A i p s b a * ∑ t ∈ range (cnt O.w e), S.act O i (e + t) s h * S.chan O i (src O.w (O.push i) e + t, (p + s) % 2, a) (Function.update n i (↑h - ↑S.M)) = ∑ s ∈ range S.d, ∑ a ∈ range (S.m i), S.A i p s b a * ∑ t ∈ range (cnt O.w e), S.act O i (e + t) s h * S.chan O i (src O.w (O.push i) e + t, (p + s) % 2, a) n
    simp only [S.chan_congr O (i := i) (n := Function.update n i ((h : ℝ) - S.M)) (m := n) fun j hj => by simp [hj.ne]]
  rw [gram, kf, sum_Box]
  --> ⊢ ∑ h ∈ range (2 * S.M + 1), ∑ n ∈ Box S.M i, ∑ y_1 ∈ Box S.M (i + 1), (S.chan O (i + 1) x (Function.update n i (↑h - ↑S.M)) * ∏ j ∈ range (i + 1), Z j (Function.update n i (↑h - ↑S.M) j) (y_1 j)) * S.chan O (i + 1) y y_1 = …
  refine sum_congr rfl fun h _ => ?_
  --> h : ℕ;  x✝ : h ∈ range (2 * S.M + 1)
  --> ⊢ … = ∑ g ∈ range (2 * S.M + 1), … h g * kf (S.idx D i) (S.gram O Z i) (S.tr O i x h) (S.tr O i y g)
  simp only [sum_Box]
  --> ⊢ ∑ x_1 ∈ Box S.M i, ∑ h_1 ∈ range (2 * S.M + 1), ∑ n ∈ Box S.M i, (S.chan O (i + 1) x (Function.update x_1 i (↑h - ↑S.M)) * ∏ j ∈ range (i + 1), Z j (Function.update x_1 i (↑h - ↑S.M) j) (Function.update n i (↑h_1 - ↑S.M) j)) * S.chan O (i + 1) y (Function.update n i (↑h_1 - ↑S.M)) = ∑ x_1 ∈ range (2 * S.M + 1), Z i (↑h - ↑S.M) (↑x_1 - ↑S.M) * kf (S.idx D i) (S.gram O Z i) (S.tr O i x h) (S.tr O i y x_1)
  rw [sum_comm]
  --> ⊢ ∑ y_1 ∈ range (2 * S.M + 1), ∑ x_1 ∈ Box S.M i, ∑ n ∈ Box S.M i, (… * ∏ j ∈ range (i + 1), Z j … (Function.update n i (↑y_1 - ↑S.M) j)) * S.chan O (i + 1) y (Function.update n i (↑y_1 - ↑S.M)) = …
  refine sum_congr rfl fun g _ => ?_
  --> g : ℕ;  x✝ : g ∈ range (2 * S.M + 1)
  --> ⊢ ∑ x_1 ∈ Box S.M i, ∑ n ∈ Box S.M i, (… * ∏ j ∈ range (i + 1), Z j … (Function.update n i (↑g - ↑S.M) j)) * S.chan O (i + 1) y (Function.update n i (↑g - ↑S.M)) = Z i (↑h - ↑S.M) (↑g - ↑S.M) * kf (S.idx D i) (S.gram O Z i) (S.tr O i x h) (S.tr O i y g)
  unfold gram
  --> ⊢ … = Z i (↑h - ↑S.M) (↑g - ↑S.M) * kf (S.idx D i) (fun x y => kf (Box S.M i) (fun n m => ∏ j ∈ range i, Z j (n j) (m j)) (S.chan O i x) (S.chan O i y)) (S.tr O i x h) (S.tr O i y g)
  rw [← kf_lin, ← kf_mul]
  --> ⊢ … = kf (Box S.M i) (fun x y => Z i (↑h - ↑S.M) (↑g - ↑S.M) * ∏ j ∈ range i, Z j (x j) (y j)) (fun n => ∑ y ∈ S.idx D i, S.tr O i x h y * S.chan O i y n) fun n => ∑ y_1 ∈ S.idx D i, S.tr O i y g y_1 * S.chan O i y_1 n
  refine sum_congr rfl fun n _ => sum_congr rfl fun m _ => ?_
  --> n : ℕ → ℝ;  x✝¹ : n ∈ Box S.M i;  m : ℕ → ℝ;  x✝ : m ∈ Box S.M i
  --> ⊢ (S.chan O (i + 1) x (Function.update n i (↑h - ↑S.M)) * ∏ j ∈ range (i + 1), Z j (Function.update n i (↑h - ↑S.M) j) (Function.update m i (↑g - ↑S.M) j)) * S.chan O (i + 1) y (Function.update m i (↑g - ↑S.M)) = … n * (fun x y => Z i (↑h - ↑S.M) (↑g - ↑S.M) * ∏ j ∈ range i, Z j (x j) (y j)) n m * (fun n => …) m
  rw [e x hx, e y hy, prod_range_succ_comm]
  --> ⊢ (∑ y ∈ S.idx D i, S.tr O i x h y * S.chan O i y n) * (Z i (Function.update n i (↑h - ↑S.M) i) (Function.update m i (↑g - ↑S.M) i) * ∏ x ∈ range i, Z x (Function.update n i (↑h - ↑S.M) x) (Function.update m i (↑g - ↑S.M) x)) * ∑ y_1 ∈ S.idx D i, S.tr O i y g y_1 * S.chan O i y_1 m = …
  simp only [Function.update_self]
  --> ⊢ … * (Z i (↑h - ↑S.M) (↑g - ↑S.M) * …) * … = (∑ y ∈ S.idx D i, S.tr O i x h y * S.chan O i y n) * (Z i (↑h - ↑S.M) (↑g - ↑S.M) * ∏ j ∈ range i, Z j (n j) (m j)) * ∑ y_1 ∈ S.idx D i, S.tr O i y g y_1 * S.chan O i y_1 m
  congr 3
  --> ⊢ … = ∏ j ∈ range i, Z j (n j) (m j)
  exact prod_congr rfl fun j hj => by simp [(mem_range.1 hj).ne]

lemma PK_lin {X Y ι : Type} {k : X → X → ℝ} (h : PK k) (I : Finset ι) (c : Y → ι → ℝ) (φ : Y → ι → X) :
    PK fun x y => ∑ i ∈ I, ∑ j ∈ I, c x i * k (φ x i) (φ y j) * c y j := by
  refine ⟨fun x y => ?_, fun K u => ?_⟩
  --> x y : Y  ⊢ (fun x y => …) x y = (fun x y => ∑ i ∈ I, ∑ j ∈ I, c x i * k (φ x i) (φ y j) * c y j) y x
  · dsimp only; rw [sum_comm]; /-> ⊢ ∑ y_1 ∈ I, ∑ x_1 ∈ I, c x x_1 * k (φ x x_1) (φ y y_1) * c y y_1 = ∑ i ∈ I, ∑ j ∈ I, c y i * k (φ y i) (φ x j) * c x j -/ exact sum_congr rfl fun _ _ => sum_congr rfl fun _ _ => by rw [h.1]; /-> x✝³ : ι;  x✝² : x✝³ ∈ I;  x✝¹ : ι;  x✝ : x✝¹ ∈ I  ⊢ c x x✝¹ * k (φ y x✝³) (φ x x✝¹) * c y x✝³ = c y x✝³ * k (φ y x✝³) (φ x x✝¹) * c x x✝¹ -/ ring
  --> K : Finset Y;  u : Y → ℝ
  --> ⊢ 0 ≤ ∑ x ∈ K, ∑ y ∈ K, u x * (fun x y => ∑ i ∈ I, ∑ j ∈ I, c x i * k (φ x i) (φ y j) * c y j) x y * u y
  · refine ((h.comp fun p : Y × ι => φ p.1 p.2).2 (K ×ˢ I) fun p => u p.1 * c p.1 p.2).trans_eq ?_
    --> ⊢ ∑ x ∈ K ×ˢ I, ∑ y ∈ K ×ˢ I, u x.1 * c x.1 x.2 * (fun x y => k (φ x.1 x.2) (φ y.1 y.2)) x y * (u y.1 * c y.1 y.2) = …
    simp only [sum_product, mul_sum, sum_mul, sum_comm (s := I) (t := K)]
    --> ⊢ ∑ x ∈ K, ∑ y ∈ K, ∑ x_1 ∈ I, ∑ x_2 ∈ I, u x * c x x_1 * k (φ x x_1) (φ y x_2) * (u y * c y x_2) = ∑ x ∈ K, ∑ x_1 ∈ K, ∑ x_2 ∈ I, ∑ i ∈ I, u x * (c x x_2 * k (φ x x_2) (φ x_1 i) * c x_1 i) * u x_1
    exact sum_congr rfl fun _ _ => sum_congr rfl fun _ _ => sum_congr rfl fun _ _ => sum_congr rfl fun _ _ => by ring

lemma step_pk {Z : ℕ → ℕ → ℝ} (hZ : PK Z) (D i : ℕ) {Γ : T3 → T3 → ℝ} (h : PK Γ) : PK (S.step O Z D i Γ) := by
  have a := PK_lin h (S.idx D i) (fun p : T3 × ℕ => S.tr O i p.1 p.2) fun _ => id
  --> a : PK fun x y => ∑ i_1 ∈ S.idx D i, ∑ j ∈ S.idx D i, S.tr O i x.1 x.2 i_1 * Γ (id i_1) (id j) * S.tr O i y.1 y.2 j
  have b := PK_lin ((hZ.comp Prod.snd).mul a) (range (2 * S.M + 1)) (fun (_ : T3) _ => 1) fun x h => (x, h)
  --> b : PK fun x y => ∑ i_1 ∈ range (2 * S.M + 1), ∑ j ∈ range (2 * S.M + 1), 1 * (Z (x, i_1).2 (y, j).2 * ∑ i_2 ∈ S.idx D i, ∑ j_1 ∈ S.idx D i, S.tr O i (x, i_1).1 (x, i_1).2 i_2 * Γ (id i_2) (id j_1) * S.tr O i (y, j).1 (y, j).2 j_1) * 1
  simp only [one_mul, mul_one] at b
  --> b : PK fun x y => ∑ x_1 ∈ range (2 * S.M + 1), ∑ x_2 ∈ range (2 * S.M + 1), Z x_1 x_2 * ∑ x_3 ∈ S.idx D i, ∑ x_4 ∈ S.idx D i, S.tr O i x x_1 x_3 * Γ (id x_3) (id x_4) * S.tr O i y x_2 x_4
  exact b

lemma step_eq (Z : ℕ → ℕ → ℝ) {D i c e : ℕ} (hc : c < D) (he : e < D) (Γ : T3 → T3 → ℝ) (p b q f : ℕ) :
    S.step O Z D i Γ (c, p, b) (e, q, f) = ∑ s ∈ range S.d, ∑ a ∈ range (S.m i), S.A i p s b a *
      ∑ t ∈ range (cnt O.w c), ∑ u ∈ range (cnt O.w e), ∑ r ∈ range S.d,
        (∑ h ∈ range (2 * S.M + 1), S.act O i (c + t) s h * ∑ g ∈ range (2 * S.M + 1), Z h g * S.act O i (e + u) r g) *
          ∑ x ∈ range (S.m i), S.A i q r f x * Γ (src O.w (O.push i) c + t, (p + s) % 2, a) (src O.w (O.push i) e + u, (q + r) % 2, x) := by
  simp only [step, kf, mul_assoc, ← mul_sum, mul_comm (Γ _ _) (S.tr _ _ _ _ _), S.tr_sum O hc, S.tr_sum O he]
  generalize range (2 * S.M + 1) = H
  --> H : Finset ℕ  ⊢ (long)
  generalize range (S.m i) = A
  --> A : Finset ℕ  ⊢ (long)
  generalize range S.d = R
  --> R : Finset ℕ  ⊢ (long)
  generalize range (cnt O.w c) = T
  --> T : Finset ℕ  ⊢ (long)
  generalize range (cnt O.w e) = U
  --> U : Finset ℕ  ⊢ (long)
  simp only [mul_sum]
  simp only [sum_mul, mul_sum, sum_comm (s := A) (t := U), sum_comm (s := R) (t := U)]
  have out : ∀ (K : Finset ℕ) (f : ℕ → ℕ → ℕ → ℝ), ∑ h ∈ H, ∑ g ∈ H, ∑ x ∈ K, f h g x = ∑ x ∈ K, ∑ h ∈ H, ∑ g ∈ H, f h g x :=
    fun K f => (sum_congr rfl fun _ _ => sum_comm).trans sum_comm
  iterate 6 refine (out _ _).trans (sum_congr rfl fun _ _ => ?_)
  --> x✝¹⁰ : x✝¹¹ ∈ R;  x✝⁸ : x✝⁹ ∈ A;  x✝⁶ : x✝⁷ ∈ T;  x✝⁴ : x✝⁵ ∈ U;  x✝² : x✝³ ∈ R;  x✝ : x✝¹ ∈ A
  --> ⊢ (long)
  iterate 2 refine sum_congr rfl fun _ _ => ?_
  --> x✝¹⁴ : x✝¹⁵ ∈ R;  x✝¹² : x✝¹³ ∈ A;  x✝¹⁰ : x✝¹¹ ∈ T;  x✝⁸ : x✝⁹ ∈ U;  x✝⁶ : x✝⁷ ∈ R;  x✝⁴ : x✝⁵ ∈ A
  --> x✝² : x✝³ ∈ H;  x✝ : x✝¹ ∈ H  ⊢ (long)
  ring

/-- A padding of the diagonal outweighs errors of at most `f x * e y + e x * f y`. -/
lemma dominant {X : Type} [DecidableEq X] (I : Finset X) (Γ : X → X → ℝ) (f e ω pad : X → ℝ)
    (hs : ∀ x ∈ I, ∀ y ∈ I, Γ x y = Γ y x) (hb : ∀ x ∈ I, ∀ y ∈ I, |Γ x y| ≤ f x * e y + e x * f y)
    (hp : ∀ x ∈ I, 0 < ω x ∧ (f x * ∑ y ∈ I, e y * ω y + e x * ∑ y ∈ I, f y * ω y) / ω x ≤ pad x) :
    PK fun x y => if x ∈ I ∧ y ∈ I then Γ x y + if x = y then pad x else 0 else 0 := by
  refine ⟨fun x y => by have := hs x; grind, fun K c => ?_⟩
  --> K : Finset X;  c : X → ℝ  ⊢ 0 ≤ ∑ x ∈ K, ∑ y ∈ K, c x * (fun x y => …) x y * c y
  have : ∑ x ∈ K, ∑ y ∈ K, c x * (if x ∈ I ∧ y ∈ I then Γ x y + if x = y then pad x else 0 else 0) * c y =
      ∑ x ∈ K ∩ I, ∑ y ∈ K ∩ I, c x * (Γ x y + if x = y then pad x else 0) * c y := by
    simp [ite_and]
  rw [this]
  --> ⊢ 0 ≤ ∑ x ∈ K ∩ I, ∑ y ∈ K ∩ I, c x * (Γ x y + if x = y then pad x else 0) * c y
  have sub : K ∩ I ⊆ I := inter_subset_right
  generalize K ∩ I = L at sub
  --> L : Finset X;  sub : L ⊆ I  ⊢ 0 ≤ ∑ x ∈ L, ∑ y ∈ L, c x * (Γ x y + if x = y then pad x else 0) * c y
  let t (x y : X) : ℝ := (f x * e y + e x * f y) * ω y / ω x * c x ^ 2
  have a : ∑ x ∈ L, ∑ y ∈ L, (c x * Γ x y * c y + t x y) ≤ ∑ x ∈ L, ∑ y ∈ L, c x * (Γ x y + if x = y then pad x else 0) * c y := by
    refine sum_le_sum fun x hx => ?_
    --> x : X;  hx : x ∈ L
    --> ⊢ ∑ y ∈ L, (c x * Γ x y * c y + t x y) ≤ ∑ y ∈ L, c x * (Γ x y + if x = y then pad x else 0) * c y
    simp only [mul_add, add_mul, sum_add_distrib, mul_ite, ite_mul, mul_zero, zero_mul, sum_ite_eq, if_pos hx]
    --> ⊢ ∑ x_1 ∈ L, c x * Γ x x_1 * c x_1 + ∑ x_1 ∈ L, t x x_1 ≤ ∑ x_1 ∈ L, c x * Γ x x_1 * c x_1 + c x * pad x * c x
    refine add_le_add le_rfl ((sum_le_sum_of_subset_of_nonneg sub fun y hy _ => ?_).trans ?_)
    --> y : X;  hy : y ∈ I;  x✝ : y ∉ L  ⊢ 0 ≤ t x y
    · have := (abs_nonneg _).trans (hb x (sub hx) y hy); have := (hp y hy).1; have := (hp x (sub hx)).1; /-> this✝¹ : 0 ≤ f x * e y + e x * f y;  this✝ : 0 < ω y;  this : 0 < ω x -/ positivity
    --> ⊢ ∑ i ∈ I, t x i ≤ c x * pad x * c x
    · refine le_trans (le_of_eq ?_) ((mul_le_mul_of_nonneg_right (hp x (sub hx)).2 (sq_nonneg (c x))).trans_eq (by ring))
      --> ⊢ ∑ i ∈ I, t x i = (f x * ∑ y ∈ I, e y * ω y + e x * ∑ y ∈ I, f y * ω y) / ω x * c x ^ 2
      simp only [mul_sum, ← sum_add_distrib, sum_div, sum_mul]
      --> ⊢ ∑ i ∈ I, t x i = ∑ i ∈ I, (f x * (e i * ω i) + e x * (f i * ω i)) / ω x * c x ^ 2
      exact sum_congr rfl fun _ _ => by ring
  have b : 0 ≤ ∑ x ∈ L, ∑ y ∈ L, (c x * Γ x y * c y + t x y + (c x * Γ x y * c y + t y x)) := by
    refine sum_nonneg fun x hx => sum_nonneg fun y hy => ?_
    --> x : X;  hx : x ∈ L;  y : X;  hy : y ∈ L
    --> ⊢ 0 ≤ c x * Γ x y * c y + t x y + (c x * Γ x y * c y + t y x)
    obtain ⟨l, u⟩ := abs_le.1 (hb x (sub hx) y (sub hy))
    --> l : -(f x * e y + e x * f y) ≤ Γ x y;  u : Γ x y ≤ f x * e y + e x * f y
    have := (hp y (sub hy)).1; have := (hp x (sub hx)).1
    --> this✝ : 0 < ω y;  this : 0 < ω x
    have l : 0 ≤ f x * e y + e x * f y + Γ x y := by linarith
    have u : 0 ≤ f x * e y + e x * f y - Γ x y := by linarith
    refine le_of_le_of_eq (b := ((f x * e y + e x * f y + Γ x y) * (c x * ω y + c y * ω x) ^ 2 +
      (f x * e y + e x * f y - Γ x y) * (c x * ω y - c y * ω x) ^ 2) / (2 * ω x * ω y)) (by positivity) ?_
    --> ⊢ ((f x * e y + e x * f y + Γ x y) * (c x * ω y + c y * ω x) ^ 2 + (f x * e y + e x * f y - Γ x y) * (c x * ω y - c y * ω x) ^ 2) / (2 * ω x * ω y) = …
    simp only [t]; field_simp; /-> ⊢ … + … = 2 * (c x * ω y * (Γ x y * c y * ω x + (f x * e y + e x * f y) * c x * ω y) + c y * ω x * (Γ x y * c x * ω y + c y * ω x * (e x * f y + f x * e y))) -/ ring
  simp only [sum_add_distrib, sum_comm (f := fun x y => t y x)] at a b
  --> a : ∑ x ∈ L, ∑ x_1 ∈ L, c x * Γ x x_1 * c x_1 + ∑ x ∈ L, ∑ x_1 ∈ L, t x x_1 ≤ …
  --> b : 0 ≤ ∑ x ∈ L, ∑ x_1 ∈ L, c x * Γ x x_1 * c x_1 + ∑ x ∈ L, ∑ x_1 ∈ L, t x x_1 + (∑ x ∈ L, ∑ x_1 ∈ L, c x * Γ x x_1 * c x_1 + ∑ x ∈ L, ∑ x_1 ∈ L, t x x_1)
  linarith

/-- `Γ` bounds `U` times the Gram matrix from above if `σ = 1`, and from below if `σ = -1`. -/
def Bounds (Z : ℕ → ℝ → ℝ → ℝ) (D : ℕ) (σ U : ℝ) (i : ℕ) (Γ : T3 → T3 → ℝ) : Prop :=
  ∃ P, PK P ∧ ∀ x ∈ S.idx D i, ∀ y ∈ S.idx D i, Γ x y = U * S.gram O Z i x y + σ * P x y

theorem bounds_succ {Z : ℕ → ℝ → ℝ → ℝ} {D i : ℕ} {σ U : ℝ} {Γ Γ' : T3 → T3 → ℝ} (hσ : σ = 1 ∨ σ = -1) (hD : D ≤ O.w + 2)
    (band : O.OK i) {Y : ℕ → ℕ → ℝ} (hY : Y = fun h g : ℕ => Z i (h - S.M) (g - S.M)) (hZ : PK Y)
    (h : S.Bounds O Z D σ U i Γ) (f e ω pad : T3 → ℝ) (hs0 : ∀ x ∈ S.idx D i, ∀ y ∈ S.idx D i, Γ x y = Γ y x)
    (hs : ∀ x ∈ S.idx D (i + 1), ∀ y ∈ S.idx D (i + 1), Γ' x y = Γ' y x)
    (hb : ∀ x ∈ S.idx D (i + 1), ∀ y ∈ S.idx D (i + 1), |Γ' x y - S.step O Y D i Γ x y| ≤ f x * e y + e x * f y ∨
      |Γ' y x - S.step O Y D i Γ y x| ≤ f y * e x + e y * f x)
    (hp : ∀ x ∈ S.idx D (i + 1), 0 < ω x ∧
      (f x * ∑ y ∈ S.idx D (i + 1), e y * ω y + e x * ∑ y ∈ S.idx D (i + 1), f y * ω y) / ω x ≤ pad x) :
    S.Bounds O Z D σ U (i + 1) fun x y => Γ' x y + σ * if x = y then pad x else 0 := by
  obtain ⟨P, hP, h⟩ := h
  --> P : T3 → T3 → ℝ;  hP : PK P
  --> h : ∀ x ∈ S.idx D i, ∀ y ∈ S.idx D i, Γ x y = U * S.gram O Z i x y + σ * P x y
  have sy : ∀ x y, S.step O Y D i Γ x y = S.step O Y D i Γ y x := fun x y => by
    --> x y : T3  ⊢ S.step O Y D i Γ x y = S.step O Y D i Γ y x
    unfold step; rw [sum_comm]
    --> ⊢ ∑ y_1 ∈ range (2 * S.M + 1), ∑ x_1 ∈ range (2 * S.M + 1), Y x_1 y_1 * kf (S.idx D i) Γ (S.tr O i x x_1) (S.tr O i y y_1) = ∑ h ∈ range (2 * S.M + 1), ∑ g ∈ range (2 * S.M + 1), Y h g * kf (S.idx D i) Γ (S.tr O i y h) (S.tr O i x g)
    refine sum_congr rfl fun _ _ => sum_congr rfl fun _ _ => ?_
    --> x✝² : x✝³ ∈ range (2 * S.M + 1);  x✝ : x✝¹ ∈ range (2 * S.M + 1)
    --> ⊢ Y x✝¹ x✝³ * kf (S.idx D i) Γ (S.tr O i x x✝¹) (S.tr O i y x✝³) = Y x✝³ x✝¹ * kf (S.idx D i) Γ (S.tr O i y x✝³) (S.tr O i x x✝¹)
    rw [hZ.1, kf, sum_comm]; congr 1
    --> ⊢ ∑ y_1 ∈ S.idx D i, ∑ x_1 ∈ S.idx D i, S.tr O i x x✝¹ x_1 * Γ x_1 y_1 * S.tr O i y x✝³ y_1 = …
    exact sum_congr rfl fun a ha => sum_congr rfl fun b hb => by rw [hs0 a ha b hb]; /-> a : T3;  ha : a ∈ S.idx D i;  b : T3;  hb : b ∈ S.idx D i  ⊢ S.tr O i x x✝¹ b * Γ b a * S.tr O i y x✝³ a = S.tr O i y x✝³ a * Γ b a * S.tr O i x x✝¹ b -/ ring
  refine ⟨_, (S.step_pk O hZ D i hP).add (dominant _ (fun x y => σ * (Γ' x y - S.step O Y D i Γ x y)) f e ω pad
    (fun x hx y hy => by rw [hs x hx y hy, sy]) (fun x hx y hy => ?_) hp), fun x hx y hy => ?_⟩
  --> x : T3;  hx : x ∈ S.idx D (i + 1);  y : T3;  hy : y ∈ S.idx D (i + 1)
  --> ⊢ |σ * (Γ' x y - S.step O Y D i Γ x y)| ≤ f x * e y + e x * f y
  · rw [abs_mul, show |σ| = 1 by rcases hσ with rfl | rfl <;> simp, one_mul]
    --> ⊢ |Γ' x y - S.step O Y D i Γ x y| ≤ f x * e y + e x * f y
    refine (hb x hx y hy).elim id fun h => ?_
    --> h : |Γ' y x - S.step O Y D i Γ y x| ≤ f y * e x + e y * f x
    rw [hs x hx y hy, sy]; /-> ⊢ |Γ' y x - S.step O Y D i Γ y x| ≤ f x * e y + e x * f y -/ linarith
  --> x : T3;  hx : x ∈ S.idx D (i + 1);  y : T3;  hy : y ∈ S.idx D (i + 1)
  --> ⊢ (fun x y => …) x y = U * S.gram O Z (i + 1) x y + σ * (S.step O Y D i P x y + if x ∈ S.idx D (i + 1) ∧ y ∈ S.idx D (i + 1) then σ * (Γ' x y - S.step O Y D i Γ x y) + if x = y then pad x else 0 else 0)
  · have : S.step O Y D i Γ x y = U * S.gram O Z (i + 1) x y + σ * S.step O Y D i P x y := by
      rw [S.gram_succ O Z hD band (S.mem_idx.1 hx).1 (S.mem_idx.1 hy).1, ← hY]
      --> ⊢ S.step O Y D i Γ x y = U * S.step O Y D i (S.gram O Z i) x y + σ * S.step O Y D i P x y
      simp only [step, kf_ker h, kf_add, kf_mul, mul_sum, ← sum_add_distrib]
      --> ⊢ ∑ x_1 ∈ range (2 * S.M + 1), ∑ x_2 ∈ range (2 * S.M + 1), Y x_1 x_2 * (U * kf (S.idx D i) (S.gram O Z i) (S.tr O i x x_1) (S.tr O i y x_2) + σ * kf (S.idx D i) P (S.tr O i x x_1) (S.tr O i y x_2)) = ∑ x_1 ∈ range (2 * S.M + 1), ∑ x_2 ∈ range (2 * S.M + 1), (U * (Y x_1 x_2 * kf (S.idx D i) (S.gram O Z i) (S.tr O i x x_1) (S.tr O i y x_2)) + σ * (Y x_1 x_2 * kf (S.idx D i) P (S.tr O i x x_1) (S.tr O i y x_2)))
      exact sum_congr rfl fun _ _ => sum_congr rfl fun _ _ => by ring
    simp only [hx, hy, and_self, if_true, this]
    --> ⊢ (Γ' x y + σ * if x = y then pad x else 0) = U * S.gram O Z (i + 1) x y + σ * (S.step O Y D i P x y + (σ * (Γ' x y - (U * S.gram O Z (i + 1) x y + σ * S.step O Y D i P x y)) + if x = y then pad x else 0))
    rcases hσ with rfl | rfl <;> ring

open Classical in
def state (N : ℕ) (n : ℕ → ℝ) : ℝ := if n ∈ lat (range N) then S.psi N 0 0 n else 0

lemma state_zero {N : ℕ} {n : ℕ → ℝ} (hn : n ∈ lat (range N)) (h : n ∉ Box S.M N) (m : ℕ → ℝ)
    (hm : ∀ j, m j = n j ∨ m j = n j + 1 ∨ m j = n j - 1) : S.state N m = 0 := by
  obtain ⟨j, hj, h⟩ : ∃ j < N, ∀ d < 2 * S.M + 1, n j ≠ (d : ℕ) - S.M := by
    by_contra! c; /-> c : ∀ j < N, ∃ d < 2 * S.M + 1, n j = ↑d - ↑S.M  ⊢ False -/ exact h (mem_Box.2 ⟨c, fun j hj => hn.2 j (by simpa using hj)⟩)
  rw [state, S.psi_zero hj, ite_self]
  --> ⊢ ∀ (g : ℕ), 0 < g → g < 2 * S.M → m j ≠ ↑g - ↑S.M
  intro g a b e
  --> g : ℕ;  a : 0 < g;  b : g < 2 * S.M;  e : m j = ↑g - ↑S.M  ⊢ False
  rcases hm j with c | c | c
  --> c : m j = n j
  · exact h g (by omega) (by linarith)
  --> c : m j = n j + 1
  · exact h (g - 1) (by omega) (by rw [Nat.cast_sub a]; push_cast; /-> ⊢ n j = ↑g - 1 - ↑S.M -/ linarith)
  --> c : m j = n j - 1
  · exact h (g + 1) (by omega) (by push_cast; /-> ⊢ n j = ↑g + 1 - ↑S.M -/ linarith)

lemma state_sup {N : ℕ} (n : ℕ → ℝ) (h : n ∉ Box S.M N) : S.state N n = 0 := by
  by_cases hn : n ∈ lat (range N)
  --> hn : n ∈ lat (range N)
  exacts [S.state_zero hn h n (by simp), if_neg hn]

lemma res_sup {N : ℕ} (J : ℕ → ℝ) (V : Form) (n : ℕ → ℝ) (hn : n ∈ lat (range N)) (h : n ∉ Box S.M N) :
    Happ J ev (range N) V (S.state N) n = 0 := by
  have a : ∀ i, S.state N (n + ev i) = 0 := fun i => S.state_zero hn h _ fun j => by by_cases c : j = i <;> simp [ev, c]
  have b : ∀ i, S.state N (n - ev i) = 0 := fun i => S.state_zero hn h _ fun j => by by_cases c : j = i <;> simp [ev, c]
  simp [Happ, a, b, S.state_sup n h]

lemma chan_first {N : ℕ} (n : ℕ → ℝ) (h : n ∈ Box S.M N) : S.chan O N (0, 0, 0) n = S.state N n := by
  simp [chan, state, Box_lat n h]

lemma chan_last {N : ℕ} (n : ℕ → ℝ) (h : n ∈ Box S.M N) : S.chan O N (O.w + 1, 0, 0) n =
    O.sc * Happ O.J ev (range N) (fun n => mf N O.Q n - ∑ j ∈ range N, O.μ j) (S.state N) n := by
  have hn := Box_lat n h
  --> hn : n ∈ lat (range N)
  simp only [chan, Nat.succ_ne_zero, if_false, Nat.not_succ_le_self, hpsi, Happ]
  --> ⊢ O.sc * ((mf N O.Q n - ∑ j ∈ range N, O.μ j) * S.psi N 0 0 n - ∑ x ∈ range N, O.J x / 2 * (S.psi N 0 0 (n + ev x) + S.psi N 0 0 (n - ev x))) = O.sc * ((mf N O.Q n - ∑ j ∈ range N, O.μ j) * S.state N n - ∑ i ∈ range N, O.J i / 2 * (S.state N (n + ev i) + S.state N (n - ev i)))
  congr 2
  --> ⊢ (mf N O.Q n - ∑ j ∈ range N, O.μ j) * S.psi N 0 0 n = (mf N O.Q n - ∑ j ∈ range N, O.μ j) * S.state N n
  · rw [state, if_pos hn]
  --> ⊢ ∑ x ∈ range N, O.J x / 2 * (S.psi N 0 0 (n + ev x) + S.psi N 0 0 (n - ev x)) = ∑ i ∈ range N, O.J i / 2 * (S.state N (n + ev i) + S.state N (n - ev i))
  · exact sum_congr rfl fun j hj => by
      --> j : ℕ;  hj : j ∈ range N
      --> ⊢ O.J j / 2 * (S.psi N 0 0 (n + ev j) + S.psi N 0 0 (n - ev j)) = O.J j / 2 * (S.state N (n + ev j) + S.state N (n - ev j))
      rw [state, state, if_pos ((lat _).add_mem hn (ev_mem hj)), if_pos ((lat _).sub_mem hn (ev_mem hj))]

lemma gram_plain (N : ℕ) (x : T3) :
    S.gram O (fun _ a b => if a = b then 1 else 0) N x x = ∑ n ∈ Box S.M N, S.chan O N x n * S.chan O N x n := by
  classical
  rw [← kf_delta]
  --> ⊢ … = kf (Box S.M N) (fun x y => if x = y then 1 else 0) (S.chan O N x) (S.chan O N x)
  exact kf_ker (fun n hn m hm => by rw [lat_delta (Box_lat n hn) (Box_lat m hm), prod_range]) _ _

end MPS
end U1
end

/-! ## The fixed-point contraction of numerics.py, and its rounding errors -/
noncomputable section
namespace U1
open Finset Numerics
local notation "OO" => (576460752303423488 : ℝ)

lemma fl (a : ℕ) {b : ℕ} (h : 0 < b) : ((a / b : ℕ) : ℝ) ≤ a / b ∧ (a : ℝ) / b ≤ (a / b : ℕ) + 1 := by
  refine ⟨Nat.cast_div_le, ?_⟩
  rw [div_le_iff₀' (by positivity)]
  exact_mod_cast (Nat.lt_mul_div_succ a h).le

lemma mul_split (x v B : ℕ) : x * v = B * B * (x / B * (v / B)) + B * (x / B * (v % B)) + B * (x % B * (v / B)) + x % B * (v % B) := by
  conv_lhs => rw [← Nat.div_add_mod x B, ← Nat.div_add_mod v B]
  --> ⊢ (B * (x / B) + x % B) * (B * (v / B) + v % B) = …
  ring
lemma mulFine_eq (x v : ℕ) : mulFine x v = x * v / 2147483648 := by
  have a := mul_split x v 2147483648
  --> a : x * v = 2147483648 * 2147483648 * (x / 2147483648 * (v / 2147483648)) + 2147483648 * (x / 2147483648 * (v % 2147483648)) + 2147483648 * (x % 2147483648 * (v / 2147483648)) + x % 2147483648 * (v % 2147483648)
  have b : ∀ y B, y * v = B * (y * (v / B)) + y * (v % B) := fun y B => by
    --> y B : ℕ  ⊢ y * v = B * (y * (v / B)) + y * (v % B)
    conv_lhs => rw [← Nat.div_add_mod v B]
    --> ⊢ y * (B * (v / B) + v % B) = B * (y * (v / B)) + y * (v % B)
    ring
  rw [mulFine, a, b _ 2147483648]; /-> ⊢ 2147483648 * (x / 2147483648 * (v / 2147483648)) + x / 2147483648 * (v % 2147483648) + x % 2147483648 * (v / 2147483648) + x % 2147483648 * (v % 2147483648) / 2147483648 = (2147483648 * 2147483648 * (x / 2147483648 * (v / 2147483648)) + 2147483648 * (x / 2147483648 * (v % 2147483648)) + 2147483648 * (x % 2147483648 * (v / 2147483648)) + x % 2147483648 * (v % 2147483648)) / 2147483648 -/ omega
lemma mulWide_eq (x v : ℕ) : mulWide x v = x * v / 72057594037927936 := by
  rw [mulWide, mul_split x v 268435456]; /-> ⊢ x / 268435456 * (v / 268435456) + (x / 268435456 * (v % 268435456) + x % 268435456 * (v / 268435456) + x % 268435456 * (v % 268435456) / 268435456) / 268435456 = (268435456 * 268435456 * (x / 268435456 * (v / 268435456)) + 268435456 * (x / 268435456 * (v % 268435456)) + 268435456 * (x % 268435456 * (v / 268435456)) + x % 268435456 * (v % 268435456)) / 72057594037927936 -/ omega
lemma scaled_eq (x : ℕ) {v : ℕ} (h : 0 < v) : scaled x v = x * 512 / v := by
  conv_rhs => rw [← Nat.div_add_mod x v, add_mul, mul_assoc, Nat.mul_add_div h]
  --> ⊢ scaled x v = x / v * 512 + x % v * 512 / v
  rfl

def four (X : ℕ → ℕ) (x : ℕ) : ℕ :=
  X (x / 1 % 512) / 512 * (x / 512 % 128) + X (x / 65536 % 512) / 512 * (x / 33554432 % 128) +
  X (x / 4294967296 % 512) / 512 * (x / 2199023255552 % 128) + X (x / 281474976710656 % 512) / 512 * (x / 144115188075855872 % 128)
def dotN (X : ℕ → ℕ) (l : ℕ) : ℕ :=
  scaled (∑ y ∈ range (smalls l), four X (word (smallAt l + y))) (divisor l) +
  ∑ y ∈ range (larges l), mulFine (X (word (largeAt l + y) % 512)) (word (largeAt l + y) / 512)
def lin (x : ℕ → ℝ) (l : ℕ) : ℝ :=
  (∑ y ∈ range (smalls l), ∑ j ∈ range 4, x (word (smallAt l + y) / 65536 ^ j % 512) *
    (word (smallAt l + y) / (65536 ^ j * 512) % 128 : ℕ)) / divisor l +
  (∑ y ∈ range (larges l), x (word (largeAt l + y) % 512) * (word (largeAt l + y) / 512 : ℕ)) / 2147483648

lemma dot_err (X : ℕ → ℕ) (l : ℕ) : dotN X l ≤ lin (fun a => X a) l ∧ lin (fun a => X a) l ≤ dotN X l + listError l := by
  have pos : 0 < divisor l := Nat.succ_pos _
  have e4 : ∀ x, four X x = ∑ j ∈ range 4, X (x / 65536 ^ j % 512) / 512 * (x / (65536 ^ j * 512) % 128) := fun x => by
    --> x : ℕ  ⊢ four X x = ∑ j ∈ range 4, X (x / 65536 ^ j % 512) / 512 * (x / (65536 ^ j * 512) % 128)
    simp only [four, sum_range_succ, sum_range_zero, zero_add, Nat.reducePow, Nat.reduceMul]
  have g1 : ∀ (I : Finset (ℕ × ℕ)) (x v : ℕ × ℕ → ℕ) (d : ℕ), 0 < d →
      ((scaled (∑ y ∈ I, x y / 512 * v y) d : ℕ) : ℝ) ≤ (∑ y ∈ I, (x y : ℝ) * v y) / d ∧
      (∑ y ∈ I, (x y : ℝ) * v y) / d ≤ (scaled (∑ y ∈ I, x y / 512 * v y) d : ℕ) + (512 * ((∑ y ∈ I, v y : ℕ) / (d : ℝ)) + 1) := by
    intro I x v d hd
    --> I : Finset (ℕ × ℕ);  x v : ℕ × ℕ → ℕ;  d : ℕ;  hd : 0 < d
    rw [scaled_eq _ hd]
    --> ⊢ ↑((∑ y ∈ I, x y / 512 * v y) * 512 / d) ≤ (∑ y ∈ I, ↑(x y) * ↑(v y)) / ↑d ∧ (∑ y ∈ I, ↑(x y) * ↑(v y)) / ↑d ≤ ↑((∑ y ∈ I, x y / 512 * v y) * 512 / d) + (512 * (↑(∑ y ∈ I, v y) / ↑d) + 1)
    obtain ⟨a, b⟩ := fl ((∑ y ∈ I, x y / 512 * v y) * 512) hd
    --> a : ↑((∑ y ∈ I, x y / 512 * v y) * 512 / d) ≤ ↑((∑ y ∈ I, x y / 512 * v y) * 512) / ↑d
    --> b : ↑((∑ y ∈ I, x y / 512 * v y) * 512) / ↑d ≤ ↑((∑ y ∈ I, x y / 512 * v y) * 512 / d) + 1
    have c : (∑ y ∈ I, x y / 512 * v y) * 512 ≤ ∑ y ∈ I, x y * v y := by
      rw [sum_mul]; /-> ⊢ ∑ i ∈ I, x i / 512 * v i * 512 ≤ ∑ y ∈ I, x y * v y -/ exact sum_le_sum fun y _ => by rw [mul_right_comm]; /-> y : ℕ × ℕ;  x✝ : y ∈ I  ⊢ x y / 512 * 512 * v y ≤ x y * v y -/ exact Nat.mul_le_mul_right _ (by omega)
    have e : ∑ y ∈ I, x y * v y ≤ (∑ y ∈ I, x y / 512 * v y) * 512 + 512 * ∑ y ∈ I, v y := by
      rw [sum_mul, mul_sum, ← sum_add_distrib]
      --> ⊢ ∑ y ∈ I, x y * v y ≤ ∑ x_1 ∈ I, (x x_1 / 512 * v x_1 * 512 + 512 * v x_1)
      exact sum_le_sum fun y _ => by rw [mul_right_comm, ← add_mul]; /-> y : ℕ × ℕ;  x✝ : y ∈ I  ⊢ x y * v y ≤ (x y / 512 * 512 + 512) * v y -/ exact Nat.mul_le_mul_right _ (by omega)
    generalize (∑ y ∈ I, x y / 512 * v y) * 512 = s at *
    --> s : ℕ;  a : ↑(s / d) ≤ ↑s / ↑d;  b : ↑s / ↑d ≤ ↑(s / d) + 1;  c : s ≤ ∑ y ∈ I, x y * v y
    --> e : ∑ y ∈ I, x y * v y ≤ s + 512 * ∑ y ∈ I, v y
    --> ⊢ ↑(s / d) ≤ (∑ y ∈ I, ↑(x y) * ↑(v y)) / ↑d ∧ (∑ y ∈ I, ↑(x y) * ↑(v y)) / ↑d ≤ ↑(s / d) + (512 * (↑(∑ y ∈ I, v y) / ↑d) + 1)
    generalize ∑ y ∈ I, v y = t at *
    --> t : ℕ;  e : ∑ y ∈ I, x y * v y ≤ s + 512 * t
    --> ⊢ … ∧ (∑ y ∈ I, ↑(x y) * ↑(v y)) / ↑d ≤ ↑(s / d) + (512 * (↑t / ↑d) + 1)
    have c' : (s : ℝ) / d ≤ (∑ y ∈ I, (x y : ℝ) * v y) / d := by gcongr; /-> ⊢ ↑s ≤ ∑ y ∈ I, ↑(x y) * ↑(v y) -/ exact_mod_cast c
    have e' : (∑ y ∈ I, (x y : ℝ) * v y) / d ≤ (s + 512 * t) / d := by gcongr; /-> ⊢ ∑ y ∈ I, ↑(x y) * ↑(v y) ≤ ↑s + 512 * ↑t -/ exact_mod_cast e
    rw [add_div, mul_div_assoc] at e'
    --> e' : (∑ y ∈ I, ↑(x y) * ↑(v y)) / ↑d ≤ ↑s / ↑d + 512 * (↑t / ↑d)
    constructor <;> linarith
  have g2 : ∀ (n : ℕ) (x v : ℕ → ℕ), ((∑ y ∈ range n, mulFine (x y) (v y) : ℕ) : ℝ) ≤ (∑ y ∈ range n, (x y : ℝ) * v y) / 2147483648 ∧
      (∑ y ∈ range n, (x y : ℝ) * v y) / 2147483648 ≤ (∑ y ∈ range n, mulFine (x y) (v y) : ℕ) + (n : ℝ) := by
    intro n x v
    --> n : ℕ;  x v : ℕ → ℕ
    induction n with
    --> ⊢ ↑(∑ y ∈ range 0, mulFine (x y) (v y)) ≤ (∑ y ∈ range 0, ↑(x y) * ↑(v y)) / 2147483648 ∧ (∑ y ∈ range 0, ↑(x y) * ↑(v y)) / 2147483648 ≤ ↑(∑ y ∈ range 0, mulFine (x y) (v y)) + ↑0
    | zero => simp
    | succ n ih =>
      --> ih : ↑(∑ y ∈ range n, mulFine (x y) (v y)) ≤ (∑ y ∈ range n, ↑(x y) * ↑(v y)) / 2147483648 ∧ (∑ y ∈ range n, ↑(x y) * ↑(v y)) / 2147483648 ≤ ↑(∑ y ∈ range n, mulFine (x y) (v y)) + ↑n
      --> ⊢ ↑(∑ y ∈ range (n + 1), mulFine (x y) (v y)) ≤ (∑ y ∈ range (n + 1), ↑(x y) * ↑(v y)) / 2147483648 ∧ (∑ y ∈ range (n + 1), ↑(x y) * ↑(v y)) / 2147483648 ≤ ↑(∑ y ∈ range (n + 1), mulFine (x y) (v y)) + ↑(n + 1)
      have := fl (x n * v n) (b := 2147483648) (by norm_num)
      --> this : ↑(x n * v n / 2147483648) ≤ ↑(x n * v n) / ↑2147483648 ∧ ↑(x n * v n) / ↑2147483648 ≤ ↑(x n * v n / 2147483648) + 1
      rw [← mulFine_eq, Nat.cast_mul, Nat.cast_ofNat] at this
      --> this : ↑(mulFine (x n) (v n)) ≤ ↑(x n) * ↑(v n) / 2147483648 ∧ ↑(x n) * ↑(v n) / 2147483648 ≤ ↑(mulFine (x n) (v n)) + 1
      simp only [sum_range_succ, Nat.cast_add, Nat.cast_one]
      --> ⊢ ↑(∑ y ∈ range n, mulFine (x y) (v y)) + ↑(mulFine (x n) (v n)) ≤ (∑ y ∈ range n, ↑(x y) * ↑(v y) + ↑(x n) * ↑(v n)) / 2147483648 ∧ (∑ y ∈ range n, ↑(x y) * ↑(v y) + ↑(x n) * ↑(v n)) / 2147483648 ≤ ↑(∑ y ∈ range n, mulFine (x y) (v y)) + ↑(mulFine (x n) (v n)) + (↑n + 1)
      constructor <;> linarith [ih.1, ih.2, this.1, this.2]
  simp only [dotN, lin, listError, smallSum, e4, ← sum_product', Nat.cast_add]
  constructor
  · exact add_le_add (g1 _ _ _ _ pos).1 (g2 _ _ _).1
  · rw [add_add_add_comm]; exact add_le_add (g1 _ _ _ _ pos).2 (g2 _ _ _).2

def cf (l a : ℕ) : ℝ := lin (fun b => if b = a then 1 else 0) l
lemma cf_nonneg (l a : ℕ) : 0 ≤ cf l a := by unfold cf lin; /-> ⊢ 0 ≤ (∑ y ∈ range (smalls l), ∑ j ∈ range 4, (fun b => if b = a then 1 else 0) (word (smallAt l + y) / 65536 ^ j % 512) * ↑(word (smallAt l + y) / (65536 ^ j * 512) % 128)) / ↑(divisor l) + (∑ y ∈ range (larges l), (fun b => if b = a then 1 else 0) (word (largeAt l + y) % 512) * ↑(word (largeAt l + y) / 512)) / 2147483648 -/ positivity

lemma of_ite {p : Prop} [Decidable p] (h : (if p then 1 else 0) = 1) : p := by by_contra c; simp [c] at h

lemma lin_eq {l n : ℕ} (h : listFits l n = 1) (x : ℕ → ℝ) : lin x l = ∑ a ∈ range n, cf l a * x a := by
  obtain ⟨a, b⟩ := of_ite h
  --> a : ∀ y < smalls l, ∀ j < 4, word (smallAt l + y) / 65536 ^ j % 512 < n
  --> b : ∀ y < larges l, word (largeAt l + y) % 512 < n
  have e : ∀ b < n, ∀ v : ℝ, x b * v = ∑ a ∈ range n, (if b = a then 1 else 0) * v * x a := fun b hb v => by simp [hb, mul_comm]
  simp only [cf, lin, add_mul _ _ (x _), sum_add_distrib, div_mul_eq_mul_div, ← sum_div, sum_mul]
  congr 2
  --> ⊢ ∑ y ∈ range (smalls l), ∑ j ∈ range 4, x (word (smallAt l + y) / 65536 ^ j % 512) * ↑(word (smallAt l + y) / (65536 ^ j * 512) % 128) = ∑ i ∈ range n, ∑ x_1 ∈ range (smalls l), ∑ i_1 ∈ range 4, (if word (smallAt l + x_1) / 65536 ^ i_1 % 512 = i then 1 else 0) * ↑(word (smallAt l + x_1) / (65536 ^ i_1 * 512) % 128) * x i
  · rw [sum_comm (s := range n)]; refine sum_congr rfl fun y hy => ?_
    --> y : ℕ;  hy : y ∈ range (smalls l)
    --> ⊢ … = ∑ x_1 ∈ range n, ∑ i ∈ range 4, (if word (smallAt l + y) / 65536 ^ i % 512 = x_1 then 1 else 0) * ↑(word (smallAt l + y) / (65536 ^ i * 512) % 128) * x x_1
    rw [sum_comm]; /-> ⊢ … = ∑ y_1 ∈ range 4, ∑ x_1 ∈ range n, (if word (smallAt l + y) / 65536 ^ y_1 % 512 = x_1 then 1 else 0) * ↑(word (smallAt l + y) / (65536 ^ y_1 * 512) % 128) * x x_1 -/ exact sum_congr rfl fun j hj => e _ (a y (mem_range.1 hy) j (mem_range.1 hj)) _
  --> ⊢ ∑ y ∈ range (larges l), x (word (largeAt l + y) % 512) * ↑(word (largeAt l + y) / 512) = ∑ i ∈ range n, ∑ i_1 ∈ range (larges l), (if word (largeAt l + i_1) % 512 = i then 1 else 0) * ↑(word (largeAt l + i_1) / 512) * x i
  · rw [sum_comm]; /-> ⊢ … = ∑ y ∈ range (larges l), ∑ x_1 ∈ range n, (if word (largeAt l + y) % 512 = x_1 then 1 else 0) * ↑(word (largeAt l + y) / 512) * x x_1 -/ exact sum_congr rfl fun y hy => e _ (b y (mem_range.1 hy)) _

lemma cf_sum {l n : ℕ} (h : listFits l n = 1) : smallSum l + largeSum l = ∑ a ∈ range n, cf l a := by
  simpa only [lin, smallSum, largeSum, one_mul, mul_one, Nat.cast_sum] using lin_eq h fun _ => 1

lemma colNorm_nonneg (l : ℕ) : 0 ≤ colNorm l := by unfold colNorm smallSum largeSum; positivity
lemma colError_ge (l : ℕ) : 8 ≤ colError l := by
  refine le_add_of_le_of_nonneg (le_add_of_nonneg_left ?_) (abs_nonneg _)
  --> ⊢ 0 ≤ max (listError (2 * l)) (listError (2 * l + 1))
  unfold listError smallSum; /-> ⊢ 0 ≤ max (512 * (↑(∑ y ∈ range (smalls (2 * l)), ∑ j ∈ range 4, word (smallAt (2 * l) + y) / (65536 ^ j * 512) % 128) / ↑(divisor (2 * l))) + 1 + ↑(larges (2 * l))) (512 * (↑(∑ y ∈ range (smalls (2 * l + 1)), ∑ j ∈ range 4, word (smallAt (2 * l + 1) + y) / (65536 ^ j * 512) % 128) / ↑(divisor (2 * l + 1))) + 1 + ↑(larges (2 * l + 1))) -/ positivity
lemma colError_nonneg (l : ℕ) : 0 ≤ colError l := by linarith [colError_ge l]
def dotB (X : ℕ → ℕ) (l : ℕ) : ℕ := dotN X l + bias l

def AA (k i p s b a : ℕ) : ℝ :=
  if 0 < colNo k i p s b then if a < na k i s then cf (2 * colOf k i p s b) a - cf (2 * colOf k i p s b + 1) a else 0 else 0
def mps (k : ℕ) : MPS := ⟨span k, states k, dim k, vec k, AA k, fun _ _ _ h => if_neg h⟩
def mpo (k z : ℕ) : MPO := ⟨band k, Qm k, Jv k, mu k z, scale k z, Numerics.push k, held k, link k⟩

/-- Contraction `z` of cluster `k` is one that numerics.py does. -/
structure Job (k z : ℕ) : Prop where
  F : Facts
  hk : k < nodes
  hm : mode k ≠ 0
  hz : z < mode k + 1

section
variable {k z i : ℕ}

lemma AA_sum (j : Job k z) (hi : i < size k) {p s b : ℕ} (hs : s < states k) (hb : 0 < colNo k i p s b) (x : ℕ → ℝ) :
    ∑ a ∈ range (dim k i), AA k i p s b a * x a =
      ∑ a ∈ range (na k i s), (cf (2 * colOf k i p s b) a - cf (2 * colOf k i p s b + 1) a) * x a := by
  have le := ((j.F.2.2.2.2.1 k j.hk).resolve_left j.hm i hi s hs).1
  --> le : na k i s ≤ dim k i
  rw [← sum_subset (range_mono le) fun a _ h => by rw [AA, if_pos hb, if_neg (by simpa using h), zero_mul]]
  --> ⊢ ∑ x_1 ∈ range (na k i s), AA k i p s b x_1 * x x_1 = …
  exact sum_congr rfl fun a h => by rw [AA, if_pos hb, if_pos (mem_range.1 h)]

lemma AA_norm (j : Job k z) (hi : i < size k) {p s : ℕ} (hs : s < states k) (hp : p < 2) {b : ℕ} (hd : b < dim k (i + 1)) {x : ℕ → ℝ} {δ : ℝ}
    (h : ∀ a < na k i s, a < dim k i → |x a| ≤ δ) :
    |∑ a ∈ range (dim k i), AA k i p s b a * x a| ≤ (if 0 < colNo k i p s b then colNorm (colOf k i p s b) else 0) * δ := by
  split_ifs with hb
  --> hb : 0 < colNo k i p s b
  --> ⊢ |∑ a ∈ range (dim k i), AA k i p s b a * x a| ≤ colNorm (colOf k i p s b) * δ
  · obtain ⟨le, -, -, fit⟩ := (j.F.2.2.2.2.1 k j.hk).resolve_left j.hm i hi s hs
    --> le : na k i s ≤ dim k i
    --> fit : ∀ p < 2, ∀ b < dim k (i + 1), colNo k i p s b = 0 ∨ colNo k i p s b ≤ cols k i ∧ listFits (2 * colOf k i p s b) (na k i s) = 1 ∧ listFits (2 * colOf k i p s b + 1) (na k i s) = 1
    obtain ⟨-, f0, f1⟩ := (fit p hp b hd).resolve_left hb.ne'
    --> f0 : listFits (2 * colOf k i p s b) (na k i s) = 1
    --> f1 : listFits (2 * colOf k i p s b + 1) (na k i s) = 1
    rw [AA_sum j hi hs hb, colNorm, cf_sum f0, cf_sum f1, ← sum_add_distrib, sum_mul]
    --> ⊢ |∑ a ∈ range (na k i s), (cf (2 * colOf k i p s b) a - cf (2 * colOf k i p s b + 1) a) * x a| ≤ ∑ i_1 ∈ range (na k i s), (cf (2 * colOf k i p s b) i_1 + cf (2 * colOf k i p s b + 1) i_1) * δ
    refine (abs_sum_le_sum_abs _ _).trans (sum_le_sum fun a ha => ?_)
    --> a : ℕ;  ha : a ∈ range (na k i s)
    --> ⊢ |…| ≤ (cf (2 * colOf k i p s b) a + cf (2 * colOf k i p s b + 1) a) * δ
    have ha := mem_range.1 ha
    --> ha : a < na k i s
    rw [abs_mul]
    --> ⊢ |cf (2 * colOf k i p s b) a - cf (2 * colOf k i p s b + 1) a| * |x a| ≤ …
    refine mul_le_mul ((abs_sub _ _).trans ?_) (h a ha (by omega)) (abs_nonneg _) (add_nonneg (cf_nonneg _ _) (cf_nonneg _ _))
    --> ⊢ |cf (2 * colOf k i p s b) a| + |cf (2 * colOf k i p s b + 1) a| ≤ cf (2 * colOf k i p s b) a + cf (2 * colOf k i p s b + 1) a
    rw [abs_of_nonneg (cf_nonneg _ _), abs_of_nonneg (cf_nonneg _ _)]
  --> hb : ¬0 < colNo k i p s b  ⊢ |∑ a ∈ range (dim k i), AA k i p s b a * x a| ≤ 0 * δ
  · simp [AA, hb]

lemma AA_dot (j : Job k z) (hi : i < size k) {p s : ℕ} (hs : s < states k) (hp : p < 2) {b : ℕ} (hd : b < dim k (i + 1)) (X : ℕ → ℕ) :
    |(if 0 < colNo k i p s b then (dotB X (2 * colOf k i p s b) : ℝ) - dotB X (2 * colOf k i p s b + 1) else 0) -
      ∑ a ∈ range (dim k i), AA k i p s b a * (X a - OO)| ≤ if 0 < colNo k i p s b then colError (colOf k i p s b) else 0 := by
  split_ifs with hb
  --> hb : 0 < colNo k i p s b  ⊢ |… - …| ≤ colError (colOf k i p s b)
  · obtain ⟨le, -, -, fit⟩ := (j.F.2.2.2.2.1 k j.hk).resolve_left j.hm i hi s hs
    --> le : na k i s ≤ dim k i
    --> fit : ∀ p < 2, ∀ b < dim k (i + 1), colNo k i p s b = 0 ∨ colNo k i p s b ≤ cols k i ∧ listFits (2 * colOf k i p s b) (na k i s) = 1 ∧ listFits (2 * colOf k i p s b + 1) (na k i s) = 1
    obtain ⟨-, f0, f1⟩ := (fit p hp b hd).resolve_left hb.ne'
    --> f0 : listFits (2 * colOf k i p s b) (na k i s) = 1
    --> f1 : listFits (2 * colOf k i p s b + 1) (na k i s) = 1
    rw [AA_sum j hi hs hb]
    --> ⊢ |… - ∑ a ∈ range (na k i s), (cf (2 * colOf k i p s b) a - cf (2 * colOf k i p s b + 1) a) * (↑(X a) - 576460752303423488)| ≤ colError (colOf k i p s b)
    generalize colOf k i p s b = l at *
    --> l : ℕ;  f0 : listFits (2 * l) (na k i s) = 1;  f1 : listFits (2 * l + 1) (na k i s) = 1
    --> ⊢ |↑(dotB X (2 * l)) - ↑(dotB X (2 * l + 1)) - ∑ a ∈ range (na k i s), (cf (2 * l) a - cf (2 * l + 1) a) * (↑(X a) - 576460752303423488)| ≤ colError l
    simp only [sub_mul, mul_sub, sum_sub_distrib, ← sum_mul]
    --> ⊢ |… - (∑ x ∈ range (na k i s), cf (2 * l) x * ↑(X x) - ∑ x ∈ range (na k i s), cf (2 * l + 1) x * ↑(X x) - ((∑ i ∈ range (na k i s), cf (2 * l) i) * 576460752303423488 - (∑ i ∈ range (na k i s), cf (2 * l + 1) i) * 576460752303423488))| ≤ colError l
    rw [← lin_eq f0, ← lin_eq f1, ← cf_sum f0, ← cf_sum f1, colError, abs_le]
    have a := dot_err X (2 * l); have c := dot_err X (2 * l + 1)
    --> a : ↑(dotN X (2 * l)) ≤ lin (fun a => ↑(X a)) (2 * l) ∧ lin (fun a => ↑(X a)) (2 * l) ≤ ↑(dotN X (2 * l)) + listError (2 * l)
    --> c : ↑(dotN X (2 * l + 1)) ≤ lin (fun a => ↑(X a)) (2 * l + 1) ∧ lin (fun a => ↑(X a)) (2 * l + 1) ≤ ↑(dotN X (2 * l + 1)) + listError (2 * l + 1)
    --> ⊢ (long)
    have m1 := le_max_left (listError (2 * l)) (listError (2 * l + 1))
    --> m1 : listError (2 * l) ≤ max (listError (2 * l)) (listError (2 * l + 1))  ⊢ (long)
    have m2 := le_max_right (listError (2 * l)) (listError (2 * l + 1))
    --> m2 : listError (2 * l + 1) ≤ max (listError (2 * l)) (listError (2 * l + 1))  ⊢ (long)
    have m3 := abs_le.1 (le_refl |(bias (2 * l) : ℝ) - bias (2 * l + 1) + OO * (smallSum (2 * l) + largeSum (2 * l) - (smallSum (2 * l + 1) + largeSum (2 * l + 1)))|)
    rw [dotB, dotB]; push_cast
    constructor <;> linarith [a.1, a.2, c.1, c.2, m3.1, m3.2]
  --> hb : ¬0 < colNo k i p s b
  --> ⊢ |0 - ∑ a ∈ range (dim k i), AA k i p s b a * (↑(X a) - 576460752303423488)| ≤ 0
  · simp [AA, hb]

lemma errorOf_ge (k i p b : ℕ) : 64 ≤ errorOf k i p b ∧
    ∑ s ∈ range (states k), (if 0 < colNo k i p s b then colError (colOf k i p s b) else 0) ≤ errorOf k i p b ∧
    ∀ s < states k, (if 0 < colNo k i p s b then colError (colOf k i p s b) else 0) ≤ errorOf k i p b ∧
      64 * (if 0 < colNo k i p s b then colNorm (colOf k i p s b) else 0) ≤ errorOf k i p b := by
  have a : ∀ s ∈ range (states k), 0 ≤ if 0 < colNo k i p s b then colError (colOf k i p s b) else 0 := fun s _ => ite_nonneg (colError_nonneg _) le_rfl
  have c : ∀ s ∈ range (states k), 0 ≤ if 0 < colNo k i p s b then colNorm (colOf k i p s b) else 0 := fun s _ => ite_nonneg (colNorm_nonneg _) le_rfl
  have e : errorOf k i p b = 64 + (∑ s ∈ range (states k), (if 0 < colNo k i p s b then colError (colOf k i p s b) else 0) +
      64 * ∑ s ∈ range (states k), if 0 < colNo k i p s b then colNorm (colOf k i p s b) else 0) := by
    rw [errorOf, mul_sum, ← sum_add_distrib]; congr 1; /-> ⊢ (∑ s ∈ range (states k), if 0 < colNo k i p s b then colError (colOf k i p s b) + 64 * colNorm (colOf k i p s b) else 0) = ∑ x ∈ range (states k), ((if 0 < colNo k i p x b then colError (colOf k i p x b) else 0) + 64 * if 0 < colNo k i p x b then colNorm (colOf k i p x b) else 0) -/ exact sum_congr rfl fun _ _ => by split_ifs <;> simp
  have a' := sum_nonneg a; have c' := sum_nonneg c
  --> a' : 0 ≤ ∑ i_1 ∈ range (states k), if 0 < colNo k i p i_1 b then colError (colOf k i p i_1 b) else 0
  --> c' : 0 ≤ ∑ i_1 ∈ range (states k), if 0 < colNo k i p i_1 b then colNorm (colOf k i p i_1 b) else 0
  refine ⟨by linarith, by linarith, fun s hs => ⟨?_, ?_⟩⟩
  --> s : ℕ;  hs : s < states k
  --> ⊢ (if 0 < colNo k i p s b then colError (colOf k i p s b) else 0) ≤ errorOf k i p b
  · linarith [single_le_sum a (mem_range.2 hs)]
  --> s : ℕ;  hs : s < states k
  --> ⊢ (64 * if 0 < colNo k i p s b then colNorm (colOf k i p s b) else 0) ≤ errorOf k i p b
  · linarith [single_le_sum c (mem_range.2 hs)]

lemma mul_err (D : ℕ → ℕ) (x : ℕ) (h : termSign x < 2) :
    |(mulWide (D ((0 + termSign x) % 2)) (termAbs x) : ℝ) - mulWide (D ((1 + termSign x) % 2)) (termAbs x) - termValue x * (D 0 - D 1)| ≤ 1 := by
  have a := fl (D 0 * termAbs x) (b := 72057594037927936) (by norm_num)
  --> a : ↑(D 0 * termAbs x / 72057594037927936) ≤ ↑(D 0 * termAbs x) / ↑72057594037927936 ∧ ↑(D 0 * termAbs x) / ↑72057594037927936 ≤ ↑(D 0 * termAbs x / 72057594037927936) + 1
  have b := fl (D 1 * termAbs x) (b := 72057594037927936) (by norm_num)
  --> b : ↑(D 1 * termAbs x / 72057594037927936) ≤ ↑(D 1 * termAbs x) / ↑72057594037927936 ∧ ↑(D 1 * termAbs x) / ↑72057594037927936 ≤ ↑(D 1 * termAbs x / 72057594037927936) + 1
  rw [← mulWide_eq, Nat.cast_mul, Nat.cast_ofNat] at a b
  --> a : ↑(mulWide (D 0) (termAbs x)) ≤ ↑(D 0) * ↑(termAbs x) / 72057594037927936 ∧ ↑(D 0) * ↑(termAbs x) / 72057594037927936 ≤ ↑(mulWide (D 0) (termAbs x)) + 1
  --> b : ↑(mulWide (D 1) (termAbs x)) ≤ ↑(D 1) * ↑(termAbs x) / 72057594037927936 ∧ ↑(D 1) * ↑(termAbs x) / 72057594037927936 ≤ ↑(mulWide (D 1) (termAbs x)) + 1
  rw [abs_le]
  --> ⊢ -1 ≤ … ∧ ↑(mulWide (D ((0 + termSign x) % 2)) (termAbs x)) - ↑(mulWide (D ((1 + termSign x) % 2)) (termAbs x)) - termValue x * (↑(D 0) - ↑(D 1)) ≤ 1
  obtain s | s : termSign x = 0 ∨ termSign x = 1 := by omega
  all_goals
    simp only [termValue, s, Nat.reduceAdd, Nat.reduceMod, Nat.cast_zero, Nat.cast_one]
    constructor <;> linarith [a.1, a.2, b.1, b.2]

lemma mix_err (v x : ℕ) (h : termSign x < 2) : |(mixTerm v x (termSign x) 0 : ℝ) - mixTerm v x (termSign x) 1 - termValue x * (v - OO)| ≤ 1 := by
  have e : (v : ℝ) - OO = (v - 576460752303423488 : ℕ) - (576460752303423488 - v : ℕ) := by
    rw [sub_eq_sub_iff_add_eq_add]; /-> ⊢ ↑v + ↑(576460752303423488 - v) = ↑(v - 576460752303423488) + 576460752303423488 -/ exact_mod_cast (by omega : v + (576460752303423488 - v) = v - 576460752303423488 + 576460752303423488)
  rw [e, mixTerm, mixTerm]
  --> ⊢ |↑(mulWide (if termSign x = 0 then v - 576460752303423488 else 576460752303423488 - v) (termAbs x)) - ↑(mulWide (if termSign x = 1 then v - 576460752303423488 else 576460752303423488 - v) (termAbs x)) - termValue x * (↑(v - 576460752303423488) - ↑(576460752303423488 - v))| ≤ 1
  generalize v - 576460752303423488 = a
  --> a : ℕ
  --> ⊢ |↑(mulWide (if termSign x = 0 then a else 576460752303423488 - v) (termAbs x)) - ↑(mulWide (if termSign x = 1 then a else 576460752303423488 - v) (termAbs x)) - termValue x * (↑a - ↑(576460752303423488 - v))| ≤ 1
  generalize 576460752303423488 - v = b
  --> b : ℕ
  --> ⊢ |↑(mulWide (if termSign x = 0 then a else b) (termAbs x)) - ↑(mulWide (if termSign x = 1 then a else b) (termAbs x)) - termValue x * (↑a - ↑b)| ≤ 1
  have := mul_err (fun g => if g = 0 then a else b) x h
  --> this : |↑(mulWide (if (0 + termSign x) % 2 = 0 then a else b) (termAbs x)) - ↑(mulWide (if (1 + termSign x) % 2 = 0 then a else b) (termAbs x)) - termValue x * (↑(if 0 = 0 then a else b) - ↑(if 1 = 0 then a else b))| ≤ 1
  obtain s | s : termSign x = 0 ∨ termSign x = 1 := by omega
  all_goals simpa [s] using this

abbrev Tab := ℕ → ℕ
def dot2 (A B : Tab) (w q l : ℕ) : ℕ :=
  scaled (∑ y ∈ range (smalls l), if w = 1 then four (fun a => A (q + a)) (word (smallAt l + y))
    else four (fun a => B (q + a)) (word (smallAt l + y))) (divisor l) +
  (if larges l = 0 then 0 else ∑ y ∈ range (larges l), mulFine (if w = 1 then A (q + word (largeAt l + y) % 512)
    else B (q + word (largeAt l + y) % 512)) (word (largeAt l + y) / 512)) + bias l
lemma dot2_eq (A B : Tab) (w q l : ℕ) : dot2 A B w q l = dotB (fun a => if w = 1 then A (q + a) else B (q + a)) l := by
  rw [dot2, dotB, dotN]
  by_cases h : w = 1 <;> by_cases z : larges l = 0 <;> simp only [h, z, if_true, if_false, sum_range_zero]
def Ft (k z i : ℕ) (R : Tab) : Tab := fun x => padded k z i x (R (original k z i x))
def Tt (k z i : ℕ) (R F : Tab) : Tab := fun x =>
  let p := x / dim k i / cols k i % 2
  let t := x / dim k i / cols k i / 2
  let l := firstCol k i + (p + slotPar (job k z i) t) % 2 * cols k i + x / dim k i % cols k i
  let w := if t < copied k z i then 1 else 0
  let q := dim k i * (x % dim k i + dim k i * (p + 2 * if t < copied k z i then t else slotOut (job k z i) t))
  dot2 F R w q (2 * l) + 576460752303423488 - dot2 F R w q (2 * l + 1)
def mixN (k i : ℕ) (T : Tab) (y p q b a g : ℕ) : ℕ := ∑ j ∈ range (terms y),
  if 0 < colNo k i q (termS (termStart y + j)) b then
    mixTerm (T (dim k i * (colNo k i q (termS (termStart y + j)) b - 1 + cols k i * (p + 2 * termSlot (termStart y + j))) + a)) (termStart y + j)
      (termSign (termStart y + j)) g
  else 0
def Xt (k z i : ℕ) (T : Tab) : Tab := fun x =>
  let s := rowState (rowStart (site k i) + x % rows k i)
  let a := x % rows k i - rowSum (site k i) s
  let b := x / rows k i % dim k (i + 1)
  let p := x / rows k i / dim k (i + 1) % 2
  let o := mixedOut (job k z i) (x / rows k i / dim k (i + 1) / 2)
  let q := (p + outPar (job k z i) o) % 2
  mixN k i T (firstRow k z i + o * states k + s) ((p + s) % 2) q b a 0 + 576460752303423488 -
    mixN k i T (firstRow k z i + o * states k + s) ((p + s) % 2) q b a 1
def partN (k z i : ℕ) (T X : Tab) (o p b f g s : ℕ) : ℕ :=
  let w := mixedIndex (job k z i) o
  let q := (p + outPar (job k z i) o) % 2
  let y := firstRow k z i + o * states k + s
  if 0 < colNo k i p s b then
    if w = 0 then ∑ j ∈ range (terms y), if 0 < colNo k i q (termS (termStart y + j)) f then
      mulWide (dot2 X T 0 (dim k i * (colNo k i q (termS (termStart y + j)) f - 1 + cols k i * ((p + s) % 2 + 2 * termSlot (termStart y + j))))
        (2 * colOf k i p s b + (g + termSign (termStart y + j)) % 2)) (termAbs (termStart y + j)) else 0
    else dot2 X T 1 (rows k i * (f + dim k (i + 1) * (p + 2 * (w - 1))) + rowSum (site k i) s) (2 * colOf k i p s b + g)
  else 0
def Rt (k z i : ℕ) (T X : Tab) : Tab := fun x =>
  let f := x % dim k (i + 1)
  let b := x / dim k (i + 1) % dim k (i + 1)
  let p := x / dim k (i + 1) / dim k (i + 1) % 2
  let o := x / dim k (i + 1) / dim k (i + 1) / 2
  if f < b ∧ outA k z o = outB k z o then 1 else
  (∑ s ∈ range (states k), partN k z i T X o p b f 0 s) + 576460752303423488 - ∑ s ∈ range (states k), partN k z i T X o p b f 1 s
def badN (F T X R : Tab) (a b c e : ℕ) : ℕ := ∑ y ∈ range (max (max a b) (max c e)),
  ((if y < a then 1 - F y else 0) + (if y < b then 1 - T y else 0) + (if y < c then 1 - X y else 0) + if y < e then outside (R y) else 0)
def rest (k z i r : ℕ) (F T X R : Tab) : ℕ :=
  carry k i r (badN F T X R (dim k i * (dim k i * (2 * copied k z i))) (dim k i * (cols k i * (2 * slots k z i)))
    (rows k i * (dim k (i + 1) * (2 * mixed k z i))) (dim k (i + 1) * (dim k (i + 1) * (2 * outs k z i))))
    (if i < size k then R (cell k z (dim k (i + 1)) (chans k z - 1) 0 0 (chans k z - 1) 0 0) else 0)

lemma outside_zero {x : ℕ} (h : outside x = 0) : 0 < x ∧ x ≤ 1152921504606846976 := by
  have a : ∀ n, 1 - x + (x - n) = 0 → 0 < x ∧ x ≤ n := by omega
  have e : outside = fun x => 1 - x + (x - 1152921504606846976) := by delta outside; /-> ⊢ (fun x => 1 - x + (x - 1152921504606846976)) = fun x => 1 - x + (x - 1152921504606846976) -/ rfl
  exact a _ ((congrFun e x).symm.trans h)

lemma bad_zero {F T X R : Tab} {a b c e : ℕ} (h : badN F T X R a b c e = 0) :
    (∀ y < a, 0 < F y) ∧ (∀ y < b, 0 < T y) ∧ (∀ y < c, 0 < X y) ∧ ∀ y < e, outside (R y) = 0 := by
  rw [badN] at h
  --> h : ∑ y ∈ range (max (max a b) (max c e)), ((((if y < a then 1 - F y else 0) + if y < b then 1 - T y else 0) + if y < c then 1 - X y else 0) + if y < e then outside (R y) else 0) = 0
  generalize outside = u at h ⊢
  --> u : ℕ → ℕ;  h : ∑ y ∈ range (max (max a b) (max c e)), (… + if y < e then u (R y) else 0) = 0
  --> ⊢ (∀ y < a, 0 < F y) ∧ (∀ y < b, 0 < T y) ∧ (∀ y < c, 0 < X y) ∧ ∀ y < e, u (R y) = 0
  simp only [sum_eq_zero_iff, mem_range, Nat.add_eq_zero_iff, ite_eq_right_iff] at h
  --> h : ∀ i < max (max a b) (max c e), (((i < a → 1 - F i = 0) ∧ (i < b → 1 - T i = 0)) ∧ (i < c → 1 - X i = 0)) ∧ (i < e → u (R i) = 0)
  refine ⟨?_, ?_, ?_, ?_⟩ <;> intro y hy <;> have := h y (by omega) <;> omega

def sg (z : ℕ) : ℝ := if z = 0 then -1 else 1
def Gt (k z i : ℕ) (R : Tab) (x y : T3) : ℝ :=
  if (x.2.1 + par k x.1 + par k y.1) % 2 = y.2.1 then R (cell k z (dim k i) x.1 x.2.1 x.2.2 y.1 y.2.1 y.2.2) - OO else 0
def Gp (k z i : ℕ) (R : Tab) (x y : T3) : ℝ := Gt k z i R x y + sg z * if x = y then (pad k z i x.1 x.2.1 x.2.2 : ℝ) else 0

lemma decode {a m b n p t N : ℕ} (ha : a < m) (hb : b < n) (hp : p < 2) (ht : t < N) :
    ((m * (b + n * (p + 2 * t)) + a) % m = a ∧ (m * (b + n * (p + 2 * t)) + a) / m % n = b ∧
    (m * (b + n * (p + 2 * t)) + a) / m / n % 2 = p ∧ (m * (b + n * (p + 2 * t)) + a) / m / n / 2 = t) ∧
    m * (b + n * (p + 2 * t)) + a < m * (n * (2 * N)) := by
  rw [Nat.mul_add_mod, Nat.mul_add_div (by omega), Nat.div_eq_of_lt ha, Nat.mod_eq_of_lt ha, add_zero,
    Nat.add_mul_mod_self_left, Nat.add_mul_div_left _ _ (by omega), Nat.div_eq_of_lt hb, Nat.mod_eq_of_lt hb]
  --> ⊢ (a = a ∧ b = b ∧ (0 + (p + 2 * t)) % 2 = p ∧ (0 + (p + 2 * t)) / 2 = t) ∧ …
  refine ⟨⟨rfl, rfl, by omega, by omega⟩, ?_⟩
  --> ⊢ m * (b + n * (p + 2 * t)) + a < m * (n * (2 * N))
  have := Nat.mul_le_mul_left n (show p + 2 * t + 1 ≤ 2 * N by omega)
  --> this : n * (p + 2 * t + 1) ≤ n * (2 * N)
  have := Nat.mul_le_mul_left m (show b + n * (p + 2 * t) + 1 ≤ n * (2 * N) by linarith)
  --> this : m * (b + n * (p + 2 * t) + 1) ≤ m * (n * (2 * N))
  linarith

lemma cast_off {a b : ℕ} (h : 0 < a + 576460752303423488 - b) : ((a + 576460752303423488 - b : ℕ) : ℝ) - OO = a - b := by
  rw [Nat.cast_sub (by omega)]; push_cast; /-> ⊢ ↑a + 576460752303423488 - ↑b - 576460752303423488 = ↑a - ↑b -/ ring

lemma job_eq (j : Job k z) (hi : i < size k) : jobK (job k z i) = k ∧ jobZ (job k z i) = z ∧ jobI (job k z i) = i :=
  (((j.F.2.2.2.1 k j.hk).resolve_left j.hm).2 z j.hz i hi).2.2.2.2

lemma row_eq (j : Job k z) (hi : i < size k) {R : Tab} (ok : ∀ y < dim k i * (dim k i * (2 * copied k z i)), 0 < Ft k z i R y)
    {t p a b q : ℕ} (ht : t < slots k z i) (hp : p < 2) (ha : a < dim k i) (hb : b < dim k i)
    (hq : q = dim k i * (a + dim k i * (p + 2 * if t < copied k z i then t else slotOut (job k z i) t))) :
    ((if (if t < copied k z i then 1 else 0) = 1 then Ft k z i R (q + b) else R (q + b) : ℕ) : ℝ) - OO =
      Gp k z i R (slotA k z i t, p, a) (slotB k z i t, (p + par k (slotA k z i t) + par k (slotB k z i t)) % 2, b) := by
  subst hq
  --> ⊢ ↑(if … then Ft k z i R (dim k i * (a + dim k i * (p + 2 * if t < copied k z i then t else slotOut (job k z i) t)) + b) else R (dim k i * (a + dim k i * (p + 2 * if t < copied k z i then t else slotOut (job k z i) t)) + b)) - 576460752303423488 = …
  by_cases hc : t < copied k z i
  --> hc : t < copied k z i
  · obtain ⟨d, lt⟩ := decode hb ha hp hc
    --> d : (dim k i * (a + dim k i * (p + 2 * t)) + b) % dim k i = b ∧ (dim k i * (a + dim k i * (p + 2 * t)) + b) / dim k i % dim k i = a ∧ (dim k i * (a + dim k i * (p + 2 * t)) + b) / dim k i / dim k i % 2 = p ∧ (dim k i * (a + dim k i * (p + 2 * t)) + b) / dim k i / dim k i / 2 = t
    --> lt : dim k i * (a + dim k i * (p + 2 * t)) + b < dim k i * (dim k i * (2 * copied k z i))
    have pos := ok _ lt
    --> pos : 0 < Ft k z i R (dim k i * (a + dim k i * (p + 2 * t)) + b)
    simp only [if_pos hc, Ft, padded, original, d, Gp, Gt, if_true, Prod.mk.injEq] at pos ⊢
    generalize slotA k z i t = c at *
    --> c : ℕ
    --> pos : 0 < if z = 0 then R (cell k z (dim k i) c p a (slotB k z i t) ((p + par k c + par k (slotB k z i t)) % 2) b) - if a = b ∧ c = slotB k z i t then pad k z i c p a else 0 else R (cell k z (dim k i) c p a (slotB k z i t) ((p + par k c + par k (slotB k z i t)) % 2) b) + if a = b ∧ c = slotB k z i t then pad k z i c p a else 0
    --> ⊢ (long)
    generalize slotB k z i t = e at *
    --> e : ℕ
    --> pos : 0 < if z = 0 then R (cell k z (dim k i) c p a e ((p + par k c + par k e) % 2) b) - if a = b ∧ c = e then pad k z i c p a else 0 else R (cell k z (dim k i) c p a e ((p + par k c + par k e) % 2) b) + if a = b ∧ c = e then pad k z i c p a else 0
    --> ⊢ (long)
    generalize R _ = x at *
    --> x : ℕ;  pos : 0 < if z = 0 then x - … else x + …
    --> ⊢ ↑(if z = 0 then x - if a = b ∧ c = e then pad k z i c p a else 0 else x + if a = b ∧ c = e then pad k z i c p a else 0) - 576460752303423488 = ↑x - 576460752303423488 + sg z * if c = e ∧ p = (p + par k c + par k e) % 2 ∧ a = b then ↑(pad k z i c p a) else 0
    have : (if c = e ∧ p = (p + par k c + par k e) % 2 ∧ a = b then (pad k z i c p a : ℝ) else 0) =
        (if a = b ∧ c = e then pad k z i c p a else 0 : ℕ) := by
      rw [Nat.cast_ite, Nat.cast_zero]
      --> ⊢ … = if a = b ∧ c = e then ↑(pad k z i c p a) else 0
      exact if_congr ⟨by tauto, fun h => ⟨h.2, by rw [h.2]; omega, h.1⟩⟩ rfl rfl
    rw [this, sg]
    --> ⊢ … = ↑x - 576460752303423488 + (if z = 0 then -1 else 1) * ↑(if a = b ∧ c = e then pad k z i c p a else 0)
    generalize (if a = b ∧ c = e then pad k z i c p a else 0 : ℕ) = y at pos ⊢
    --> y : ℕ;  pos : 0 < if z = 0 then x - y else x + y
    --> ⊢ ↑(if z = 0 then x - y else x + y) - 576460752303423488 = ↑x - 576460752303423488 + (if z = 0 then -1 else 1) * ↑y
    split_ifs at pos ⊢
    --> h✝ : z = 0;  pos : 0 < x - y  ⊢ ↑(x - y) - 576460752303423488 = ↑x - 576460752303423488 + -1 * ↑y
    · rw [Nat.cast_sub (by omega)]; /-> ⊢ ↑x - ↑y - 576460752303423488 = ↑x - 576460752303423488 + -1 * ↑y -/ ring
    --> h✝ : ¬z = 0;  pos : 0 < x + y  ⊢ ↑(x + y) - 576460752303423488 = ↑x - 576460752303423488 + 1 * ↑y
    · push_cast; /-> ⊢ ↑x + ↑y - 576460752303423488 = ↑x - 576460752303423488 + 1 * ↑y -/ ring
  --> hc : ¬t < copied k z i
  · have r := (((j.F.2.2.2.2.2.2.2.1 k j.hk).resolve_left j.hm i hi).2 z j.hz t ht).resolve_left hc
    --> r : rank k (slotA k z i t) < rank k (slotB k z i t)
    have e : before k (slotA k z i t) a (slotB k z i t) b = 1 := if_pos (.inl r)
    have ne : slotA k z i t ≠ slotB k z i t := fun h => by rw [h] at r; /-> r : rank k (slotB k z i t) < rank k (slotB k z i t);  h : slotA k z i t = slotB k z i t  ⊢ False -/ omega
    simp only [if_neg hc, zero_ne_one, if_false, slotOut, job_eq j hi, Gp, Gt, cell, e, if_true, Prod.mk.injEq, ne, false_and, mul_zero, add_zero]

lemma sum_terms (A B C n : ℕ) (a b c : ℕ → ℕ) (v : ℕ → ℝ) (M T : ℕ → ℕ → ℕ → ℝ) (δ : ℝ) (h : ∀ j < n, a j < A ∧ b j < B ∧ c j < C)
    (hT : ∀ x < A, ∀ y < B, ∀ z < C, |T x y z| ≤ δ) :
    |∑ x ∈ range A, ∑ y ∈ range B, ∑ z ∈ range C, M x y z * T x y z - ∑ j ∈ range n, v j * T (a j) (b j) (c j)| ≤
      (∑ x ∈ range A, ∑ y ∈ range B, ∑ z ∈ range C, |M x y z - ∑ j ∈ range n, if a j = x ∧ b j = y ∧ c j = z then v j else 0|) * δ := by
  have : ∑ j ∈ range n, v j * T (a j) (b j) (c j) =
      ∑ x ∈ range A, ∑ y ∈ range B, ∑ z ∈ range C, (∑ j ∈ range n, if a j = x ∧ b j = y ∧ c j = z then v j else 0) * T x y z := by
    induction n with
    --> h : ∀ j < 0, a j < A ∧ b j < B ∧ c j < C
    --> ⊢ ∑ j ∈ range 0, v j * T (a j) (b j) (c j) = ∑ x ∈ range A, ∑ y ∈ range B, ∑ z ∈ range C, (∑ j ∈ range 0, …) * T x y z
    | zero => simp
    | succ n ih =>
      --> ih : (∀ j < n, a j < A ∧ b j < B ∧ c j < C) → ∑ j ∈ range n, v j * T (a j) (b j) (c j) = ∑ x ∈ range A, ∑ y ∈ range B, ∑ z ∈ range C, (∑ j ∈ range n, if a j = x ∧ b j = y ∧ c j = z then v j else 0) * T x y z
      --> h : ∀ j < n + 1, a j < A ∧ b j < B ∧ c j < C
      --> ⊢ ∑ j ∈ range (n + 1), v j * T (a j) (b j) (c j) = ∑ x ∈ range A, ∑ y ∈ range B, ∑ z ∈ range C, (∑ j ∈ range (n + 1), …) * T x y z
      obtain ⟨p, q, r⟩ := h n (by omega)
      --> p : a n < A;  q : b n < B;  r : c n < C
      simp only [sum_range_succ, add_mul, sum_add_distrib, ih fun j hj => h j (by omega)]
      --> ⊢ ∑ x ∈ range A, ∑ y ∈ range B, ∑ z ∈ range C, (∑ j ∈ range n, …) * T x y z + v n * T (a n) (b n) (c n) = ∑ x ∈ range A, ∑ y ∈ range B, ∑ z ∈ range C, (∑ j ∈ range n, if a j = x ∧ b j = y ∧ c j = z then v j else 0) * T x y z + ∑ x ∈ range A, ∑ x_1 ∈ range B, ∑ x_2 ∈ range C, (if a n = x ∧ b n = x_1 ∧ c n = x_2 then v n else 0) * T x x_1 x_2
      simp [ite_and, p, q, r]
  rw [this]
  --> ⊢ |… - ∑ x ∈ range A, ∑ y ∈ range B, ∑ z ∈ range C, (∑ j ∈ range n, …) * T x y z| ≤ (∑ x ∈ range A, ∑ y ∈ range B, ∑ z ∈ range C, |M x y z - ∑ j ∈ range n, if a j = x ∧ b j = y ∧ c j = z then v j else 0|) * δ
  simp only [← sum_sub_distrib, ← sub_mul, sum_mul _ _ δ]
  --> ⊢ |∑ x ∈ range A, ∑ x_1 ∈ range B, ∑ x_2 ∈ range C, (M x x_1 x_2 - ∑ j ∈ range n, if a j = x ∧ b j = x_1 ∧ c j = x_2 then v j else 0) * T x x_1 x_2| ≤ ∑ x ∈ range A, ∑ x_1 ∈ range B, ∑ i ∈ range C, |M x x_1 i - ∑ j ∈ range n, if a j = x ∧ b j = x_1 ∧ c j = i then v j else 0| * δ
  refine (abs_sum_le_sum_abs _ _).trans (sum_le_sum fun x hx => ?_)
  --> x : ℕ;  hx : x ∈ range A
  --> ⊢ |∑ x_1 ∈ range B, ∑ x_2 ∈ range C, (M x x_1 x_2 - ∑ j ∈ range n, if a j = x ∧ b j = x_1 ∧ c j = x_2 then v j else 0) * T x x_1 x_2| ≤ ∑ x_1 ∈ range B, ∑ i ∈ range C, |M x x_1 i - ∑ j ∈ range n, if a j = x ∧ b j = x_1 ∧ c j = i then v j else 0| * δ
  refine (abs_sum_le_sum_abs _ _).trans (sum_le_sum fun y hy => ?_)
  --> y : ℕ;  hy : y ∈ range B
  --> ⊢ |∑ x_1 ∈ range C, (M x y x_1 - ∑ j ∈ range n, if a j = x ∧ b j = y ∧ c j = x_1 then v j else 0) * T x y x_1| ≤ ∑ i ∈ range C, |M x y i - ∑ j ∈ range n, if a j = x ∧ b j = y ∧ c j = i then v j else 0| * δ
  refine (abs_sum_le_sum_abs _ _).trans (sum_le_sum fun z hz => ?_)
  --> z : ℕ;  hz : z ∈ range C
  --> ⊢ |(M x y z - ∑ j ∈ range n, if a j = x ∧ b j = y ∧ c j = z then v j else 0) * T x y z| ≤ |M x y z - ∑ j ∈ range n, if a j = x ∧ b j = y ∧ c j = z then v j else 0| * δ
  rw [abs_mul]
  --> ⊢ … * |T x y z| ≤ |M x y z - ∑ j ∈ range n, if a j = x ∧ b j = y ∧ c j = z then v j else 0| * δ
  exact mul_le_mul_of_nonneg_left (hT x (mem_range.1 hx) y (mem_range.1 hy) z (mem_range.1 hz)) (abs_nonneg _)

/-- The exact first product. -/
def Tx (k i : ℕ) (Γ : T3 → T3 → ℝ) (x : T3) (e q r f : ℕ) : ℝ := ∑ a ∈ range (dim k i), AA k i q r f a * Γ x (e, (q + r) % 2, a)

def Tv (k i : ℕ) (T : Tab) (x p q f a : ℕ) : ℝ :=
  if 0 < colNo k i q (termS x) f then T (dim k i * (colNo k i q (termS x) f - 1 + cols k i * (p + 2 * termSlot x)) + a) - OO else 0
def Yv (k i : ℕ) (T : Tab) (y p q f a : ℕ) : ℝ := ∑ j ∈ range (terms y), termValue (termStart y + j) * Tv k i T (termStart y + j) p q f a

lemma Tt_err (j : Job k z) (hi : i < size k) {R : Tab} (okF : ∀ y < dim k i * (dim k i * (2 * copied k z i)), 0 < Ft k z i R y)
    {T : Tab} (hT : T = Tt k z i R (Ft k z i R)) (okT : ∀ y < dim k i * (cols k i * (2 * slots k z i)), 0 < T y)
    {x p q f a : ℕ} (ht : termSlot x < slots k z i) (hr : termS x < states k) (hp : p < 2) (hq : q < 2) (hf : f < dim k (i + 1)) (ha : a < dim k i)
    (pr : (p + (par k (slotA k z i (termSlot x)) + par k (slotB k z i (termSlot x)))) % 2 = (q + termS x) % 2) :
    |Tv k i T x p q f a - Tx k i (Gp k z i R) (slotA k z i (termSlot x), p, a) (slotB k z i (termSlot x)) q (termS x) f| ≤ errorOf k i q f := by
  obtain ⟨e0, -, e1⟩ := errorOf_ge k i q f
  --> e0 : 64 ≤ errorOf k i q f
  --> e1 : ∀ s < states k, (if 0 < colNo k i q s f then colError (colOf k i q s f) else 0) ≤ errorOf k i q f ∧ (64 * if 0 < colNo k i q s f then colNorm (colOf k i q s f) else 0) ≤ errorOf k i q f
  by_cases hb : 0 < colNo k i q (termS x) f
  --> hb : 0 < colNo k i q (termS x) f
  · have le := ((((j.F.2.2.2.2.1 k j.hk).resolve_left j.hm i hi _ hr).2.2.2 q hq f hf).resolve_left hb.ne').1
    --> le : colNo k i q (termS x) f ≤ cols k i
    obtain ⟨d, lt⟩ := decode ha (show colNo k i q (termS x) f - 1 < cols k i by omega) hp ht
    --> lt : dim k i * (colNo k i q (termS x) f - 1 + cols k i * (p + 2 * termSlot x)) + a < dim k i * (cols k i * (2 * slots k z i))
    have pos := okT _ lt
    --> pos : 0 < T (dim k i * (colNo k i q (termS x) f - 1 + cols k i * (p + 2 * termSlot x)) + a)
    subst hT
    --> okT : ∀ y < dim k i * (cols k i * (2 * slots k z i)), 0 < Tt k z i R (Ft k z i R) y
    --> pos : 0 < Tt k z i R (Ft k z i R) (dim k i * (colNo k i q (termS x) f - 1 + cols k i * (p + 2 * termSlot x)) + a)
    --> ⊢ |Tv k i (Tt k z i R (Ft k z i R)) x p q f a - …| ≤ errorOf k i q f
    rw [Tv, if_pos hb]
    --> ⊢ |↑(Tt k z i R (Ft k z i R) (dim k i * (colNo k i q (termS x) f - 1 + cols k i * (p + 2 * termSlot x)) + a)) - 576460752303423488 - …| ≤ errorOf k i q f
    simp only [Tt, dot2_eq, d, slotPar, job_eq j hi, pr] at pos ⊢
    rw [cast_off pos, ← colOf]
    have D := fun X => (AA_dot j hi hr hq hf X).trans (e1 _ hr).1
    --> D : ∀ (X : ℕ → ℕ), |(if 0 < colNo k i q (termS x) f then ↑(dotB X (2 * colOf k i q (termS x) f)) - ↑(dotB X (2 * colOf k i q (termS x) f + 1)) else 0) - ∑ a ∈ range (dim k i), AA k i q (termS x) f a * (↑(X a) - 576460752303423488)| ≤ errorOf k i q f
    --> ⊢ (long)
    simp only [if_pos hb] at D
    --> D : ∀ (X : ℕ → ℕ), |… - …| ≤ errorOf k i q f  ⊢ (long)
    refine le_of_eq_of_le (congrArg (fun y : ℝ => |_ - y|) (sum_congr rfl fun b h => ?_)) (D _)
    --> b : ℕ;  h : b ∈ range (dim k i)  ⊢ (long)
    rw [row_eq j hi okF ht hp ha (mem_range.1 h) rfl, add_assoc, pr]
  --> hb : ¬0 < colNo k i q (termS x) f
  · simp only [Tv, if_neg hb, Tx, AA, zero_mul, sum_const_zero, sub_self, abs_zero]; /-> ⊢ 0 ≤ errorOf k i q f -/ linarith

lemma Xt_err (j : Job k z) (hi : i < size k) {R : Tab}
    (bd : ∀ x ∈ (mps k).idx (chans k z) i, ∀ y ∈ (mps k).idx (chans k z) i, |Gp k z i R x y| ≤ 64 * 9147936743096320)
    (okF : ∀ y < dim k i * (dim k i * (2 * copied k z i)), 0 < Ft k z i R y)
    {T : Tab} (hT : T = Tt k z i R (Ft k z i R)) (okT : ∀ y < dim k i * (cols k i * (2 * slots k z i)), 0 < T y)
    {c e p q f s a : ℕ} (hc : c < chans k z) (he : e < chans k z) (hr : ¬rank k e < rank k c) (hq : q < 2)
    (hf : f < dim k (i + 1)) (hs : s < states k) (ha' : a < dim k i) {v : ℝ}
    (hv : |v - Yv k i T (firstRow k z i + outOf k z c e * states k + s) ((p + s) % 2) ((p + par k c + par k e) % 2) f a| ≤
      terms (firstRow k z i + outOf k z c e * states k + s)) :
    |(if (p + par k c + par k e) % 2 = q then v else 0) -
      ∑ t ∈ range (sources k c), ∑ u ∈ range (sources k e), ∑ r ∈ range (states k), mixer (job k z i) (c + t) (e + u) s r *
        Tx k i (Gp k z i R) (source k i c + t, (p + s) % 2, a) (source k i e + u) q r f| ≤ gain (job k z i) s * errorOf k i q f := by
  obtain ⟨ho, -, -, H, -⟩ := ((j.F.2.2.2.2.2.1 k j.hk).resolve_left j.hm z j.hz i hi c hc e he).resolve_left hr
  --> ho : outOf k z c e < outs k z i
  --> H : ∀ s < states k, rowError k z i c e s ≤ gain (job k z i) s ∧ ∀ j < terms (firstRow k z i + outOf k z c e * states k + s), termFits k z i c e s (termStart (firstRow k z i + outOf k z c e * states k + s) + j) = 1
  obtain ⟨hg, fit⟩ := H s hs
  --> hg : rowError k z i c e s ≤ gain (job k z i) s
  --> fit : ∀ j < terms (firstRow k z i + outOf k z c e * states k + s), termFits k z i c e s (termStart (firstRow k z i + outOf k z c e * states k + s) + j) = 1
  clear H
  obtain ⟨e0, -, e1⟩ := errorOf_ge k i q f
  --> e0 : 64 ≤ errorOf k i q f
  --> e1 : ∀ s < states k, (if 0 < colNo k i q s f then colError (colOf k i q s f) else 0) ≤ errorOf k i q f ∧ (64 * if 0 < colNo k i q s f then colNorm (colOf k i q s f) else 0) ≤ errorOf k i q f
  refine le_trans ?_ (mul_le_mul_of_nonneg_right hg (by linarith))
  --> ⊢ … ≤ rowError k z i c e s * errorOf k i q f
  replace fit := fun n hn => of_ite (fit n hn)
  simp only [rowError]
  generalize hy : firstRow k z i + outOf k z c e * states k + s = y at fit hv ⊢
  --> y : ℕ;  hy : firstRow k z i + outOf k z c e * states k + s = y
  --> hv : |v - Yv k i T y ((p + s) % 2) ((p + par k c + par k e) % 2) f a| ≤ ↑(terms y)
  --> ⊢ … ≤ (9147936743096320 * ∑ x ∈ range (sources k c), ∑ x_1 ∈ range (sources k e), ∑ x_2 ∈ range (states k), |mixer (job k z i) (c + x) (e + x_1) s x_2 - ∑ j ∈ range (terms y), if termA (termStart y + j) = x ∧ termB (termStart y + j) = x_1 ∧ termS (termStart y + j) = x_2 then termValue (termStart y + j) else 0| + ∑ j ∈ range (terms y), (|termValue (termStart y + j)| + 1 / 64)) * errorOf k i q f
  have A := sum_terms (sources k c) (sources k e) (states k) (terms y) (fun n => termA (termStart y + n)) (fun n => termB (termStart y + n))
    (fun n => termS (termStart y + n)) (fun n => termValue (termStart y + n)) (fun t u r => mixer (job k z i) (c + t) (e + u) s r)
    (fun t u r => Tx k i (Gp k z i R) (source k i c + t, (p + s) % 2, a) (source k i e + u) q r f) (9147936743096320 * errorOf k i q f)
    (fun n hn => ⟨(fit n hn).1, (fit n hn).2.1, (fit n hn).2.2.1⟩) (fun t ht u hu r hr =>
      (AA_norm j hi hr hq hf fun x _ hx => bd _ ((mps k).mem_idx.2 ⟨(MPS.src_le (w := band k) (j := Numerics.push k i) ht).trans_lt hc, by omega, ha'⟩) _
        ((mps k).mem_idx.2 ⟨(MPS.src_le (w := band k) (j := Numerics.push k i) hu).trans_lt he, by omega, hx⟩)).trans (by linarith [(e1 r hr).2]))
  rw [abs_sub_comm] at A
  refine (abs_sub_le _ _ _).trans ((add_le_add (?_ : _ ≤ (∑ n ∈ range (terms y), (|termValue (termStart y + n)| + 1 / 64)) * errorOf k i q f) A).trans_eq (by ring))
  --> ⊢ |… - ∑ j ∈ range (terms y), termValue (termStart y + j) * Tx k i (Gp k z i R) (source k i c + termA (termStart y + j), (p + s) % 2, a) (source k i e + termB (termStart y + j)) q (termS (termStart y + j)) f| ≤ (∑ n ∈ range (terms y), (|termValue (termStart y + n)| + 1 / 64)) * errorOf k i q f
  clear A
  split_ifs with hm
  --> hm : (p + par k c + par k e) % 2 = q
  --> ⊢ |v - ∑ j ∈ range (terms y), termValue (termStart y + j) * Tx k i (Gp k z i R) (source k i c + termA (termStart y + j), (p + s) % 2, a) (source k i e + termB (termStart y + j)) q (termS (termStart y + j)) f| ≤ (∑ n ∈ range (terms y), (|termValue (termStart y + n)| + 1 / 64)) * errorOf k i q f
  · rw [hm] at hv
    --> hv : |v - Yv k i T y ((p + s) % 2) q f a| ≤ ↑(terms y)
    refine (abs_sub_le _ _ _).trans ((add_le_add hv (?_ : _ ≤ (∑ n ∈ range (terms y), |termValue (termStart y + n)|) * errorOf k i q f)).trans ?_)
    --> ⊢ |Yv k i T y ((p + s) % 2) q f a - …| ≤ (∑ n ∈ range (terms y), |termValue (termStart y + n)|) * errorOf k i q f
    · rw [Yv, ← sum_sub_distrib, sum_mul]
      --> ⊢ |∑ x ∈ range (terms y), (termValue (termStart y + x) * Tv k i T (termStart y + x) ((p + s) % 2) q f a - termValue (termStart y + x) * Tx k i (Gp k z i R) (source k i c + termA (termStart y + x), (p + s) % 2, a) (source k i e + termB (termStart y + x)) q (termS (termStart y + x)) f)| ≤ ∑ i_1 ∈ range (terms y), |termValue (termStart y + i_1)| * errorOf k i q f
      refine (abs_sum_le_sum_abs _ _).trans (sum_le_sum fun n hn => ?_)
      --> n : ℕ;  hn : n ∈ range (terms y)
      --> ⊢ |termValue (termStart y + n) * Tv k i T (termStart y + n) ((p + s) % 2) q f a - termValue (termStart y + n) * Tx k i (Gp k z i R) (source k i c + termA (termStart y + n), (p + s) % 2, a) (source k i e + termB (termStart y + n)) q (termS (termStart y + n)) f| ≤ |termValue (termStart y + n)| * errorOf k i q f
      have fit := fit n (mem_range.1 hn)
      generalize termStart y + n = x at fit ⊢
      --> x : ℕ
      --> fit : termA x < sources k c ∧ termB x < sources k e ∧ termS x < states k ∧ termSign x < 2 ∧ termSlot x < slots k z i ∧ slotA k z i (termSlot x) = source k i c + termA x ∧ slotB k z i (termSlot x) = source k i e + termB x ∧ (par k c + par k e + par k (source k i c + termA x) + par k (source k i e + termB x) + s + termS x) % 2 = 0
      --> ⊢ |termValue x * Tv k i T x ((p + s) % 2) q f a - termValue x * Tx k i (Gp k z i R) (source k i c + termA x, (p + s) % 2, a) (source k i e + termB x) q (termS x) f| ≤ |termValue x| * errorOf k i q f
      obtain ⟨-, -, f1, f2, f3, f4, f5, f8⟩ := fit
      --> f1 : termS x < states k;  f2 : termSign x < 2;  f3 : termSlot x < slots k z i
      --> f4 : slotA k z i (termSlot x) = source k i c + termA x
      --> f5 : slotB k z i (termSlot x) = source k i e + termB x
      --> f8 : (par k c + par k e + par k (source k i c + termA x) + par k (source k i e + termB x) + s + termS x) % 2 = 0
      rw [← f4, ← f5] at f8 ⊢
      --> f8 : (par k c + par k e + par k (slotA k z i (termSlot x)) + par k (slotB k z i (termSlot x)) + s + termS x) % 2 = 0
      --> ⊢ |… - termValue x * Tx k i (Gp k z i R) (slotA k z i (termSlot x), (p + s) % 2, a) (slotB k z i (termSlot x)) q (termS x) f| ≤ |termValue x| * errorOf k i q f
      rw [← mul_sub, abs_mul]
      --> ⊢ |termValue x| * |Tv k i T x ((p + s) % 2) q f a - …| ≤ |termValue x| * errorOf k i q f
      exact mul_le_mul_of_nonneg_left (Tt_err j hi okF hT okT f3 f1 (Nat.mod_lt _ two_pos) hq hf ha' (by clear * - f8 hm; omega)) (abs_nonneg _)
    --> ⊢ ↑(terms y) + (∑ n ∈ range (terms y), |termValue (termStart y + n)|) * errorOf k i q f ≤ …
    · rw [sum_add_distrib, sum_const, card_range, nsmul_eq_mul]
      --> ⊢ … ≤ (∑ x ∈ range (terms y), |termValue (termStart y + x)| + ↑(terms y) * (1 / 64)) * errorOf k i q f
      linarith [mul_le_mul_of_nonneg_left e0 (terms y).cast_nonneg]
  --> hm : ¬(p + par k c + par k e) % 2 = q
  --> ⊢ |0 - ∑ j ∈ range (terms y), termValue (termStart y + j) * Tx k i (Gp k z i R) (source k i c + termA (termStart y + j), (p + s) % 2, a) (source k i e + termB (termStart y + j)) q (termS (termStart y + j)) f| ≤ (∑ n ∈ range (terms y), (|termValue (termStart y + n)| + 1 / 64)) * errorOf k i q f
  · rw [sum_eq_zero fun n hn => ?_]
    --> ⊢ |0 - 0| ≤ (∑ n ∈ range (terms y), (|termValue (termStart y + n)| + 1 / 64)) * errorOf k i q f
    · rw [sub_self, abs_zero]; /-> ⊢ 0 ≤ (∑ n ∈ range (terms y), (|termValue (termStart y + n)| + 1 / 64)) * errorOf k i q f -/ exact mul_nonneg (by positivity) (by linarith)
    --> n : ℕ;  hn : n ∈ range (terms y)
    --> ⊢ termValue (termStart y + n) * Tx k i (Gp k z i R) (source k i c + termA (termStart y + n), (p + s) % 2, a) (source k i e + termB (termStart y + n)) q (termS (termStart y + n)) f = 0
    have f8 := (fit n (mem_range.1 hn)).2.2.2.2.2.2.2
    --> f8 : (par k c + par k e + par k (source k i c + termA (termStart y + n)) + par k (source k i e + termB (termStart y + n)) + s + termS (termStart y + n)) % 2 = 0
    refine mul_eq_zero_of_right _ (sum_eq_zero fun b _ => mul_eq_zero_of_right _ ?_)
    --> b : ℕ;  x✝ : b ∈ range (dim k i)
    --> ⊢ Gp k z i R … (source k i e + termB (termStart y + n), (q + termS (termStart y + n)) % 2, b) = 0
    rw [Gp, Gt, if_neg (by dsimp only; clear * - f8 hm hq; omega), if_neg, mul_zero, add_zero]
    --> ⊢ ¬(source k i c + termA (termStart y + n), (p + s) % 2, a) = (source k i e + termB (termStart y + n), (q + termS (termStart y + n)) % 2, b)
    simp only [Prod.mk.injEq]
    --> ⊢ ¬(… = … ∧ (p + s) % 2 = (q + termS (termStart y + n)) % 2 ∧ a = b)
    rintro ⟨h1, h2, -⟩
    --> h1 : source k i c + termA (termStart y + n) = source k i e + termB (termStart y + n)
    --> h2 : (p + s) % 2 = (q + termS (termStart y + n)) % 2  ⊢ False
    rw [h1] at f8; clear * - f8 hm hq h2; /-> f8 : (par k c + par k e + … + par k (source k i e + termB (termStart y + n)) + s + termS (termStart y + n)) % 2 = 0 -/ omega

lemma part_err (j : Job k z) (hi : i < size k) {T : Tab} (okX : ∀ y < rows k i * (dim k (i + 1) * (2 * mixed k z i)), 0 < Xt k z i T y)
    {c e p b f : ℕ} (hc : c < chans k z) (he : e < chans k z) (hr : ¬rank k e < rank k c) (hp : p < 2) (hb : b < dim k (i + 1))
    (hf : f < dim k (i + 1)) (s : ℕ) (hs : s < states k) : ∃ v : ℕ → ℝ,
    (∀ a < na k i s, |v a - Yv k i T (firstRow k z i + outOf k z c e * states k + s) ((p + s) % 2) ((p + par k c + par k e) % 2) f a| ≤
      terms (firstRow k z i + outOf k z c e * states k + s)) ∧
    |(partN k z i T (Xt k z i T) (outOf k z c e) p b f 0 s : ℝ) - partN k z i T (Xt k z i T) (outOf k z c e) p b f 1 s -
      ∑ a ∈ range (dim k i), AA k i p s b a * v a| ≤ 5 / 4 * if 0 < colNo k i p s b then colError (colOf k i p s b) else 0 := by
  obtain ⟨ho, oA, oB, H, W⟩ := ((j.F.2.2.2.2.2.1 k j.hk).resolve_left j.hm z j.hz i hi c hc e he).resolve_left hr
  --> ho : outOf k z c e < outs k z i;  oA : outA k z (outOf k z c e) = c
  --> oB : outB k z (outOf k z c e) = e
  --> H : ∀ s < states k, rowError k z i c e s ≤ gain (job k z i) s ∧ ∀ j < terms (firstRow k z i + outOf k z c e * states k + s), termFits k z i c e s (termStart (firstRow k z i + outOf k z c e * states k + s) + j) = 1
  --> W : if mixedIndex (job k z i) (outOf k z c e) = 0 then ∀ s < states k, ∑ j ∈ range (terms (firstRow k z i + outOf k z c e * states k + s)), (|termValue (termStart (firstRow k z i + outOf k z c e * states k + s) + j)| + 1 / 8) ≤ 5 / 4 else mixedIndex (job k z i) (outOf k z c e) - 1 < mixed k z i ∧ mixedOut (job k z i) (mixedIndex (job k z i) (outOf k z c e) - 1) = outOf k z c e
  have sign := fun n hn => (of_ite ((H s hs).2 n hn)).2.2.2.1
  --> sign : ∀ n < terms (firstRow k z i + outOf k z c e * states k + s), termSign (termStart (firstRow k z i + outOf k z c e * states k + s) + n) < 2
  have op : p + outPar (job k z i) (outOf k z c e) = p + par k c + par k e := by simp only [outPar, job_eq j hi, oA, oB, add_assoc]
  clear H
  by_cases h : 0 < colNo k i p s b
  swap
  --> h : ¬0 < colNo k i p s b
  · exact ⟨_, fun a _ => (abs_eq_zero.2 (sub_self _)).trans_le (Nat.cast_nonneg _), by simp [partN, AA, h]⟩
  --> h : 0 < colNo k i p s b
  have D := AA_dot j hi hs hp hb
  --> D : ∀ (X : ℕ → ℕ), |(if 0 < colNo k i p s b then ↑(dotB X (2 * colOf k i p s b)) - ↑(dotB X (2 * colOf k i p s b + 1)) else 0) - ∑ a ∈ range (dim k i), AA k i p s b a * (↑(X a) - 576460752303423488)| ≤ if 0 < colNo k i p s b then colError (colOf k i p s b) else 0
  have c8 := colError_ge (colOf k i p s b)
  --> c8 : 8 ≤ colError (colOf k i p s b)
  simp only [partN, dot2_eq, if_pos h, op, zero_ne_one, if_false, if_true] at D ⊢
  --> D : ∀ (X : ℕ → ℕ), |… - …| ≤ colError (colOf k i p s b)  ⊢ (long)
  by_cases w : mixedIndex (job k z i) (outOf k z c e) = 0
  --> w : mixedIndex (job k z i) (outOf k z c e) = 0  ⊢ (long)
  · rw [if_pos w] at W
    --> W : ∀ s < states k, ∑ j ∈ range (terms (firstRow k z i + outOf k z c e * states k + s)), (|termValue (termStart (firstRow k z i + outOf k z c e * states k + s) + j)| + 1 / 8) ≤ 5 / 4
    --> ⊢ (long)
    replace W := W s hs
    --> W : ∑ j ∈ range (terms (firstRow k z i + outOf k z c e * states k + s)), (|termValue (termStart (firstRow k z i + outOf k z c e * states k + s) + j)| + 1 / 8) ≤ 5 / 4
    --> ⊢ (long)
    refine ⟨_, fun a _ => (abs_eq_zero.2 (sub_self _)).trans_le (Nat.cast_nonneg _), le_trans ?_ (mul_le_mul_of_nonneg_right W (colError_nonneg _))⟩
    generalize firstRow k z i + outOf k z c e * states k + s = y at sign ⊢
    --> y : ℕ;  sign : ∀ n < terms y, termSign (termStart y + n) < 2  ⊢ (long)
    simp only [if_pos w, Yv, mul_sum]
    rw [sum_comm, Nat.cast_sum, Nat.cast_sum, ← sum_sub_distrib, ← sum_sub_distrib, sum_mul]
    refine (abs_sum_le_sum_abs _ _).trans (sum_le_sum fun n hn => ?_)
    --> n : ℕ;  hn : n ∈ range (terms y)  ⊢ (long)
    replace sign := sign n (mem_range.1 hn)
    --> sign : termSign (termStart y + n) < 2  ⊢ (long)
    generalize termStart y + n = x at sign ⊢
    --> x : ℕ;  sign : termSign x < 2  ⊢ (long)
    generalize (p + par k c + par k e) % 2 = q
    --> q : ℕ  ⊢ (long)
    by_cases g : 0 < colNo k i q (termS x) f
    --> g : 0 < colNo k i q (termS x) f  ⊢ (long)
    · simp only [Tv, if_pos g, mul_left_comm _ (termValue x), ← mul_sum]
      generalize dim k i * (colNo k i q (termS x) f - 1 + cols k i * ((p + s) % 2 + 2 * termSlot x)) = r
      --> r : ℕ
      --> ⊢ |↑(mulWide (dotB (fun a => T (r + a)) (2 * colOf k i p s b + (0 + termSign x) % 2)) (termAbs x)) - ↑(mulWide (dotB (fun a => T (r + a)) (2 * colOf k i p s b + (1 + termSign x) % 2)) (termAbs x)) - termValue x * ∑ i_1 ∈ range (dim k i), AA k i p s b i_1 * (↑(T (r + i_1)) - 576460752303423488)| ≤ (|termValue x| + 1 / 8) * colError (colOf k i p s b)
      have m := mul_err (fun g => dotB (fun a => T (r + a)) (2 * colOf k i p s b + g)) x sign
      --> m : |↑(mulWide (dotB (fun a => T (r + a)) (2 * colOf k i p s b + (0 + termSign x) % 2)) (termAbs x)) - ↑(mulWide (dotB (fun a => T (r + a)) (2 * colOf k i p s b + (1 + termSign x) % 2)) (termAbs x)) - termValue x * (↑(dotB (fun a => T (r + a)) (2 * colOf k i p s b + 0)) - ↑(dotB (fun a => T (r + a)) (2 * colOf k i p s b + 1)))| ≤ 1
      refine (abs_sub_le _ _ _).trans ((add_le_add m le_rfl).trans ?_)
      --> ⊢ 1 + |termValue x * (↑(dotB (fun a => T (r + a)) (2 * colOf k i p s b + 0)) - ↑(dotB (fun a => T (r + a)) (2 * colOf k i p s b + 1))) - …| ≤ …
      rw [← mul_sub, abs_mul, add_zero]
      --> ⊢ 1 + |termValue x| * |↑(dotB (fun a => T (r + a)) (2 * colOf k i p s b)) - … - …| ≤ …
      linarith [mul_le_mul_of_nonneg_left (D fun a => T (r + a)) (abs_nonneg (termValue x))]
    --> g : ¬0 < colNo k i q (termS x) f  ⊢ (long)
    · simp only [Tv, if_neg g, mul_zero, sum_const_zero, sub_self, abs_zero]
      --> ⊢ 0 ≤ (|termValue x| + 1 / 8) * colError (colOf k i p s b)
      exact mul_nonneg (by positivity) (colError_nonneg _)
  --> w : ¬mixedIndex (job k z i) (outOf k z c e) = 0  ⊢ (long)
  · rw [if_neg w] at W
    --> W : mixedIndex (job k z i) (outOf k z c e) - 1 < mixed k z i ∧ mixedOut (job k z i) (mixedIndex (job k z i) (outOf k z c e) - 1) = outOf k z c e
    --> ⊢ (long)
    simp only [if_neg w, add_zero]
    --> ⊢ ∃ v, … ∧ |↑(dotB (fun a => Xt k z i T (rows k i * (f + dim k (i + 1) * (p + 2 * (mixedIndex (job k z i) (outOf k z c e) - 1))) + rowSum (site k i) s + a)) (2 * colOf k i p s b)) - ↑(dotB (fun a => Xt k z i T (rows k i * (f + dim k (i + 1) * (p + 2 * (mixedIndex (job k z i) (outOf k z c e) - 1))) + rowSum (site k i) s + a)) (2 * colOf k i p s b + 1)) - …| ≤ 5 / 4 * colError (colOf k i p s b)
    refine ⟨_, fun a ha => ?_, (D _).trans (by linarith)⟩
    --> a : ℕ;  ha : a < na k i s
    --> ⊢ |↑(Xt k z i T …) - 576460752303423488 - Yv k i T (firstRow k z i + outOf k z c e * states k + s) ((p + s) % 2) ((p + par k c + par k e) % 2) f a| ≤ ↑(terms (firstRow k z i + outOf k z c e * states k + s))
    obtain ⟨-, l1, l2, -⟩ := (j.F.2.2.2.2.1 k j.hk).resolve_left j.hm i hi s hs
    --> l1 : rowSum (site k i) s + na k i s ≤ rows k i
    --> l2 : ∀ a < na k i s, rowState (rowStart (site k i) + (rowSum (site k i) s + a)) = s
    obtain ⟨d, lt⟩ := decode (show rowSum (site k i) s + a < rows k i by omega) hf hp W.1
    --> lt : rows k i * (f + dim k (i + 1) * (p + 2 * (mixedIndex (job k z i) (outOf k z c e) - 1))) + (rowSum (site k i) s + a) < rows k i * (dim k (i + 1) * (2 * mixed k z i))
    have pos := okX _ lt
    --> pos : 0 < Xt k z i T (rows k i * (f + dim k (i + 1) * (p + 2 * (mixedIndex (job k z i) (outOf k z c e) - 1))) + (rowSum (site k i) s + a))
    rw [add_assoc _ _ a]
    --> ⊢ |↑(Xt k z i T (… + (rowSum (site k i) s + a))) - 576460752303423488 - …| ≤ …
    simp only [Xt, d, l2 a ha, Nat.add_sub_cancel_left, W.2, op] at pos ⊢
    --> pos : 0 < mixN k i T (firstRow k z i + outOf k z c e * states k + s) ((p + s) % 2) ((p + par k c + par k e) % 2) f a 0 + 576460752303423488 - mixN k i T (firstRow k z i + outOf k z c e * states k + s) ((p + s) % 2) ((p + par k c + par k e) % 2) f a 1
    --> ⊢ |↑(mixN k i T … ((p + s) % 2) ((p + par k c + par k e) % 2) f a 0 + 576460752303423488 - mixN k i T … ((p + s) % 2) ((p + par k c + par k e) % 2) f a 1) - 576460752303423488 - Yv k i T (firstRow k z i + outOf k z c e * states k + s) ((p + s) % 2) ((p + par k c + par k e) % 2) f a| ≤ ↑(terms (firstRow k z i + outOf k z c e * states k + s))
    rw [cast_off pos, mixN, mixN, Yv, Nat.cast_sum, Nat.cast_sum, ← sum_sub_distrib, ← sum_sub_distrib]
    refine (abs_sum_le_sum_abs _ _).trans ((sum_le_sum (g := fun _ => 1) fun n hn => ?_).trans (by simp))
    --> n : ℕ;  hn : n ∈ range (terms (firstRow k z i + outOf k z c e * states k + s))  ⊢ (long)
    rw [Tv]; split_ifs
    --> h✝ : 0 < colNo k i ((p + par k c + par k e) % 2) (termS (termStart (firstRow k z i + outOf k z c e * states k + s) + n)) f
    --> ⊢ (long)
    · exact mix_err _ _ (sign n (mem_range.1 hn))
    --> h✝ : ¬0 < colNo k i ((p + par k c + par k e) % 2) (termS (termStart (firstRow k z i + outOf k z c e * states k + s) + n)) f
    --> ⊢ |↑0 - ↑0 - termValue (termStart (firstRow k z i + outOf k z c e * states k + s) + n) * 0| ≤ 1
    · simp

lemma gain_nonneg (j : Job k z) (hi : i < size k) {s : ℕ} (hs : s < states k) : 0 ≤ gain (job k z i) s := by
  have h0 : 0 < chans k z := by unfold chans; /-> ⊢ 0 < if z = 0 then 1 else band k + 2 -/ split_ifs <;> omega
  refine le_trans ?_ ((((j.F.2.2.2.2.2.1 k j.hk).resolve_left j.hm z j.hz i hi 0 h0 0 h0).resolve_left (lt_irrefl _)).2.2.2.1 s hs).1
  --> ⊢ 0 ≤ rowError k z i 0 0 s
  simp only [rowError]; positivity

lemma Rt_err (j : Job k z) (hi : i < size k) {R : Tab}
    (bd : ∀ x ∈ (mps k).idx (chans k z) i, ∀ y ∈ (mps k).idx (chans k z) i, |Gp k z i R x y| ≤ 64 * 9147936743096320)
    (okF : ∀ y < dim k i * (dim k i * (2 * copied k z i)), 0 < Ft k z i R y)
    {T : Tab} (hT : T = Tt k z i R (Ft k z i R)) (okT : ∀ y < dim k i * (cols k i * (2 * slots k z i)), 0 < T y)
    (okX : ∀ y < rows k i * (dim k (i + 1) * (2 * mixed k z i)), 0 < Xt k z i T y)
    (okR : ∀ y < dim k (i + 1) * (dim k (i + 1) * (2 * outs k z i)), 0 < Rt k z i T (Xt k z i T) y)
    {x y : T3} (hx : x ∈ (mps k).idx (chans k z) (i + 1)) (hy : y ∈ (mps k).idx (chans k z) (i + 1)) (ord : before k x.1 x.2.2 y.1 y.2.2 = 1) :
    |Gt k z (i + 1) (Rt k z i T (Xt k z i T)) x y - (mps k).step (mpo k z) (metric k z i) (chans k z) i (Gp k z i R) x y| ≤
      gainOf k z i x.2.1 x.2.2 * errorOf k i y.2.1 y.2.2 + errorOf k i x.2.1 x.2.2 * gainOf k z i y.2.1 y.2.2 := by
  obtain ⟨c, p, b⟩ := x
  --> c p b : ℕ;  hx : (c, p, b) ∈ (mps k).idx (chans k z) (i + 1)
  --> ord : before k (c, p, b).1 (c, p, b).2.2 y.1 y.2.2 = 1
  --> ⊢ |Gt k z (i + 1) (Rt k z i T (Xt k z i T)) (c, p, b) y - (mps k).step (mpo k z) (metric k z i) (chans k z) i (Gp k z i R) (c, p, b) y| ≤ gainOf k z i (c, p, b).2.1 (c, p, b).2.2 * errorOf k i y.2.1 y.2.2 + errorOf k i (c, p, b).2.1 (c, p, b).2.2 * gainOf k z i y.2.1 y.2.2
  obtain ⟨e, q, f⟩ := y
  --> e q f : ℕ;  hy : (e, q, f) ∈ (mps k).idx (chans k z) (i + 1)
  --> ord : before k (c, p, b).1 (c, p, b).2.2 (e, q, f).1 (e, q, f).2.2 = 1
  --> ⊢ |Gt k z (i + 1) (Rt k z i T (Xt k z i T)) (c, p, b) (e, q, f) - (mps k).step (mpo k z) (metric k z i) (chans k z) i (Gp k z i R) (c, p, b) (e, q, f)| ≤ … * errorOf k i (e, q, f).2.1 (e, q, f).2.2 + … * gainOf k z i (e, q, f).2.1 (e, q, f).2.2
  obtain ⟨hc, hp, hb⟩ := (mps k).mem_idx.1 hx
  --> hc : c < chans k z;  hp : p < 2;  hb : b < (mps k).m (i + 1)
  obtain ⟨he, hq, hf⟩ := (mps k).mem_idx.1 hy
  --> he : e < chans k z;  hq : q < 2;  hf : f < (mps k).m (i + 1)
  dsimp only at ord ⊢
  --> ord : before k c b e f = 1
  --> ⊢ … ≤ gainOf k z i p b * errorOf k i q f + errorOf k i p b * gainOf k z i q f
  have ord' := of_ite ord
  --> ord' : rank k c < rank k e ∨ c = e ∧ b ≤ f
  have hr : ¬rank k e < rank k c := by rcases ord' with h | ⟨rfl, -⟩ <;> omega
  obtain ⟨ho, oA, oB, -⟩ := ((j.F.2.2.2.2.2.1 k j.hk).resolve_left j.hm z j.hz i hi c hc e he).resolve_left hr
  --> ho : outOf k z c e < outs k z i;  oA : outA k z (outOf k z c e) = c
  --> oB : outB k z (outOf k z c e) = e
  have S : (mps k).step (mpo k z) (metric k z i) (chans k z) i (Gp k z i R) (c, p, b) (e, q, f) =
      ∑ s ∈ range (states k), ∑ a ∈ range (dim k i), AA k i p s b a *
        ∑ t ∈ range (sources k c), ∑ u ∈ range (sources k e), ∑ r ∈ range (states k), mixer (job k z i) (c + t) (e + u) s r *
          Tx k i (Gp k z i R) (source k i c + t, (p + s) % 2, a) (source k i e + u) q r f := by
    rw [MPS.step_eq _ _ _ hc he]
    simp only [mixer, actZ, actT, metricT, job_eq j hi]
    rfl
  have g1 : 5 / 4 ≤ gainOf k z i q f := le_add_of_nonneg_right (sum_nonneg fun s hs =>
    ite_nonneg (mul_nonneg (colNorm_nonneg _) (gain_nonneg j hi (mem_range.1 hs))) le_rfl)
  obtain ⟨e0, e1, -⟩ := errorOf_ge k i p b
  --> e0 : 64 ≤ errorOf k i p b
  --> e1 : (∑ s ∈ range (states k), if 0 < colNo k i p s b then colError (colOf k i p s b) else 0) ≤ errorOf k i p b
  have e2 := (errorOf_ge k i q f).1
  --> e2 : 64 ≤ errorOf k i q f
  rw [S]
  --> ⊢ |… - ∑ s ∈ range (states k), ∑ a ∈ range (dim k i), AA k i p s b a * ∑ t ∈ range (sources k c), ∑ u ∈ range (sources k e), ∑ r ∈ range (states k), mixer (job k z i) (c + t) (e + u) s r * Tx k i (Gp k z i R) (source k i c + t, (p + s) % 2, a) (source k i e + u) q r f| ≤ …
  choose! v v1 v2 using part_err j hi okX hc he hr hp hb hf
  --> v : ℕ → ℕ → ℝ
  --> v1 : ∀ s < states k, ∀ a < na k i s, |v s a - Yv k i T (firstRow k z i + outOf k z c e * states k + s) ((p + s) % 2) ((p + par k c + par k e) % 2) f a| ≤ ↑(terms (firstRow k z i + outOf k z c e * states k + s))
  --> v2 : ∀ s < states k, |↑(partN k z i T (Xt k z i T) (outOf k z c e) p b f 0 s) - ↑(partN k z i T (Xt k z i T) (outOf k z c e) p b f 1 s) - ∑ a ∈ range (dim k i), AA k i p s b a * v s a| ≤ 5 / 4 * if 0 < colNo k i p s b then colError (colOf k i p s b) else 0
  refine (abs_sub_le _ (∑ s ∈ range (states k), ∑ a ∈ range (dim k i), AA k i p s b a * if (p + par k c + par k e) % 2 = q then v s a else 0) _).trans
    ((add_le_add ?_ ?_).trans_eq (add_comm _ _))
  --> ⊢ |… - ∑ s ∈ range (states k), ∑ a ∈ range (dim k i), AA k i p s b a * if (p + par k c + par k e) % 2 = q then v s a else 0| ≤ errorOf k i p b * gainOf k z i q f
  · refine le_trans ?_ (mul_le_mul_of_nonneg_left g1 (by linarith))
    --> ⊢ … ≤ errorOf k i p b * (5 / 4)
    by_cases hm : (p + par k c + par k e) % 2 = q
    --> hm : (p + par k c + par k e) % 2 = q
    · obtain ⟨d, lt⟩ := decode (m := dim k (i + 1)) (n := dim k (i + 1)) hf hb hp ho
      --> lt : dim k (i + 1) * (b + dim k (i + 1) * (p + 2 * outOf k z c e)) + f < dim k (i + 1) * (dim k (i + 1) * (2 * outs k z i))
      have pos := okR _ lt
      --> pos : 0 < Rt k z i T (Xt k z i T) (dim k (i + 1) * (b + dim k (i + 1) * (p + 2 * outOf k z c e)) + f)
      have ns : ¬(f < b ∧ c = e) := by rintro ⟨h, rfl⟩; clear * - h ord'; /-> h : f < b;  ord' : rank k c < rank k c ∨ c = c ∧ b ≤ f  ⊢ False -/ omega
      simp only [Gt, if_pos hm, cell, if_pos ord, Rt, d, oA, oB, if_neg ns] at pos ⊢
      --> pos : 0 < ∑ x ∈ range (states k), partN k z i T (Xt k z i T) (outOf k z c e) p b f 0 x + 576460752303423488 - ∑ x ∈ range (states k), partN k z i T (Xt k z i T) (outOf k z c e) p b f 1 x
      --> ⊢ |↑(∑ x ∈ range (states k), partN k z i T (Xt k z i T) (outOf k z c e) p b f 0 x + 576460752303423488 - ∑ x ∈ range (states k), partN k z i T (Xt k z i T) (outOf k z c e) p b f 1 x) - 576460752303423488 - ∑ x ∈ range (states k), ∑ x_1 ∈ range (dim k i), AA k i p x b x_1 * v x x_1| ≤ errorOf k i p b * (5 / 4)
      rw [cast_off pos, Nat.cast_sum, Nat.cast_sum, ← sum_sub_distrib, ← sum_sub_distrib]
      --> ⊢ |∑ x ∈ range (states k), (↑(partN k z i T (Xt k z i T) (outOf k z c e) p b f 0 x) - ↑(partN k z i T (Xt k z i T) (outOf k z c e) p b f 1 x) - …)| ≤ errorOf k i p b * (5 / 4)
      refine (abs_sum_le_sum_abs _ _).trans ((sum_le_sum fun s hs => v2 s (mem_range.1 hs)).trans ?_)
      --> ⊢ (∑ i_1 ∈ range (states k), 5 / 4 * if 0 < colNo k i p i_1 b then colError (colOf k i p i_1 b) else 0) ≤ errorOf k i p b * (5 / 4)
      rw [← mul_sum]; /-> ⊢ (5 / 4 * ∑ i_1 ∈ range (states k), …) ≤ errorOf k i p b * (5 / 4) -/ linarith
    --> hm : ¬(p + par k c + par k e) % 2 = q
    · simp only [Gt, if_neg hm, mul_zero, sum_const_zero, sub_self, abs_zero]; /-> ⊢ 0 ≤ errorOf k i p b * (5 / 4) -/ linarith
  --> ⊢ |(∑ s ∈ range (states k), ∑ a ∈ range (dim k i), AA k i p s b a * if (p + par k c + par k e) % 2 = q then v s a else 0) - …| ≤ gainOf k z i p b * errorOf k i q f
  · rw [gainOf, add_mul, sum_mul, ← sum_sub_distrib]
    refine le_add_of_nonneg_of_le (by linarith) ((abs_sum_le_sum_abs _ _).trans (sum_le_sum fun s hs => ?_))
    --> s : ℕ;  hs : s ∈ range (states k)
    --> ⊢ |(∑ a ∈ range (dim k i), …) - …| ≤ (if 0 < colNo k i p s b then colNorm (colOf k i p s b) * gain (job k z i) s else 0) * errorOf k i q f
    have hs := mem_range.1 hs
    --> hs : s < states k
    rw [← sum_sub_distrib]
    --> ⊢ |∑ x ∈ range (dim k i), ((AA k i p s b x * if (p + par k c + par k e) % 2 = q then v s x else 0) - AA k i p s b x * ∑ t ∈ range (sources k c), ∑ u ∈ range (sources k e), ∑ r ∈ range (states k), … * Tx k i (Gp k z i R) (source k i c + t, (p + s) % 2, x) (source k i e + u) q r f)| ≤ …
    simp only [← mul_sub]
    --> ⊢ |∑ x ∈ range (dim k i), AA k i p s b x * ((if (p + par k c + par k e) % 2 = q then v s x else 0) - …)| ≤ …
    refine (AA_norm j hi hs hp hb fun a ha ha' => Xt_err j hi bd okF hT okT hc he hr hq hf hs ha' (v1 s hs a ha)).trans_eq ?_
    --> ⊢ (if 0 < colNo k i p s b then colNorm (colOf k i p s b) else 0) * (gain (job k z i) s * errorOf k i q f) = …
    split_ifs <;> ring

lemma before_total (k c a e b : ℕ) : (before k c a e b = 1 ∨ before k e b c a = 1) ∧
    (before k c a e b = 1 → before k e b c a = 1 → c = e ∧ a = b) ∧ (before k c a e b = 1 → ¬rank k e < rank k c) := by
  have : rank k c = rank k e ↔ c = e := by unfold Numerics.rank; /-> ⊢ ((if c ≤ band k then band k - c else c) = if e ≤ band k then band k - e else e) ↔ c = e -/ split_ifs <;> omega
  have e : ∀ c a e b, before k c a e b = 1 ↔ rank k c < rank k e ∨ (c = e ∧ a ≤ b) := fun _ _ _ _ => ⟨of_ite, fun h => if_pos h⟩
  --> ⊢ (before k c a e✝ b = 1 ∨ before k e✝ b c a = 1) ∧ (before k c a e✝ b = 1 → before k e✝ b c a = 1 → c = e✝ ∧ a = b) ∧ (before k c a e✝ b = 1 → ¬rank k e✝ < rank k c)
  simp only [e]; /-> ⊢ ((rank k c < rank k e✝ ∨ c = e✝ ∧ a ≤ b) ∨ rank k e✝ < rank k c ∨ e✝ = c ∧ b ≤ a) ∧ (rank k c < rank k e✝ ∨ c = e✝ ∧ a ≤ b → rank k e✝ < rank k c ∨ e✝ = c ∧ b ≤ a → c = e✝ ∧ a = b) ∧ (rank k c < rank k e✝ ∨ c = e✝ ∧ a ≤ b → ¬rank k e✝ < rank k c) -/ omega

lemma Gt_symm (R : Tab) {D : ℕ} : ∀ x ∈ (mps k).idx D i, ∀ y ∈ (mps k).idx D i, Gt k z i R x y = Gt k z i R y x := by
  rintro ⟨c, p, b⟩ hx ⟨e, q, f⟩ hy
  --> c p b : ℕ;  hx : (c, p, b) ∈ (mps k).idx D i;  e q f : ℕ;  hy : (e, q, f) ∈ (mps k).idx D i
  --> ⊢ Gt k z i R (c, p, b) (e, q, f) = Gt k z i R (e, q, f) (c, p, b)
  obtain ⟨-, hp, -⟩ := (mps k).mem_idx.1 hx
  --> hp : p < 2
  obtain ⟨-, hq, -⟩ := (mps k).mem_idx.1 hy
  --> hq : q < 2
  obtain ⟨t1, t2, -⟩ := before_total k c b e f
  --> t1 : before k c b e f = 1 ∨ before k e f c b = 1
  --> t2 : before k c b e f = 1 → before k e f c b = 1 → c = e ∧ b = f
  simp only [Gt, cell]
  by_cases h : (p + par k c + par k e) % 2 = q
  --> h : (p + par k c + par k e) % 2 = q  ⊢ (long)
  · rw [if_pos h, if_pos (show (q + par k e + par k c) % 2 = p by omega)]
    --> ⊢ ↑(R (if before k c b e f = 1 then dim k i * (b + dim k i * (p + 2 * outOf k z c e)) + f else dim k i * (f + dim k i * (q + 2 * outOf k z e c)) + b)) - 576460752303423488 = ↑(R (if before k e f c b = 1 then dim k i * (f + dim k i * (q + 2 * outOf k z e c)) + b else dim k i * (b + dim k i * (p + 2 * outOf k z c e)) + f)) - 576460752303423488
    split_ifs with h1 h2 h2
    --> h1 : before k c b e f = 1;  h2 : before k e f c b = 1
    --> ⊢ ↑(R (… + f)) - 576460752303423488 = ↑(R (… + b)) - 576460752303423488
    · obtain ⟨rfl, rfl⟩ := t2 h1 h2
      --> h : (p + par k c + par k c) % 2 = q;  hy : (c, q, b) ∈ (mps k).idx D i
      --> t1 : before k c b c b = 1 ∨ before k c b c b = 1
      --> t2 : before k c b c b = 1 → before k c b c b = 1 → c = c ∧ b = b;  h1 h2 : before k c b c b = 1
      --> ⊢ ↑(R (dim k i * (b + dim k i * (p + 2 * outOf k z c c)) + b)) - 576460752303423488 = ↑(R (dim k i * (b + dim k i * (q + 2 * outOf k z c c)) + b)) - 576460752303423488
      rw [show p = q by omega]
    --> h1 : before k c b e f = 1;  h2 : ¬before k e f c b = 1
    --> ⊢ ↑(R (… + f)) - 576460752303423488 = ↑(R (… + f)) - 576460752303423488
    · rfl
    --> h1 : ¬before k c b e f = 1;  h2 : before k e f c b = 1
    --> ⊢ ↑(R (… + b)) - 576460752303423488 = ↑(R (… + b)) - 576460752303423488
    · rfl
    --> h1 : ¬before k c b e f = 1;  h2 : ¬before k e f c b = 1
    --> ⊢ ↑(R (… + b)) - 576460752303423488 = ↑(R (… + f)) - 576460752303423488
    · omega
  --> h : ¬(p + par k c + par k e) % 2 = q  ⊢ (long)
  · rw [if_neg h, if_neg (by omega)]

lemma Gp_bound (j : Job k z) {R : Tab} (hp : ∀ x ∈ (mps k).idx (chans k z) i, pad k z i x.1 x.2.1 x.2.2 ≤ 9007199254740992)
    {l : ℕ} (hl : l < size k) (ok : ∀ y < dim k i * (dim k i * (2 * outs k z l)), R y ≤ 1152921504606846976) :
    ∀ x ∈ (mps k).idx (chans k z) i, ∀ y ∈ (mps k).idx (chans k z) i, |Gp k z i R x y| ≤ 64 * 9147936743096320 := by
  intro x hx y hy
  --> x : T3;  hx : x ∈ (mps k).idx (chans k z) i;  y : T3;  hy : y ∈ (mps k).idx (chans k z) i
  have a : |sg z * if x = y then (pad k z i x.1 x.2.1 x.2.2 : ℝ) else 0| ≤ 9007199254740992 := by
    have : (pad k z i x.1 x.2.1 x.2.2 : ℝ) ≤ 9007199254740992 := by exact_mod_cast hp x hx
    unfold sg; /-> ⊢ |(if z = 0 then -1 else 1) * if x = y then ↑(pad k z i x.1 x.2.1 x.2.2) else 0| ≤ 9007199254740992 -/ split_ifs <;> simp [this]
  obtain ⟨c, p, b⟩ := x
  --> c p b : ℕ;  hx : (c, p, b) ∈ (mps k).idx (chans k z) i
  --> a : |sg z * if (c, p, b) = y then ↑(pad k z i (c, p, b).1 (c, p, b).2.1 (c, p, b).2.2) else 0| ≤ 9007199254740992
  --> ⊢ |Gp k z i R (c, p, b) y| ≤ 64 * 9147936743096320
  obtain ⟨e, q, f⟩ := y
  --> e q f : ℕ;  hy : (e, q, f) ∈ (mps k).idx (chans k z) i
  --> a : |sg z * if (c, p, b) = (e, q, f) then … else 0| ≤ 9007199254740992
  --> ⊢ |Gp k z i R (c, p, b) (e, q, f)| ≤ 64 * 9147936743096320
  obtain ⟨hc, hp, hb⟩ := (mps k).mem_idx.1 hx
  --> hc : c < chans k z;  hp : p < 2;  hb : b < (mps k).m i
  obtain ⟨he, hq, hf⟩ := (mps k).mem_idx.1 hy
  --> he : e < chans k z;  hq : q < 2;  hf : f < (mps k).m i
  have H := (j.F.2.2.2.2.2.1 k j.hk).resolve_left j.hm z j.hz l hl
  have u : R (cell k z (dim k i) c p b e q f) ≤ 1152921504606846976 := by
    unfold cell; split_ifs with h
    --> h : before k c b e f = 1
    --> ⊢ R (dim k i * (b + dim k i * (p + 2 * outOf k z c e)) + f) ≤ 1152921504606846976
    · exact ok _ (decode hf hb hp ((H c hc e he).resolve_left ((before_total _ _ _ _ _).2.2 h)).1).2
    --> h : ¬before k c b e f = 1
    --> ⊢ R (dim k i * (f + dim k i * (q + 2 * outOf k z e c)) + b) ≤ 1152921504606846976
    · exact ok _ (decode hb hf hq ((H e he c hc).resolve_left ((before_total _ _ _ _ _).2.2 ((before_total _ _ _ _ _).1.resolve_left h))).1).2
  have g : |Gt k z i R (c, p, b) (e, q, f)| ≤ OO := by
    have u : (R (cell k z (dim k i) c p b e q f) : ℝ) ≤ 1152921504606846976 := by exact_mod_cast u
    unfold Gt; split_ifs
    --> h✝ : ((c, p, b).2.1 + par k (c, p, b).1 + par k (e, q, f).1) % 2 = (e, q, f).2.1
    --> ⊢ |↑(R (cell k z (dim k i) (c, p, b).1 (c, p, b).2.1 (c, p, b).2.2 (e, q, f).1 (e, q, f).2.1 (e, q, f).2.2)) - 576460752303423488| ≤ 576460752303423488
    · exact abs_le.2 ⟨by linarith [(R (cell k z (dim k i) c p b e q f)).cast_nonneg (α := ℝ)], by linarith⟩
    --> h✝ : ¬((c, p, b).2.1 + par k (c, p, b).1 + par k (e, q, f).1) % 2 = (e, q, f).2.1
    --> ⊢ |0| ≤ 576460752303423488
    · simp
  exact (abs_add_le _ _).trans (by linarith)

def ZZ (k z : ℕ) (i : ℕ) (x y : ℝ) : ℝ :=
  if z = 2 then ∑ t ∈ range (states k + 1), damp k i t * meas (span k) (states k) almost (vec k i) t x y else if x = y then 1 else 0

lemma metric_eq (k z i : ℕ) : metric k z i = fun h g : ℕ => ZZ k z i (h - span k) (g - span k) := by
  ext h g
  --> h g : ℕ  ⊢ metric k z i h g = ZZ k z i (↑h - ↑(span k)) (↑g - ↑(span k))
  have : ∀ s h : ℕ, ext (span k) (vec k i s) (h - span k) = vec k i s h := (mps k).ext_v i
  simp only [metric, ZZ, meas_sum, this, proj, sub_left_inj, Nat.cast_inj]

lemma meas_ok (F : Facts) (hk : k < nodes) (hm : mode k = 2) (hi : i < size k) (t : ℕ) :
    PK fun x y : ℤ => meas (span k) (states k) almost (vec k i) t x y :=
  meas_pk (by unfold almost; /-> ⊢ 0 ≤ 0.99999999999999999 -/ norm_num)
    (((F.2.2.2.2.2.2.2.2.2.2.1 k hk).resolve_left (not_not.2 hm)).2.2.2.2.2.2.2.2.2 i hi).2.2.2.2.2 t

lemma metric_pk (j : Job k z) (h2 : z = 2 → mode k = 2) (hi : i < size k) : PK (metric k z i) := by
  by_cases h : z = 2
  --> h : z = 2
  · rw [metric_eq]
    --> ⊢ PK fun h g => ZZ k z i (↑h - ↑(span k)) (↑g - ↑(span k))
    have := (PK_sum (S := range (states k + 1)) fun t _ => (meas_ok j.F j.hk (h2 h) hi t).smul
      (c := damp k i t) (Real.exp_nonneg _)).comp fun h : ℕ => (h : ℤ) - span k
    --> this : PK fun x y => ∑ i_1 ∈ range (states k + 1), damp k i i_1 * meas (span k) (states k) almost (vec k i) i_1 ↑(↑x - ↑(span k)) ↑(↑y - ↑(span k))
    simpa only [ZZ, if_pos h, Int.cast_sub, Int.cast_natCast] using this
  --> h : ¬z = 2
  · unfold metric; simp only [if_neg h]; /-> ⊢ PK fun h g => if h = g then 1 else 0 -/ exact PK_delta

def Final (k z r : ℕ) : Prop :=
  0 ≤ sg z * (Numerics.bound k z r - (mps k).gram (mpo k z) (ZZ k z) (size k) (chans k z - 1, 0, 0) (chans k z - 1, 0, 0))
def Inv (k z i : ℕ) (R : Tab) (r : ℕ) : Prop := 0 < r → (size k ≤ i → Final k z r) ∧ (i < size k →
  (∀ x ∈ (mps k).idx (chans k z) i, ∀ y ∈ (mps k).idx (chans k z) i, |Gp k z i R x y| ≤ 64 * 9147936743096320) ∧
  (mps k).Bounds (mpo k z) (ZZ k z) (chans k z) (sg z) (unit k z) i (Gp k z i R))

lemma carry_pos {r b x y : ℕ} (h : y = carry k i r b x) (pos : 0 < y) : (0 < r ∧ b = 0) ∧ (if i < size k then x else r) = y := by
  by_cases p : 0 < r ∧ b = 0
  --> p : 0 < r ∧ b = 0
  · exact ⟨p, (h.trans (if_pos p)).symm⟩
  --> p : ¬(0 < r ∧ b = 0)
  · exact absurd (h.trans (if_neg p)) pos.ne'

lemma inv_zero (j : Job k z) : Inv k z 0 (fun x => start k z (x / 2) (x % 2)) 1 := by
  obtain ⟨hi, H⟩ := (j.F.2.2.2.1 k j.hk).resolve_left j.hm
  --> hi : 0 < size k
  --> H : ∀ z < mode k + 1, ∀ i < size k, 0 < unit k z ∧ unit k z ≤ 576460752303423488 ∧ 0 < scale k z ∧ 0 < dim k (i + 1) ∧ jobK (job k z i) = k ∧ jobZ (job k z i) = z ∧ jobI (job k z i) = i
  have u := (H z j.hz 0 hi).2.1
  --> u : unit k z ≤ 576460752303423488
  refine fun _ => ⟨by omega, fun _ => ⟨Gp_bound j (by simp [pad]) hi (fun _ _ => (Nat.add_le_add_left (show ite _ _ _ ≤ _ by split_ifs; exacts [u, Nat.zero_le _]) _).trans (by norm_num)),
    fun _ _ => 0, by simp [PK], ?_⟩⟩
  --> x✝¹ : 0 < 1
  --> ⊢ ∀ x ∈ (mps k).idx (chans k z) 0, ∀ y ∈ (mps k).idx (chans k z) 0, Gp k z 0 … x y = ↑(unit k z) * (mps k).gram (mpo k z) (ZZ k z) 0 x y + sg z * (fun x x_1 => 0) x y
  rintro ⟨c, p, b⟩ hx ⟨e, q, f⟩ hy
  --> c p b : ℕ;  hx : (c, p, b) ∈ (mps k).idx (chans k z) 0;  e q f : ℕ
  --> hy : (e, q, f) ∈ (mps k).idx (chans k z) 0
  --> ⊢ Gp k z 0 … (c, p, b) (e, q, f) = ↑(unit k z) * (mps k).gram (mpo k z) (ZZ k z) 0 (c, p, b) (e, q, f) + sg z * (fun x x_1 => 0) (c, p, b) (e, q, f)
  obtain ⟨hc, hp, hb⟩ := (mps k).mem_idx.1 hx
  --> hc : c < chans k z;  hp : p < 2;  hb : b < (mps k).m 0
  obtain ⟨he, hq, hf⟩ := (mps k).mem_idx.1 hy
  --> he : e < chans k z;  hq : q < 2;  hf : f < (mps k).m 0
  have H := (j.F.2.2.2.2.2.1 k j.hk).resolve_left j.hm z j.hz 0 hi
  have ch : ∀ c p b n, (mps k).chan (mpo k z) 0 (c, p, b) n = if c = 0 ∧ p = 0 then 1 else 0 := fun c p b n => by
    --> hx : (c✝, p✝, b✝) ∈ (mps k).idx (chans k z) 0;  hc : c✝ < chans k z;  hp : p✝ < 2
    --> hb : b✝ < (mps k).m 0;  n : ℕ → ℝ
    --> ⊢ (mps k).chan (mpo k z) 0 (c, p, b) n = if c = 0 ∧ p = 0 then 1 else 0
    by_cases h : c = 0 <;> simp [MPS.chan, MPS.psi, MPS.hpsi, Happ, mf, h]
  have p0 : par k 0 = 0 := by simp [par]
  have en : (p + par k c + par k e) % 2 = q → start k z (cell k z (dim k 0) c p b e q f / 2) (cell k z (dim k 0) c p b e q f % 2) =
      576460752303423488 + if (c = 0 ∧ p = 0) ∧ e = 0 ∧ q = 0 then unit k z else 0 := by
    intro hm
    --> hm : (p + par k c + par k e) % 2 = q
    have d0 : dim k 0 = 1 := if_pos rfl
    have dd : ∀ o, ∀ p < 2, (p + 2 * o) / 2 = o ∧ (p + 2 * o) % 2 = p := by clear * -; omega
    obtain rfl : b = 0 := Nat.lt_one_iff.1 (hb.trans_eq d0)
    --> ⊢ start k z (cell k z (dim k 0) c p 0 e q f / 2) (cell k z (dim k 0) c p 0 e q f % 2) = …
    obtain rfl : f = 0 := Nat.lt_one_iff.1 (hf.trans_eq d0)
    --> ⊢ start k z (cell k z (dim k 0) c p 0 e q 0 / 2) (cell k z (dim k 0) c p 0 e q 0 % 2) = …
    simp only [cell, d0, one_mul, zero_add, add_zero]
    --> ⊢ start k z ((if before k c 0 e 0 = 1 then p + 2 * outOf k z c e else q + 2 * outOf k z e c) / 2) ((if before k c 0 e 0 = 1 then p + 2 * outOf k z c e else q + 2 * outOf k z e c) % 2) = …
    unfold start
    --> ⊢ (576460752303423488 + if outA k z … = 0 ∧ outB k z (… / 2) = 0 ∧ (if before k c 0 e 0 = 1 then p + 2 * outOf k z c e else q + 2 * outOf k z e c) % 2 = 0 then unit k z else 0) = …
    by_cases h : before k c 0 e 0 = 1
    --> h : before k c 0 e 0 = 1
    · obtain ⟨-, a1, a2, -⟩ := (H c hc e he).resolve_left ((before_total _ _ _ _ _).2.2 h)
      --> a1 : outA k z (outOf k z c e) = c;  a2 : outB k z (outOf k z c e) = e
      simp only [if_pos h, dd _ p hp, a1, a2]; congr 1; /-> ⊢ (if c = 0 ∧ e = 0 ∧ p = 0 then unit k z else 0) = if (c = 0 ∧ p = 0) ∧ e = 0 ∧ q = 0 then unit k z else 0 -/ exact if_congr (by clear * - hm p0; grind) rfl rfl
    --> h : ¬before k c 0 e 0 = 1
    · obtain ⟨-, a1, a2, -⟩ := (H e he c hc).resolve_left ((before_total _ _ _ _ _).2.2 ((before_total _ _ _ _ _).1.resolve_left h))
      --> a1 : outA k z (outOf k z e c) = e;  a2 : outB k z (outOf k z e c) = c
      simp only [if_neg h, dd _ q hq, a1, a2]; congr 1; /-> ⊢ (if e = 0 ∧ c = 0 ∧ q = 0 then unit k z else 0) = if (c = 0 ∧ p = 0) ∧ e = 0 ∧ q = 0 then unit k z else 0 -/ exact if_congr (by clear * - hm p0 hp; grind) rfl rfl
  simp only [Gp, Gt, pad, if_true, Nat.cast_zero, ite_self, mul_zero, add_zero, MPS.gram, kf, Box, sum_singleton, ch, prod_range_zero, mul_one,
    ite_zero_mul_ite_zero]
  --> ⊢ (if (p + par k c + par k e) % 2 = q then ↑(start k z (cell k z (dim k 0) c p b e q f / 2) (cell k z (dim k 0) c p b e q f % 2)) - 576460752303423488 else 0) = ↑(unit k z) * if (c = 0 ∧ p = 0) ∧ e = 0 ∧ q = 0 then 1 else 0
  by_cases hm : (p + par k c + par k e) % 2 = q
  --> hm : (p + par k c + par k e) % 2 = q
  · rw [if_pos hm, en hm]; /-> ⊢ ↑(576460752303423488 + if (c = 0 ∧ p = 0) ∧ e = 0 ∧ q = 0 then unit k z else 0) - 576460752303423488 = … -/ simp
  --> hm : ¬(p + par k c + par k e) % 2 = q
  · rw [if_neg hm, if_neg (by clear * - hm p0; grind), mul_zero]
end

end U1
end

noncomputable section
namespace U1
open Finset Numerics

lemma inv_succ {k z i : ℕ} (j : Job k z) (h2 : z = 2 → mode k = 2) {R : Tab} {r : ℕ} (h : Inv k z i R r) (i' : ℕ)
    (F T X R' : Tab) (r' : ℕ) (hi' : i' = i + 1) (hF : F = Ft k z i R) (hT : T = Tt k z i R F) (hX : X = Xt k z i T)
    (hR : R' = Rt k z i T X) (hr : r' = rest k z i r F T X R') : Inv k z i' R' r' := by
  subst hF hX hi'
  --> hT : T = Tt k z i R (Ft k z i R);  hR : R' = Rt k z i T (Xt k z i T)
  --> hr : r' = rest k z i r (Ft k z i R) T (Xt k z i T) R'  ⊢ Inv k z (i + 1) R' r'
  intro pos
  --> pos : 0 < r'
  --> ⊢ (size k ≤ i + 1 → Final k z r') ∧ (i + 1 < size k → (∀ x ∈ (mps k).idx (chans k z) (i + 1), ∀ y ∈ (mps k).idx (chans k z) (i + 1), |Gp k z (i + 1) R' x y| ≤ 64 * 9147936743096320) ∧ (mps k).Bounds (mpo k z) (ZZ k z) (chans k z) (sg z) (↑(unit k z)) (i + 1) (Gp k z (i + 1) R'))
  rw [rest] at hr
  --> hr : r' = carry k i r (badN (Ft k z i R) T (Xt k z i T) R' (dim k i * (dim k i * (2 * copied k z i))) (dim k i * (cols k i * (2 * slots k z i))) (rows k i * (dim k (i + 1) * (2 * mixed k z i))) (dim k (i + 1) * (dim k (i + 1) * (2 * outs k z i)))) (if i < size k then R' (cell k z (dim k (i + 1)) (chans k z - 1) 0 0 (chans k z - 1) 0 0) else 0)
  obtain ⟨⟨p0, ok⟩, hr⟩ := carry_pos hr pos
  --> hr : (if i < size k then if i < size k then … else 0 else r) = r';  p0 : 0 < r
  --> ok : badN (Ft k z i R) T (Xt k z i T) R' (dim k i * (dim k i * (2 * copied k z i))) (dim k i * (cols k i * (2 * slots k z i))) (rows k i * (dim k (i + 1) * (2 * mixed k z i))) (dim k (i + 1) * (dim k (i + 1) * (2 * outs k z i))) = 0
  obtain ⟨okF, okT, okX, okR⟩ := bad_zero ok
  --> okF : ∀ y < dim k i * (dim k i * (2 * copied k z i)), 0 < Ft k z i R y
  --> okT : ∀ y < dim k i * (cols k i * (2 * slots k z i)), 0 < T y
  --> okX : ∀ y < rows k i * (dim k (i + 1) * (2 * mixed k z i)), 0 < Xt k z i T y
  --> okR : ∀ y < dim k (i + 1) * (dim k (i + 1) * (2 * outs k z i)), outside (R' y) = 0
  clear ok
  by_cases hi : i < size k
  swap
  --> hi : ¬i < size k
  · rw [if_neg hi] at hr
    --> hr : r = r'
    exact ⟨fun _ => hr ▸ (h p0).1 (by omega), by omega⟩
  --> hi : i < size k
  rw [if_pos hi, if_pos hi] at hr
  --> hr : R' (cell k z (dim k (i + 1)) (chans k z - 1) 0 0 (chans k z - 1) 0 0) = r'
  obtain ⟨bd, B⟩ := (h p0).2 hi
  --> bd : ∀ x ∈ (mps k).idx (chans k z) i, ∀ y ∈ (mps k).idx (chans k z) i, |Gp k z i R x y| ≤ 64 * 9147936743096320
  --> B : (mps k).Bounds (mpo k z) (ZZ k z) (chans k z) (sg z) (↑(unit k z)) i (Gp k z i R)
  have P := fun x (hx : x ∈ (mps k).idx (chans k z) (i + 1)) =>
    (j.F.2.2.2.2.2.2.1 k j.hk).resolve_left j.hm z j.hz i hi x.1 ((mps k).mem_idx.1 hx).1 x.2.1 ((mps k).mem_idx.1 hx).2.1 x.2.2 ((mps k).mem_idx.1 hx).2.2
  --> P : ∀ x ∈ (mps k).idx (chans k z) (i + 1), 0 < worth k z i x.1 x.2.1 x.2.2 ∧ needed k z i x.1 x.2.1 x.2.2 ≤ ↑(pad k z (i + 1) x.1 x.2.1 x.2.2) ∧ pad k z (i + 1) x.1 x.2.1 x.2.2 ≤ 9007199254740992
  have hσ : sg z = 1 ∨ sg z = -1 := by unfold sg; /-> ⊢ (if z = 0 then -1 else 1) = 1 ∨ (if z = 0 then -1 else 1) = -1 -/ split_ifs <;> simp
  have B' : (mps k).Bounds (mpo k z) (ZZ k z) (chans k z) (sg z) (unit k z) (i + 1) (Gp k z (i + 1) R') := by
    refine (mps k).bounds_succ (mpo k z) (Γ' := Gt k z (i + 1) R') hσ (show chans k z ≤ band k + 2 by unfold chans; /-> ⊢ (if z = 0 then 1 else band k + 2) ≤ band k + 2 -/ split_ifs <;> omega)
      ((j.F.2.2.2.2.2.2.2.1 k j.hk).resolve_left j.hm i hi).1 (metric_eq k z i) (metric_pk j h2 hi) B
      (fun x => gainOf k z i x.2.1 x.2.2) (fun x => errorOf k i x.2.1 x.2.2) (fun x => worth k z i x.1 x.2.1 x.2.2)
      (fun x => pad k z (i + 1) x.1 x.2.1 x.2.2) (fun x hx y hy => ?_) (Gt_symm _) (fun x hx y hy => ?_) fun x hx => ⟨(P x hx).1, ?_⟩
    --> x : T3;  hx : x ∈ (mps k).idx (chans k z) i;  y : T3;  hy : y ∈ (mps k).idx (chans k z) i
    --> ⊢ Gp k z i R x y = Gp k z i R y x
    · by_cases c : x = y
      --> c : x = y
      · rw [c]
      --> c : ¬x = y
      · rw [Gp, Gp, if_neg c, if_neg (Ne.symm c), Gt_symm R x hx y hy]
    --> x : T3;  hx : x ∈ (mps k).idx (chans k z) (i + 1);  y : T3;  hy : y ∈ (mps k).idx (chans k z) (i + 1)
    --> ⊢ |Gt k z (i + 1) R' x y - (mps k).step (mpo k z) (metric k z i) (chans k z) i (Gp k z i R) x y| ≤ gainOf k z i x.2.1 x.2.2 * errorOf k i y.2.1 y.2.2 + errorOf k i x.2.1 x.2.2 * gainOf k z i y.2.1 y.2.2 ∨ |Gt k z (i + 1) R' y x - (mps k).step (mpo k z) (metric k z i) (chans k z) i (Gp k z i R) y x| ≤ gainOf k z i y.2.1 y.2.2 * errorOf k i x.2.1 x.2.2 + errorOf k i y.2.1 y.2.2 * gainOf k z i x.2.1 x.2.2
    · subst hR
      --> hr✝ : r' = carry k i r (badN (Ft k z i R) T (Xt k z i T) (Rt k z i T (Xt k z i T)) (dim k i * (dim k i * (2 * copied k z i))) (dim k i * (cols k i * (2 * slots k z i))) (rows k i * (dim k (i + 1) * (2 * mixed k z i))) (dim k (i + 1) * (dim k (i + 1) * (2 * outs k z i)))) (if i < size k then Rt k z i T (Xt k z i T) (cell k z (dim k (i + 1)) (chans k z - 1) 0 0 (chans k z - 1) 0 0) else 0)
      --> hr : Rt k z i T (Xt k z i T) (cell k z (dim k (i + 1)) (chans k z - 1) 0 0 (chans k z - 1) 0 0) = r'
      --> okR : ∀ y < dim k (i + 1) * (dim k (i + 1) * (2 * outs k z i)), outside (Rt k z i T (Xt k z i T) y) = 0
      --> ⊢ |Gt k z (i + 1) (Rt k z i T (Xt k z i T)) x y - …| ≤ … ∨ |Gt k z (i + 1) (Rt k z i T (Xt k z i T)) y x - …| ≤ …
      have E := @Rt_err k z i j hi R bd okF T hT okT okX fun y h => (outside_zero (okR y h)).1
      --> E : ∀ {x y : T3}, x ∈ (mps k).idx (chans k z) (i + 1) → y ∈ (mps k).idx (chans k z) (i + 1) → before k x.1 x.2.2 y.1 y.2.2 = 1 → |Gt k z (i + 1) (Rt k z i T (Xt k z i T)) x y - (mps k).step (mpo k z) (metric k z i) (chans k z) i (Gp k z i R) x y| ≤ gainOf k z i x.2.1 x.2.2 * errorOf k i y.2.1 y.2.2 + errorOf k i x.2.1 x.2.2 * gainOf k z i y.2.1 y.2.2
      exact (before_total k x.1 x.2.2 y.1 y.2.2).1.imp (E hx hy) (E hy hx)
    --> x : T3;  hx : x ∈ (mps k).idx (chans k z) (i + 1)
    --> ⊢ (gainOf k z i x.2.1 x.2.2 * ∑ y ∈ (mps k).idx (chans k z) (i + 1), errorOf k i y.2.1 y.2.2 * worth k z i y.1 y.2.1 y.2.2 + errorOf k i x.2.1 x.2.2 * ∑ y ∈ (mps k).idx (chans k z) (i + 1), gainOf k z i y.2.1 y.2.2 * worth k z i y.1 y.2.1 y.2.2) / worth k z i x.1 x.2.1 x.2.2 ≤ ↑(pad k z (i + 1) x.1 x.2.1 x.2.2)
    · have := (P x hx).2.1
      --> this : needed k z i x.1 x.2.1 x.2.2 ≤ ↑(pad k z (i + 1) x.1 x.2.1 x.2.2)
      simp only [needed, errorSum, gainSum, job_eq j hi] at this
      --> this : (gainOf k z i x.2.1 x.2.2 * ∑ x ∈ range (chans k z), ∑ x_1 ∈ range 2, ∑ x_2 ∈ range (dim k (i + 1)), errorOf k i x_1 x_2 * worth k z i x x_1 x_2 + errorOf k i x.2.1 x.2.2 * ∑ x ∈ range (chans k z), ∑ x_1 ∈ range 2, ∑ x_2 ∈ range (dim k (i + 1)), gainOf k z i x_1 x_2 * worth k z i x x_1 x_2) / worth k z i x.1 x.2.1 x.2.2 ≤ ↑(pad k z (i + 1) x.1 x.2.1 x.2.2)
      simp only [MPS.idx, sum_product]
      --> ⊢ (gainOf k z i x.2.1 x.2.2 * ∑ x ∈ range (chans k z), ∑ x_1 ∈ range 2, ∑ x_2 ∈ range ((mps k).m (i + 1)), errorOf k i x_1 x_2 * worth k z i x x_1 x_2 + errorOf k i x.2.1 x.2.2 * ∑ x ∈ range (chans k z), ∑ x_1 ∈ range 2, ∑ x_2 ∈ range ((mps k).m (i + 1)), gainOf k z i x_1 x_2 * worth k z i x x_1 x_2) / worth k z i x.1 x.2.1 x.2.2 ≤ ↑(pad k z (i + 1) x.1 x.2.1 x.2.2)
      exact this
  refine ⟨fun le => ?_, fun _ => ⟨Gp_bound j (fun x hx => (P x hx).2.2) hi fun y h => (outside_zero (okR y h)).2, B'⟩⟩
  --> le : size k ≤ i + 1  ⊢ Final k z r'
  obtain ⟨u, -, -, dp, -⟩ := ((j.F.2.2.2.1 k j.hk).resolve_left j.hm).2 z j.hz i hi
  --> u : 0 < unit k z;  dp : 0 < dim k (i + 1)
  obtain ⟨K, hK, B'⟩ := B'
  --> K : T3 → T3 → ℝ;  hK : PK K
  --> B' : ∀ x ∈ (mps k).idx (chans k z) (i + 1), ∀ y ∈ (mps k).idx (chans k z) (i + 1), Gp k z (i + 1) R' x y = ↑(unit k z) * (mps k).gram (mpo k z) (ZZ k z) (i + 1) x y + sg z * K x y
  have mem : (chans k z - 1, 0, 0) ∈ (mps k).idx (chans k z) (i + 1) :=
    (mps k).mem_idx.2 ⟨by unfold chans; split_ifs <;> omega, by omega, dp⟩
  have e := B' _ mem _ mem
  --> e : Gp k z (i + 1) R' (chans k z - 1, 0, 0) (chans k z - 1, 0, 0) = ↑(unit k z) * (mps k).gram (mpo k z) (ZZ k z) (i + 1) (chans k z - 1, 0, 0) (chans k z - 1, 0, 0) + sg z * K (chans k z - 1, 0, 0) (chans k z - 1, 0, 0)
  have n := hK.2 {(chans k z - 1, 0, 0)} fun _ => 1
  --> n : 0 ≤ ∑ x ∈ {(chans k z - 1, 0, 0)}, ∑ y ∈ {(chans k z - 1, 0, 0)}, 1 * K x y * 1
  simp only [sum_singleton, one_mul, mul_one] at n
  --> n : 0 ≤ K (chans k z - 1, 0, 0) (chans k z - 1, 0, 0)
  rw [Gp, Gt, if_pos (by dsimp only; omega), if_pos rfl] at e
  --> e : ↑(R' (cell k z (dim k (i + 1)) (chans k z - 1, 0, 0).1 (chans k z - 1, 0, 0).2.1 (chans k z - 1, 0, 0).2.2 (chans k z - 1, 0, 0).1 (chans k z - 1, 0, 0).2.1 (chans k z - 1, 0, 0).2.2)) - 576460752303423488 + sg z * ↑(pad k z (i + 1) (chans k z - 1, 0, 0).1 (chans k z - 1, 0, 0).2.1 (chans k z - 1, 0, 0).2.2) = …
  simp only [hr] at e
  --> e : ↑r' - 576460752303423488 + sg z * ↑(pad k z (i + 1) (chans k z - 1) 0 0) = …
  have u : (0 : ℝ) < unit k z := by exact_mod_cast u
  rw [Final, Numerics.bound, show size k = i + 1 by omega, ← sg, e, add_div, mul_div_cancel_left₀ _ u.ne', add_sub_cancel_left,
    mul_div_assoc, ← mul_assoc]
  --> ⊢ 0 ≤ sg z * sg z * (K (chans k z - 1, 0, 0) (chans k z - 1, 0, 0) / ↑(unit k z))
  exact mul_nonneg (mul_self_nonneg _) (div_nonneg n u.le)

/-- Closes the goal by unfolding, while keeping the earlier tables abstract, so that the kernel doesn't unfold those. -/
macro "stage " a:ident b:ident c:ident d:ident : tactic =>
  `(tactic| (generalize $a = x; generalize $b = y; generalize $c = z; generalize $d = w; revert x y z w; refine @id _ ?_; intro x y z w; rfl))

theorem contract_ok {k z : ℕ} (j : Job k z) (h2 : z = 2 → mode k = 2) (hN : size k ≤ 56) : 0 < contract k z → Final k z (contract k z) := by
  obtain ⟨Y, hY⟩ : ∃ Y : ℕ → Prop, Y = fun r => 0 < r → Final k z r := ⟨_, rfl⟩
  have last : ∀ {R r}, Inv k z 56 R r → Y r := fun h => hY ▸ fun p => (h p).1 hN
  suffices h : Y (contract k z) by rwa [hY] at h
  delta contract
  extract_lets -merge -useContext -underBinder +onlyGivenNames d R_ res_
    m_0 n_0 nf_0 nc_0 nr_0 l_0 y_0 c_0 u_0 v_0 F_0 dotF_0 T_0 mix_0 X_0 dotX_0 half_0 R_0 bad_0 res_0
    m_1 n_1 nf_1 nc_1 nr_1 l_1 y_1 c_1 u_1 v_1 F_1 dotF_1 T_1 mix_1 X_1 dotX_1 half_1 R_1 bad_1 res_1
    m_2 n_2 nf_2 nc_2 nr_2 l_2 y_2 c_2 u_2 v_2 F_2 dotF_2 T_2 mix_2 X_2 dotX_2 half_2 R_2 bad_2 res_2
    m_3 n_3 nf_3 nc_3 nr_3 l_3 y_3 c_3 u_3 v_3 F_3 dotF_3 T_3 mix_3 X_3 dotX_3 half_3 R_3 bad_3 res_3
    m_4 n_4 nf_4 nc_4 nr_4 l_4 y_4 c_4 u_4 v_4 F_4 dotF_4 T_4 mix_4 X_4 dotX_4 half_4 R_4 bad_4 res_4
    m_5 n_5 nf_5 nc_5 nr_5 l_5 y_5 c_5 u_5 v_5 F_5 dotF_5 T_5 mix_5 X_5 dotX_5 half_5 R_5 bad_5 res_5
    … (49 more lines like those above)
    m_55 n_55 nf_55 nc_55 nr_55 l_55 y_55 c_55 u_55 v_55 F_55 dotF_55 T_55 mix_55 X_55 dotX_55 half_55 R_55 bad_55 res_55
  have I0 : Inv k z 0 R_ res_ := inv_zero j
  have I1 := inv_succ j h2 I0 1 F_0 T_0 X_0 R_0 res_0 rfl (by unfold F_0; stage R_ Y Y Y)
    (by unfold T_0 dotF_0; stage R_ F_0 Y Y) (by unfold X_0 mix_0; stage T_0 Y Y Y)
    (by unfold R_0 half_0 dotX_0; stage T_0 X_0 Y Y) (by unfold res_0 bad_0; stage F_0 T_0 X_0 R_0)
  have I2 := inv_succ j h2 I1 2 F_1 T_1 X_1 R_1 res_1 rfl (by unfold F_1; stage R_0 Y Y Y)
    (by unfold T_1 dotF_1; stage R_0 F_1 Y Y) (by unfold X_1 mix_1; stage T_1 Y Y Y)
    (by unfold R_1 half_1 dotX_1; stage T_1 X_1 Y Y) (by unfold res_1 bad_1; stage F_1 T_1 X_1 R_1)
  have I3 := inv_succ j h2 I2 3 F_2 T_2 X_2 R_2 res_2 rfl (by unfold F_2; stage R_1 Y Y Y)
    (by unfold T_2 dotF_2; stage R_1 F_2 Y Y) (by unfold X_2 mix_2; stage T_2 Y Y Y)
    (by unfold R_2 half_2 dotX_2; stage T_2 X_2 Y Y) (by unfold res_2 bad_2; stage F_2 T_2 X_2 R_2)
  have I4 := inv_succ j h2 I3 4 F_3 T_3 X_3 R_3 res_3 rfl (by unfold F_3; stage R_2 Y Y Y)
    (by unfold T_3 dotF_3; stage R_2 F_3 Y Y) (by unfold X_3 mix_3; stage T_3 Y Y Y)
    (by unfold R_3 half_3 dotX_3; stage T_3 X_3 Y Y) (by unfold res_3 bad_3; stage F_3 T_3 X_3 R_3)
  have I5 := inv_succ j h2 I4 5 F_4 T_4 X_4 R_4 res_4 rfl (by unfold F_4; stage R_3 Y Y Y)
    (by unfold T_4 dotF_4; stage R_3 F_4 Y Y) (by unfold X_4 mix_4; stage T_4 Y Y Y)
    … (153 more lines like those above)
    (by unfold R_55 half_55 dotX_55; stage T_55 X_55 Y Y) (by unfold res_55 bad_55; stage F_55 T_55 X_55 R_55)
  exact last I56

end U1
end

/-! ## The certificate: bounds on clusters, then strips, then the plane -/
noncomputable section
namespace U1
open Finset Numerics

def EN (k : ℕ) : ℝ := Gn (size k) (Jv k) (Qm k)
def resid (k : ℕ) (E : ℝ) : (ℕ → ℝ) → ℝ :=
  Happ (Jv k) ev (range (size k)) (fun n => mf (size k) (Qm k) n - E) ((mps k).state (size k))

lemma slack_ok (F : Facts) {k : ℕ} (hk : k < nodes) (hm : mode k ≠ 0) {E : ℝ} (hE : E = if mode k = 1 then ub k else lb k)
    (hw : mode k = 2 → 0 ≤ weight k) :
    ∑ n ∈ Box (span k) (size k), resid k E n * resid k E n + (if mode k = 2 then weight k *
      kf (Box (span k) (size k)) (fun n m => ∏ i ∈ range (size k), ZZ k 2 i (n i) (m i)) (resid k E) (resid k E) else 0) <
      2 * shift k * ∑ n ∈ Box (span k) (size k), (mps k).state (size k) n * resid k E n := by
  obtain ⟨le, H⟩ := F.2.2.2.2.2.2.2.2.1
  --> le : nodes ≤ 16807
  --> H : ∀ g < 7, ∀ e < 7, ∀ c < 7, ∀ b < 7, ∀ a < 7, passes (a + 7 * (b + 7 * (c + 7 * (e + 7 * g)))) = 1
  have P := H (k / 2401) (by omega) (k / 343 % 7) (by omega) (k / 49 % 7) (by omega) (k / 7 % 7) (by omega) (k % 7) (by omega)
  --> P : passes (k % 7 + 7 * (k / 7 % 7 + 7 * (k / 49 % 7 + 7 * (k / 343 % 7 + 7 * (k / 2401))))) = 1
  rw [show k % 7 + 7 * (k / 7 % 7 + 7 * (k / 49 % 7 + 7 * (k / 343 % 7 + 7 * (k / 2401)))) = k by omega, passes] at P
  --> P : (if nodes ≤ k ∨ mode k = 0 ∨ size k ≤ 56 ∧ 0 < slack k then 1 else 0) = 1
  obtain ⟨hN, sl⟩ := ((of_ite P).resolve_left (by omega)).resolve_left hm
  --> hN : size k ≤ 56;  sl : 0 < slack k
  clear P H
  obtain ⟨pos, U⟩ := (F.2.2.2.1 k hk).resolve_left hm
  --> pos : 0 < size k
  --> U : ∀ z < mode k + 1, ∀ i < size k, 0 < unit k z ∧ unit k z ≤ 576460752303423488 ∧ 0 < scale k z ∧ 0 < dim k (i + 1) ∧ jobK (job k z i) = k ∧ jobZ (job k z i) = z ∧ jobI (job k z i) = i
  have C := fun z hz h2 => contract_ok (z := z) ⟨F, hk, hm, hz⟩ h2 hN
  --> C : ∀ z < mode k + 1, (z = 2 → mode k = 2) → 0 < contract k z → Final k z (contract k z)
  rw [slack] at sl
  generalize contract k = v at C sl
  --> v : ℕ → ℕ;  C : ∀ z < mode k + 1, (z = 2 → mode k = 2) → 0 < v z → Final k z (v z)
  simp only [ite_self] at sl
  --> sl : 0 < if 0 < v 0 ∧ 0 < v 1 ∧ 0 < if mode k = 2 then v 2 else 1 then shift k ^ 2 * bound k 0 (v 0) - bound k 1 (v 1) / scale k 1 ^ 2 - if mode k = 2 then weight k * (bound k 2 (if mode k = 2 then v 2 else 1) / scale k 2 ^ 2) else 0 else 0
  obtain ⟨p0, p1, p2⟩ : 0 < v 0 ∧ 0 < v 1 ∧ 0 < if mode k = 2 then v 2 else 1 := by by_contra c; /-> c : ¬(0 < v 0 ∧ 0 < v 1 ∧ 0 < if mode k = 2 then v 2 else 1)  ⊢ False -/ simp only [if_neg c, lt_irrefl] at sl
  rw [if_pos ⟨p0, p1, p2⟩] at sl
  --> sl : 0 < shift k ^ 2 * bound k 0 (v 0) - bound k 1 (v 1) / scale k 1 ^ 2 - if mode k = 2 then weight k * (bound k 2 (if mode k = 2 then v 2 else 1) / scale k 2 ^ 2) else 0
  have plain : ∀ z ≠ 2, ZZ k z = fun _ a b => if a = b then 1 else 0 := fun z hz => by ext; /-> z : ℕ;  hz : z ≠ 2  ⊢ ZZ k z x✝² x✝¹ x✝ = if x✝¹ = x✝ then 1 else 0 -/ simp only [ZZ, if_neg hz]
  --> plain : ∀ (z : ℕ), z ≠ 2 → ZZ k z = fun x a b => if a = b then 1 else 0
  have last : ∀ z, ∀ n ∈ Box (span k) (size k), (mps k).chan (mpo k z) (size k) (band k + 1, 0, 0) n =
      scale k z * (resid k E n - (if z = 1 then shift k else 0) * (mps k).state (size k) n) := by
    intro z n hn
    --> z : ℕ;  n : ℕ → ℝ;  hn : n ∈ Box (span k) (size k)
    have : ∑ j ∈ range (size k), mu k z j = E + if z = 1 then shift k else 0 := by
      simp only [mu, sum_add_distrib, sum_ite_eq', mem_range, if_pos (show size k - 1 < size k by omega), target, hE]; /-> ⊢ ∑ j ∈ range (size k), share (site k j) + (((if mode k = 1 then ub k else lb k) + if z = 1 then shift k else 0) - ∑ j ∈ range (size k), share (site k j)) = (if mode k = 1 then ub k else lb k) + if z = 1 then shift k else 0 -/ ring
    refine ((mps k).chan_last (mpo k z) n hn).trans ?_
    --> ⊢ (mpo k z).sc * Happ (mpo k z).J ev (range (size k)) (fun n => mf (size k) (mpo k z).Q n - ∑ j ∈ range (size k), (mpo k z).μ j) ((mps k).state (size k)) n = …
    simp only [mpo, this, resid, Happ]; /-> ⊢ scale k z * ((mf (size k) (Qm k) n - (E + if z = 1 then shift k else 0)) * (mps k).state (size k) n - ∑ i ∈ range (size k), Jv k i / 2 * ((mps k).state (size k) (n + ev i) + (mps k).state (size k) (n - ev i))) = scale k z * ((mf (size k) (Qm k) n - E) * (mps k).state (size k) n - ∑ i ∈ range (size k), Jv k i / 2 * ((mps k).state (size k) (n + ev i) + (mps k).state (size k) (n - ev i)) - …) -/ ring
  have b0 : Numerics.bound k 0 (v 0) ≤ ∑ n ∈ Box (span k) (size k), (mps k).state (size k) n * (mps k).state (size k) n := by
    have := C 0 (by omega) (by omega) p0
    --> this : Final k 0 (v 0)
    rw [Final, plain 0 (by omega), MPS.gram_plain, show chans k 0 - 1 = 0 from rfl, sg, if_pos rfl,
      sum_congr rfl fun n hn => by rw [MPS.chan_first _ _ n hn]] at this
    --> this : 0 ≤ -1 * (bound k 0 (v 0) - ∑ n ∈ Box (mps k).M (size k), (mps k).state (size k) n * (mps k).state (size k) n)
    change 0 ≤ _ * (_ - ∑ n ∈ Box (span k) _, _) at this
    --> this : 0 ≤ -1 * (bound k 0 (v 0) - ∑ n ∈ Box (span k) (size k), (mps k).state (size k) n * (mps k).state (size k) n)
    linarith
  have b1 : ∑ n ∈ Box (span k) (size k), (resid k E n * resid k E n - 2 * shift k * ((mps k).state (size k) n * resid k E n) +
      shift k ^ 2 * ((mps k).state (size k) n * (mps k).state (size k) n)) ≤ Numerics.bound k 1 (v 1) / scale k 1 ^ 2 := by
    have := C 1 (by omega) (by omega) p1
    --> this : Final k 1 (v 1)
    have sp := (U 1 (by omega) 0 pos).2.2.1
    --> sp : 0 < scale k 1
    rw [Final, plain 1 (by omega), MPS.gram_plain, show chans k 1 - 1 = band k + 1 from rfl, sg, if_neg (by omega), one_mul, sub_nonneg] at this
    --> this : ∑ n ∈ Box (mps k).M (size k), (mps k).chan (mpo k 1) (size k) (band k + 1, 0, 0) n * (mps k).chan (mpo k 1) (size k) (band k + 1, 0, 0) n ≤ bound k 1 (v 1)
    rw [le_div_iff₀ (by positivity), sum_mul]
    --> ⊢ ∑ i ∈ Box (span k) (size k), (resid k E i * resid k E i - 2 * shift k * ((mps k).state (size k) i * resid k E i) + shift k ^ 2 * ((mps k).state (size k) i * (mps k).state (size k) i)) * scale k 1 ^ 2 ≤ bound k 1 (v 1)
    exact le_of_eq_of_le (sum_congr rfl fun n hn => by rw [last 1 n hn, if_pos rfl]; ring) this
  have b2 : (if mode k = 2 then weight k *
      kf (Box (span k) (size k)) (fun n m => ∏ i ∈ range (size k), ZZ k 2 i (n i) (m i)) (resid k E) (resid k E) else 0) ≤
      if mode k = 2 then weight k * (Numerics.bound k 2 (if mode k = 2 then v 2 else 1) / scale k 2 ^ 2) else 0 := by
    by_cases h : mode k = 2
    --> h : mode k = 2
    · simp only [if_pos h] at p2 ⊢
      --> p2 : 0 < v 2  ⊢ … ≤ weight k * (bound k 2 (v 2) / scale k 2 ^ 2)
      have := C 2 (by omega) (fun _ => h) p2
      --> this : Final k 2 (v 2)
      have sp := (U 2 (by omega) 0 pos).2.2.1
      --> sp : 0 < scale k 2
      rw [Final, show chans k 2 - 1 = band k + 1 from rfl, sg, if_neg (by omega), one_mul, sub_nonneg] at this
      --> this : (mps k).gram (mpo k 2) (ZZ k 2) (size k) (band k + 1, 0, 0) (band k + 1, 0, 0) ≤ bound k 2 (v 2)
      refine mul_le_mul_of_nonneg_left ?_ (hw h)
      --> ⊢ … ≤ bound k 2 (v 2) / scale k 2 ^ 2
      rw [le_div_iff₀' (by positivity), ← kf_mul]
      --> ⊢ kf (Box (span k) (size k)) (fun x y => scale k 2 ^ 2 * ∏ i ∈ range (size k), ZZ k 2 i (x i) (y i)) (resid k E) (resid k E) ≤ bound k 2 (v 2)
      exact le_of_eq_of_le (sum_congr rfl fun n hn => sum_congr rfl fun m hm => by
        --> n : ℕ → ℝ;  hn : n ∈ Box (span k) (size k);  m : ℕ → ℝ;  hm : m ∈ Box (span k) (size k)
        --> ⊢ resid k E n * … n m * resid k E m = (mps k).chan (mpo k 2) (size k) (band k + 1, 0, 0) n * (fun n m => ∏ j ∈ range (size k), ZZ k 2 j (n j) (m j)) n m * (mps k).chan (mpo k 2) (size k) (band k + 1, 0, 0) m
        rw [last 2 n hn, last 2 m hm, if_neg (by omega)]; ring) this
    --> h : ¬mode k = 2
    · simp only [if_neg h, le_refl]
  simp only [sum_add_distrib, sum_sub_distrib, ← mul_sum] at b1
  --> b1 : ∑ x ∈ Box (span k) (size k), resid k E x * resid k E x - 2 * shift k * ∑ i ∈ Box (span k) (size k), (mps k).state (size k) i * resid k E i + shift k ^ 2 * ∑ i ∈ Box (span k) (size k), (mps k).state (size k) i * (mps k).state (size k) i ≤ bound k 1 (v 1) / scale k 1 ^ 2
  linarith [mul_le_mul_of_nonneg_left b0 (sq_nonneg (shift k))]

theorem ub_ok (F : Facts) {k : ℕ} (hk : k < nodes) : EN k ≤ ub k := by
  classical
  obtain ⟨(p : ∀ z, 0 ≤ mf (size k) (Qm k) z), -, -, hm | h⟩ := F.1 k hk
  --> p : ∀ (z : ℕ → ℝ), 0 ≤ mf (size k) (Qm k) z;  hm : mode k = 1
  · have s := slack_ok F hk (by omega) (if_pos hm).symm (by omega)
    --> s : (∑ n ∈ Box (span k) (size k), resid k (ub k) n * resid k (ub k) n + if mode k = 2 then weight k * kf (Box (span k) (size k)) (fun n m => ∏ i ∈ range (size k), ZZ k 2 i (n i) (m i)) (resid k (ub k)) (resid k (ub k)) else 0) < 2 * shift k * ∑ n ∈ Box (span k) (size k), (mps k).state (size k) n * resid k (ub k) n
    have neg := (F.2.2.2.2.2.2.2.2.2.1 k hk).resolve_left (not_not.2 hm)
    --> neg : shift k < 0
    rw [if_neg (by omega), add_zero] at s
    --> s : ∑ n ∈ Box (span k) (size k), resid k (ub k) n * resid k (ub k) n < 2 * shift k * ∑ n ∈ Box (span k) (size k), (mps k).state (size k) n * resid k (ub k) n
    have z := (mps k).state_sup (N := size k)
    --> z : ∀ n ∉ Box (mps k).M (size k), (mps k).state (size k) n = 0
    have a : EN k * _ ≤ _ := gs_LB p _ ⟨_, z⟩ fun n hn => if_neg hn
    --> a : EN k * nrm ((mps k).state (size k)) ≤ en (Jv k) ev (range (size k)) (mf (size k) (Qm k)) ((mps k).state (size k))
    have b : _ = ∑ n ∈ Box (span k) (size k), (mps k).state (size k) n * resid k (ub k) n :=
      (en_shift (J := Jv k) (g := ev) (S := range (size k)) (V := mf (size k) (Qm k)) z (ub k)).trans (kf_Hk z _)
    --> b : en (Jv k) ev (range (size k)) (mf (size k) (Qm k)) ((mps k).state (size k)) - ub k * nrm ((mps k).state (size k)) = ∑ n ∈ Box (span k) (size k), (mps k).state (size k) n * resid k (ub k) n
    have c := (sum_nonneg fun n _ => mul_self_nonneg (resid k (ub k) n)).trans_lt s
    --> c : 0 < 2 * shift k * ∑ n ∈ Box (span k) (size k), (mps k).state (size k) n * resid k (ub k) n
    rw [← b] at c
    --> c : 0 < 2 * shift k * (en (Jv k) ev (range (size k)) (mf (size k) (Qm k)) ((mps k).state (size k)) - ub k * nrm ((mps k).state (size k)))
    by_contra! h
    --> h : ub k < EN k  ⊢ False
    have d := mul_le_mul_of_nonneg_right h.le (nrm_nonneg ((mps k).state (size k)))
    --> d : ub k * nrm ((mps k).state (size k)) ≤ EN k * nrm ((mps k).state (size k))
    nlinarith only [a, c, d, neg]
  --> p : ∀ (z : ℕ → ℝ), 0 ≤ mf (size k) (Qm k) z;  h : 0 ≤ ub k
  · exact (G_le p).trans ((mf_quad _ _).zero.trans_le h)

theorem lb_ok (F : Facts) {k : ℕ} (hk : k < nodes) : lb k ≤ EN k := by
  induction k using Nat.strong_induction_on with | _ k ih => ?_
  --> ih : ∀ m < k, m < nodes → lb m ≤ EN m
  obtain ⟨(p : ∀ z, 0 ≤ mf (size k) (Qm k) z), hJ, h | h | h | h, -⟩ := F.1 k hk
  --> p : ∀ (z : ℕ → ℝ), 0 ≤ mf (size k) (Qm k) z;  hJ : ∀ i < size k, 0 ≤ Jv k i;  h : rule k = 1
  · obtain ⟨a, b, c⟩ := (F.2.1 k hk).resolve_left (not_not.2 h)
    --> a : 0 ≤ farSlope k
    --> b : ∀ h < size k, psd (size k) fun i j => Qm k i j - if i = h ∧ j = h then farSlope k else 0
    --> c : ∀ x < place k (size k), lb k ≤ localEnergy k x
    exact Gn_barta (reach k) (phi k) _ (fun _ => Nat.succ_pos _) hJ (farSlope k) a rfl b (digit k) (fun _ _ => rfl) c
  --> p : ∀ (z : ℕ → ℝ), 0 ≤ mf (size k) (Qm k) z;  hJ : ∀ i < size k, 0 ≤ Jv k i;  h : rule k = 2
  · obtain ⟨r, w, ps, le⟩ := (F.2.2.1 k hk).resolve_left (not_not.2 h)
    --> r : ∀ x < 3, ref k x < k
    --> w : ∀ x < size (ref k 1), window k x < size k ∧ Jv k (window k x) = Jv (ref k 1) x ∧ ∀ y < x, window k y ≠ window k x
    --> ps : psd (size k) fun i j => Qm k i j - spread k i j
    --> le : if size (ref k 1) = size k then lb k ≤ lb (ref k 1) else isRest k (ref k 0) = 1 ∧ isRest (ref k 1) (ref k 2) = 1 ∧ window k 0 = 0 ∧ lb k ≤ lb (ref k 0) + lb (ref k 1) - ub (ref k 2)
    by_cases same : size (ref k 1) = size k
    --> same : size (ref k 1) = size k
    · have r1 := r 1 (by omega)
      --> r1 : ref k 1 < k
      have a1 := ih _ r1 (by omega)
      --> a1 : lb (ref k 1) ≤ EN (ref k 1)
      have p1 := (F.1 (ref k 1) (by omega)).1
      --> p1 : psd (size (ref k 1)) fun i j => Qm (ref k 1) i j
      rw [if_pos same] at le
      --> le : lb k ≤ lb (ref k 1)
      simp only [EN, spread, same] at a1 ps p1 w
      --> a1 : lb (ref k 1) ≤ Gn (size k) (Jv (ref k 1)) (Qm (ref k 1))
      --> ps : psd (size k) fun i j => Qm k i j - ∑ x ∈ range (size k), if window k x = i then ∑ x_1 ∈ range (size k), if window k x_1 = j then Qm (ref k 1) x x_1 else 0 else 0
      --> p1 : psd (size k) fun i j => Qm (ref k 1) i j
      --> w : ∀ x < size k, window k x < size k ∧ Jv k (window k x) = Jv (ref k 1) x ∧ ∀ y < x, window k y ≠ window k x
      exact le.trans (a1.trans (Gn_reorder (window k) w p1 ps))
    --> same : ¬size (ref k 1) = size k
    rw [if_neg same] at le
    --> le : isRest k (ref k 0) = 1 ∧ isRest (ref k 1) (ref k 2) = 1 ∧ window k 0 = 0 ∧ lb k ≤ lb (ref k 0) + lb (ref k 1) - ub (ref k 2)
    obtain ⟨s0, s1, w0, le⟩ := le
    --> s0 : isRest k (ref k 0) = 1;  s1 : isRest (ref k 1) (ref k 2) = 1;  w0 : window k 0 = 0
    --> le : lb k ≤ lb (ref k 0) + lb (ref k 1) - ub (ref k 2)
    obtain ⟨n0, s0⟩ := of_ite s0
    --> n0 : size (ref k 0) + 1 = size k
    --> s0 : ∀ i < size (ref k 0), Jv (ref k 0) i = Jv k (i + 1) ∧ ∀ j < size (ref k 0), Qm (ref k 0) i j = Qm k (i + 1) (j + 1)
    obtain ⟨n1, s1⟩ := of_ite s1
    --> n1 : size (ref k 2) + 1 = size (ref k 1)
    --> s1 : ∀ i < size (ref k 2), Jv (ref k 2) i = Jv (ref k 1) (i + 1) ∧ ∀ j < size (ref k 2), Qm (ref k 2) i j = Qm (ref k 1) (i + 1) (j + 1)
    have r0 := r 0 (by omega); have r1 := r 1 (by omega); have r2 := r 2 (by omega)
    --> r0 : ref k 0 < k;  r1 : ref k 1 < k;  r2 : ref k 2 < k
    have a0 := ih _ r0 (by omega); have a1 := ih _ r1 (by omega); have a2 := ub_ok F (k := ref k 2) (by omega)
    --> a0 : lb (ref k 0) ≤ EN (ref k 0);  a1 : lb (ref k 1) ≤ EN (ref k 1);  a2 : EN (ref k 2) ≤ ub (ref k 2)
    have p1 := (F.1 (ref k 1) (by omega)).1
    --> p1 : psd (size (ref k 1)) fun i j => Qm (ref k 1) i j
    simp only [EN, spread] at a0 a1 a2 ps ⊢
    --> ps : psd (size k) fun i j => Qm k i j - ∑ x ∈ range (size (ref k 1)), if window k x = i then ∑ y ∈ range (size (ref k 1)), if window k y = j then Qm (ref k 1) x y else 0 else 0
    --> a0 : lb (ref k 0) ≤ Gn (size (ref k 0)) (Jv (ref k 0)) (Qm (ref k 0))
    --> a1 : lb (ref k 1) ≤ Gn (size (ref k 1)) (Jv (ref k 1)) (Qm (ref k 1))
    --> a2 : Gn (size (ref k 2)) (Jv (ref k 2)) (Qm (ref k 2)) ≤ ub (ref k 2)
    --> ⊢ lb k ≤ Gn (size k) (Jv k) (Qm k)
    rw [← n0] at w hJ ps ⊢
    --> hJ : ∀ i < size (ref k 0) + 1, 0 ≤ Jv k i
    --> w : ∀ x < size (ref k 1), window k x < size (ref k 0) + 1 ∧ …;  ps : psd (size (ref k 0) + 1) …
    --> ⊢ lb k ≤ Gn (size (ref k 0) + 1) (Jv k) (Qm k)
    rw [← n1] at w ps a1 p1
    --> w : ∀ x < size (ref k 2) + 1, …
    --> ps : psd (size (ref k 0) + 1) fun i j => Qm k i j - ∑ x ∈ range (size (ref k 2) + 1), if window k x = i then ∑ y ∈ range (size (ref k 2) + 1), … else 0
    --> a1 : lb (ref k 1) ≤ Gn (size (ref k 2) + 1) (Jv (ref k 1)) (Qm (ref k 1))
    --> p1 : psd (size (ref k 2) + 1) fun i j => Qm (ref k 1) i j
    have := Gn_peel (Q := Qm k) (Q' := Qm (ref k 1)) (window k) w0 w hJ p1 ps
    --> this : Gn (size (ref k 2) + 1) (Jv (ref k 1)) (Qm (ref k 1)) + G (Jv k) (Ico 1 (size (ref k 0) + 1)) (mf (size (ref k 0) + 1) (Qm k)) ≤ Gn (size (ref k 0) + 1) (Jv k) (Qm k) + G (Jv (ref k 1)) (Ico 1 (size (ref k 2) + 1)) (mf (size (ref k 2) + 1) (Qm (ref k 1)))
    rw [Gn_rest s0, Gn_rest s1] at this
    --> this : … + Gn (size (ref k 0)) (Jv (ref k 0)) (Qm (ref k 0)) ≤ … + Gn (size (ref k 2)) (Jv (ref k 2)) (Qm (ref k 2))
    linarith
  --> p : ∀ (z : ℕ → ℝ), 0 ≤ mf (size k) (Qm k) z;  hJ : ∀ i < size k, 0 ≤ Jv k i;  h : mode k = 2
  · obtain ⟨r, n0, ps, s0, w0, d0, g0, g1, gr, loc⟩ := (F.2.2.2.2.2.2.2.2.2.2.1 k hk).resolve_left (not_not.2 h)
    --> r : ref k 0 < k;  n0 : size (ref k 0) = size k
    --> ps : psd (size k) fun i j => Qm k i j - Qm (ref k 0) i j - if i = j then mass (site k i) else 0
    --> s0 : 0 < shift k;  w0 : 0 ≤ weight k;  d0 : 0 ≤ decay k;  g0 : 0 ≤ gap k;  g1 : deficit k < gap k
    --> gr : ∀ j < 4000, 2 * shift k ≤ (grid k j - deficit k) * (1 + weight k * Real.exp (-decay k * grid k (j + 1)))
    --> loc : ∀ i < size k, 0 ≤ beta k i ∧ 0 ≤ mass (site k i) ∧ beta k i + lev k i (states k) ≤ mass (site k i) * (↑(span k) + 1) ^ 2 ∧ (∀ t < states k, lev k i 0 + gap k ≤ lev k i (t + 1)) ∧ (psd (heights k) fun h g => rotor k i h g) ∧ psd (heights k) fun h g => (if h = g then 1 else 0) - ∑ t ∈ range (states k), proj k i t h g
    have a0 := ih _ r (by omega)
    --> a0 : lb (ref k 0) ≤ EN (ref k 0)
    have p0 := (F.1 (ref k 0) (by omega)).1
    --> p0 : psd (size (ref k 0)) fun i j => Qm (ref k 0) i j
    rw [EN] at a0
    --> a0 : lb (ref k 0) ≤ Gn (size (ref k 0)) (Jv (ref k 0)) (Qm (ref k 0))
    rw [n0] at a0 p0
    --> a0 : lb (ref k 0) ≤ Gn (size k) (Jv (ref k 0)) (Qm (ref k 0))
    --> p0 : psd (size k) fun i j => Qm (ref k 0) i j
    have s := slack_ok F hk (by omega) (E := lb k) (if_neg (by omega)).symm fun _ => w0
    --> s : (∑ n ∈ Box (span k) (size k), resid k (lb k) n * resid k (lb k) n + if mode k = 2 then weight k * kf (Box (span k) (size k)) (fun n m => ∏ i ∈ range (size k), ZZ k 2 i (n i) (m i)) (resid k (lb k)) (resid k (lb k)) else 0) < 2 * shift k * ∑ n ∈ Box (span k) (size k), (mps k).state (size k) n * resid k (lb k) n
    rw [if_pos h] at s
    --> s : ∑ n ∈ Box (span k) (size k), resid k (lb k) n * resid k (lb k) n + weight k * kf (Box (span k) (size k)) (fun n m => ∏ i ∈ range (size k), ZZ k 2 i (n i) (m i)) (resid k (lb k)) (resid k (lb k)) < 2 * shift k * ∑ n ∈ Box (span k) (size k), (mps k).state (size k) n * resid k (lb k) n
    have one := fun i x y => meas_sum (span k) (states k) almost (vec k i) (fun _ => 1) x y
    --> one : ∀ (i : ℕ) (x y : ℝ), ∑ t ∈ range (states k + 1), 1 * meas (span k) (states k) almost (vec k i) t x y = (if x = y then 1 else 0) + ∑ t ∈ range (states k), (1 - 1) * (almost * (ext (span k) (vec k i t) x * ext (span k) (vec k i t) y))
    refine Gn_temple (d := states k) (α := fun i => mass (site k i)) (ε := lev k) (Q' := Qm (ref k 0)) (τ := decay k)
      (k := fun i => meas (span k) (states k) almost (vec k i)) (ρ := almost) (fun i => ext (span k) (vec k i 0)) (fun i x y => if_pos ?_)
      (fun i hi => meas_ok F hk h hi) (by simpa using one) (fun i hi => ?_) p0 a0 ps s0 w0 g0 (fun i hi => (loc i hi).2.2.2.1) (fun x hx => ?_)
      _ _ Box_lat (mps k).state_sup (resid k (lb k)) rfl ((mps k).res_sup _ _) s
    --> i : ℕ;  x y : ℝ  ⊢ 0 < states k
    · by_contra c
      --> c : ¬0 < states k  ⊢ False
      obtain ⟨n, hn⟩ : ∃ n, size k = n + 1 := Nat.exists_eq_succ_of_ne_zero ((F.2.2.2.1 k hk).resolve_left (by omega)).1.ne'
      have z : (mps k).state (size k) = fun _ => 0 := by
        ext; /-> x✝ : ℕ → ℝ  ⊢ (mps k).state (size k) x✝ = 0 -/ simp [MPS.state, hn, MPS.psi, show (mps k).d = 0 from Nat.eq_zero_of_not_pos c]
      --> z : (mps k).state (size k) = fun x => 0
      simp [resid, z, Happ, kf] at s
    --> i : ℕ;  hi : i < size k
    --> ⊢ PK fun x y => Hk (fun x => Jv k i - Jv (ref k 0) i) (fun x => 1) univ (fun x => mass (site k i) * ↑x ^ 2) x y - ∑ t ∈ range (states k + 1), lev k i t * meas (span k) (states k) almost (vec k i) t ↑x ↑y
    · obtain ⟨b, m, far, -, near, -⟩ := loc i hi
      --> b : 0 ≤ beta k i;  m : 0 ≤ mass (site k i)
      --> far : beta k i + lev k i (states k) ≤ mass (site k i) * (↑(span k) + 1) ^ 2
      --> near : psd (heights k) fun h g => rotor k i h g
      convert rotor_pk (span k) (states k) (mass (site k i)) (beta k i) (lev k i (states k)) almost
        (fun t => lev k i t - lev k i (states k)) (vec k i) m b far near using 3 with x y
      --> x y : ℤ
      --> ⊢ … = Hk (fun x => beta k i) (fun x => 1) univ (fun x => mass (site k i) * ↑x ^ 2 - lev k i (states k)) x y - ∑ t ∈ range (states k), (lev k i t - lev k i (states k)) * (almost * (ext (span k) (vec k i t) ↑x * ext (span k) (vec k i t) ↑y))
      simp only [meas_sum, Hk, beta, Int.cast_inj]
      by_cases c : x = y <;> simp only [c, if_true, if_false] <;> ring
    --> x : ℝ;  hx : gap k ≤ x
    --> ⊢ 2 * shift k ≤ (x - (lb k - lb (ref k 0) - ∑ i ∈ range (size k), lev k i 0)) * (1 + weight k * Real.exp (-decay k * x))
    · rw [show lb k - lb (ref k 0) - ∑ i ∈ range (size k), lev k i 0 = deficit k from (if_pos h).symm]
      --> ⊢ 2 * shift k ≤ (x - deficit k) * (1 + weight k * Real.exp (-decay k * x))
      have e := mul_nonneg w0 (Real.exp_nonneg (-decay k * x))
      --> e : 0 ≤ weight k * Real.exp (-decay k * x)
      obtain ⟨j, j1, j2⟩ : ∃ j : ℕ, j ≤ (x - gap k) / (shift k / 2000) ∧ (x - gap k) / (shift k / 2000) < j + 1 :=
        ⟨_, Nat.floor_le (div_nonneg (by linarith) (by positivity)), Nat.lt_floor_add_one _⟩
      rw [le_div_iff₀ (by positivity)] at j1
      --> j1 : ↑j * (shift k / 2000) ≤ x - gap k
      rw [div_lt_iff₀ (by positivity)] at j2
      --> j2 : x - gap k < (↑j + 1) * (shift k / 2000)
      by_cases hj : j < 4000
      --> hj : j < 4000
      · refine (gr j hj).trans (mul_le_mul (by rw [grid]; linarith) ?_ (by positivity) (by linarith))
        --> ⊢ 1 + weight k * Real.exp (-decay k * grid k (j + 1)) ≤ 1 + weight k * Real.exp (-decay k * x)
        have : x ≤ grid k (j + 1) := by rw [grid]; push_cast; /-> ⊢ x ≤ gap k + (↑j + 1) * (shift k / 2000) -/ linarith
        simp only [neg_mul]; /-> ⊢ 1 + weight k * Real.exp (-(decay k * grid k (j + 1))) ≤ 1 + weight k * Real.exp (-(decay k * x)) -/ gcongr
      --> hj : ¬j < 4000
      · have : (4000 : ℝ) ≤ j := by exact_mod_cast not_lt.1 hj
        have : 2 * shift k ≤ x - deficit k := by nlinarith only [this, j1, s0, g1]
        exact this.trans (le_mul_of_one_le_right (by linarith) (by linarith))
  --> p : ∀ (z : ℕ → ℝ), 0 ≤ mf (size k) (Qm k) z;  hJ : ∀ i < size k, 0 ≤ Jv k i;  h : lb k ≤ -sumJ k
  · refine h.trans (le_of_eq_of_le ?_ (G_ge p))
    --> ⊢ -sumJ k = -∑ i ∈ range (size k), |Jv k i|
    rw [sumJ]; congr 1
    --> ⊢ ∑ i ∈ range (size k), Jv k i = ∑ i ∈ range (size k), |Jv k i|
    exact sum_congr rfl fun i hi => (abs_of_nonneg (hJ i (mem_range.1 hi))).symm

def Cf (r : ℕ) : Form := line gam (side r 0) (side r 2) (lastRow r)
def Df (r : ℕ) : Form := sqs gam (side r 1) (side r 3) (lastRow r)
def Bf (r : ℕ) : Form := mf (lastRow r + 1) (ends r)
def Af (r : ℕ) : Form := fun u => if above r = 1 then Bf r u else Df r u
def whole (r k : ℕ) (n : ℕ × ℕ → ℝ) : ℝ := ch (Cf r) (Df r) (Af r) (Bf r) k (col n)

lemma gam_nonneg : 0 ≤ gam := by unfold gam; /-> ⊢ 0 ≤ gsq ^ 2 / 2 -/ positivity

lemma forms_pq (F : Facts) {r : ℕ} (hr : r < 4) : PQ (Cf r) ∧ PQ (Df r) ∧ PQ (Af r) ∧ PQ (Bf r) := by
  obtain ⟨s, e, -⟩ := F.2.2.2.2.2.2.2.2.2.2.2.1 r hr
  --> s : ∀ x < 4, 0 ≤ side r x;  e : psd (lastRow r + 1) fun i j => ends r i j
  have d : PQ (Df r) := sqs_pq gam_nonneg (s 1 (by omega)) (s 3 (by omega)) _
  have b : PQ (Bf r) := ⟨mf_quad _ _, e⟩
  refine ⟨line_pq gam_nonneg (s 0 (by omega)) (s 2 (by omega)) _, d, ?_, b⟩
  --> ⊢ PQ (Af r)
  unfold Af; split_ifs; /-> h✝ : above r = 1  ⊢ PQ fun u => Bf r u -/ exacts [b, d]

lemma ch_local (r k : ℕ) {n m : ℕ → ℕ → ℝ} (h : ∀ x ≤ k, ∀ y < lastRow r + 1, n x y = m x y) :
    ch (Cf r) (Df r) (Af r) (Bf r) k n = ch (Cf r) (Df r) (Af r) (Bf r) k m := by
  have L : ∀ u v : ℕ → ℝ, (∀ y < lastRow r + 1, u y = v y) → Cf r u = Cf r v ∧ Df r u = Df r v ∧ Bf r u = Bf r v := by
    intro u v h
    --> u v : ℕ → ℝ;  h : ∀ y < lastRow r + 1, u y = v y
    refine ⟨?_, ?_, mf_congr h⟩ <;> simp only [Cf, Df, line, sqs, h 0 (by omega), h (lastRow r) (by omega)] <;> congr 3
    --> ⊢ ∑ x ∈ range (lastRow r), (u x - u (x + 1)) ^ 2 = ∑ x ∈ range (lastRow r), (v x - v (x + 1)) ^ 2
    · exact sum_congr rfl fun y hy => by rw [h y (by grind), h (y + 1) (by grind)]
    --> ⊢ ∑ x ∈ range (lastRow r + 1), u x ^ 2 = ∑ x ∈ range (lastRow r + 1), v x ^ 2
    · exact sum_congr rfl fun y hy => by rw [h y (by grind)]
  simp only [ch, Af, L _ _ (h 0 (by omega)), L _ _ (h k le_rfl)]
  --> ⊢ (if above r = 1 then Bf r (m 0) else Df r (m 0)) + ∑ x ∈ range (k + 1), Cf r (n x) + ∑ x ∈ range k, Df r (n x - n (x + 1)) + Bf r (m k) = (if above r = 1 then Bf r (m 0) else Df r (m 0)) + ∑ x ∈ range (k + 1), Cf r (m x) + ∑ x ∈ range k, Df r (m x - m (x + 1)) + Bf r (m k)
  congr 2
  --> ⊢ (if above r = 1 then Bf r (m 0) else Df r (m 0)) + ∑ x ∈ range (k + 1), Cf r (n x) = (if above r = 1 then Bf r (m 0) else Df r (m 0)) + ∑ x ∈ range (k + 1), Cf r (m x)
  · congr 1; /-> ⊢ ∑ x ∈ range (k + 1), Cf r (n x) = ∑ x ∈ range (k + 1), Cf r (m x) -/ exact sum_congr rfl fun x hx => (L _ _ (h x (by grind))).1
  --> ⊢ ∑ x ∈ range k, Df r (n x - n (x + 1)) = ∑ x ∈ range k, Df r (m x - m (x + 1))
  · exact sum_congr rfl fun x hx => (L _ _ fun y hy => by simp only [Pi.sub_apply, h x (by grind) y hy, h (x + 1) (by grind) y hy]).2.1

lemma exact_eq (F : Facts) {r : ℕ} (hr : r < 4) (k N : ℕ) (f : ℕ → ℕ × ℕ) (z : ℕ → ℝ) :
    mf N (fun i j => Numerics.exact r k (f i).1 (f i).2 (f j).1 (f j).2) z = whole r k (∑ i ∈ range N, z i • ev (f i)) := by
  obtain ⟨c, d, a, b⟩ := forms_pq F hr
  --> c : PQ (Cf r);  d : PQ (Df r);  a : PQ (Af r);  b : PQ (Bf r)
  have e : ∀ (p q : ℕ × ℕ) g, form r k p.1 p.2 q.1 q.2 g = whole r k fun t => ev p t + g * ev q t := fun _ _ _ => by
    --> x✝² x✝¹ : ℕ × ℕ;  x✝ : ℝ
    --> ⊢ form r k x✝².1 x✝².2 x✝¹.1 x✝¹.2 x✝ = whole r k fun t => ev x✝² t + x✝ * ev x✝¹ t
    simp only [form, whole, col, ch, Af, Bf, Cf, Df, line, sqs, mf, ev, Pi.sub_apply, Prod.ext_iff]
  rw [Quad.expand (Q := whole r k) (ch_pq c d a b k).1]
  --> ⊢ … = ∑ i ∈ range N, ∑ j ∈ range N, z i * pol (whole r k) (ev (f i)) (ev (f j)) * z j
  simp only [mf, Numerics.exact, e, one_mul, neg_one_mul, ← sub_eq_add_neg, pol, Pi.add_def, Pi.sub_def]

/-- The same pattern, with most of the first two columns also fixed at zero. -/
def notched (t n x y : ℕ) : Prop := comb t x y ∧ (2 ≤ x ∨ n ≤ y + 2 * x)
lemma notched_zero (t : ℕ) : notched t 0 = comb t := by ext; /-> ⊢ notched t 0 x✝¹ x✝ ↔ comb t x✝¹ x✝ -/ simp [notched]

lemma notched_le {C D : Form} (hC : PQ C) (hD : PQ D) (t n w k : ℕ) :
    EM (notched t n) w C D D D k ≤ EM (comb t) w C D D D k + 2 * w := by
  have sub : rect (notched t n) w 0 k ⊆ rect (comb t) w 0 k := by intro p; simp only [mem_rect, notched]; /-> p : ℕ × ℕ  ⊢ 0 ≤ p.1 ∧ p.1 ≤ k ∧ p.2 < w ∧ comb t p.1 p.2 ∧ (2 ≤ p.1 ∨ n ≤ p.2 + 2 * p.1) → 0 ≤ p.1 ∧ p.1 ≤ k ∧ p.2 < w ∧ comb t p.1 p.2 -/ tauto
  have b := pin sub (ch_pq hC hD hD hD k).1 (ch_pq hC hD hD hD _).2
  --> b : (G (fun x => 1) (rect (notched t n) w 0 k) fun n => ch C D D D k (col n)) ≤ (G (fun x => 1) (rect (comb t) w 0 k) fun n => ch C D D D k (col n)) + (↑(#(rect (comb t) w 0 k)) - ↑(#(rect (notched t n) w 0 k)))
  have d := card_le_card (s := rect (comb t) w 0 k \ rect (notched t n) w 0 k) (t := range 2 ×ˢ range w) (by
    --> ⊢ rect (comb t) w 0 k \ rect (notched t n) w 0 k ⊆ range 2 ×ˢ range w
    intro p; simp only [mem_sdiff, mem_rect, mem_product, mem_range, notched, comb]; /-> p : ℕ × ℕ  ⊢ (0 ≤ p.1 ∧ p.1 ≤ k ∧ p.2 < w ∧ (t ≠ 1 ∨ p.2 ≠ 0 ∨ p.1 % 2 = 1)) ∧ ¬(0 ≤ p.1 ∧ p.1 ≤ k ∧ p.2 < w ∧ (t ≠ 1 ∨ p.2 ≠ 0 ∨ p.1 % 2 = 1) ∧ (2 ≤ p.1 ∨ n ≤ p.2 + 2 * p.1)) → p.1 < 2 ∧ p.2 < w -/ omega)
  --> d : #(rect (comb t) w 0 k \ rect (notched t n) w 0 k) ≤ #(range 2 ×ˢ range w)
  rw [card_sdiff_of_subset sub, card_product, card_range, card_range, Nat.sub_le_iff_le_add, ← Nat.cast_le (α := ℝ)] at d
  --> d : ↑(#(rect (comb t) w 0 k)) ≤ ↑(2 * w + #(rect (notched t n) w 0 k))
  change EM _ _ _ _ _ _ _ ≤ EM _ _ _ _ _ _ _ + _ at b
  --> b : EM (notched t n) w C D D D k ≤ EM (comb t) w C D D D k + …
  push_cast at d
  --> d : ↑(#(rect (comb t) w 0 k)) ≤ 2 * ↑w + ↑(#(rect (notched t n) w 0 k))
  linarith

lemma cluster_ok (F : Facts) {r x : ℕ} (hr : r < 4) (hx : x < 2) :
    (above r = x → EM (notched (teeth r) (notch r)) (lastRow r + 1) (Cf r) (Df r) (Af r) (Bf r) (lastCol r + extra r * x) ≤ ub (pairOf r x)) ∧
    (above r ≠ x → lb (pairOf r x) ≤ EM (notched (teeth r) (notch r)) (lastRow r + 1) (Cf r) (Df r) (Af r) (Bf r) (lastCol r + extra r * x)) := by
  obtain ⟨c, d, a, b⟩ := forms_pq F hr
  --> c : PQ (Cf r);  d : PQ (Df r);  a : PQ (Af r);  b : PQ (Bf r)
  obtain ⟨hk, h1, h2, p⟩ := (F.2.2.2.2.2.2.2.2.2.2.2.1 r hr).2.2.2.1 x hx
  --> hk : pairOf r x < nodes
  --> h1 : ∀ i < size (pairOf r x), Jv (pairOf r x) i = 1 ∧ atX r x i ≤ lastCol r + extra r * x ∧ atY r x i < lastRow r + 1 ∧ present r (atX r x i) (atY r x i) = 1 ∧ number r x (atX r x i) (atY r x i) = i
  --> h2 : ∀ a < lastCol r + extra r * x + 1, ∀ b < lastRow r + 1, present r a b ≠ 1 ∨ number r x a b < size (pairOf r x) ∧ atX r x (number r x a b) = a ∧ atY r x (number r x a b) = b
  --> p : if above r = x then psd (size (pairOf r x)) fun i j => Qm (pairOf r x) i j - wanted r x i j else psd (size (pairOf r x)) fun i j => wanted r x i j - Qm (pairOf r x) i j
  have pr : ∀ a b, present r a b = 1 ↔ notched (teeth r) (notch r) a b := fun _ _ => ⟨of_ite, fun h => if_pos h⟩
  have ex : ∀ z, mf (size (pairOf r x)) (wanted r x) z = _ := exact_eq F hr (lastCol r + extra r * x) _ fun i => (atX r x i, atY r x i)
  --> ex : ∀ (z : ℕ → ℝ), mf (size (pairOf r x)) (wanted r x) z = whole r (lastCol r + extra r * x) (∑ i ∈ range (size (pairOf r x)), z i • ev (atX r x i, atY r x i))
  have bij : Set.BijOn (fun i => (atX r x i, atY r x i)) ↑(range (size (pairOf r x)))
      ↑(rect (notched (teeth r) (notch r)) (lastRow r + 1) 0 (lastCol r + extra r * x)) := by
    refine ⟨fun i hi => ?_, fun i hi j hj h => ?_, fun p hp => ?_⟩
    --> i : ℕ;  hi : i ∈ ↑(range (size (pairOf r x)))  ⊢ (fun i => (atX r x i, atY r x i)) i ∈ …
    · obtain ⟨-, a, b, c, -⟩ := h1 i (mem_range.1 hi)
      --> a : atX r x i ≤ lastCol r + extra r * x;  b : atY r x i < lastRow r + 1
      --> c : present r (atX r x i) (atY r x i) = 1
      exact mem_rect.2 ⟨Nat.zero_le _, a, b, (pr _ _).1 c⟩
    --> i : ℕ;  hi : i ∈ ↑(range (size (pairOf r x)));  j : ℕ;  hj : j ∈ ↑(range (size (pairOf r x)))
    --> h : (fun i => (atX r x i, atY r x i)) i = (fun i => (atX r x i, atY r x i)) j  ⊢ i = j
    · rw [← (h1 i (mem_range.1 hi)).2.2.2.2, (Prod.mk.inj h).1, (Prod.mk.inj h).2, (h1 j (mem_range.1 hj)).2.2.2.2]
    --> p : ℕ × ℕ;  hp : p ∈ ↑(rect (notched (teeth r) (notch r)) (lastRow r + 1) 0 (lastCol r + extra r * x))
    --> ⊢ p ∈ (fun i => (atX r x i, atY r x i)) '' ↑(range (size (pairOf r x)))
    · obtain ⟨-, a, b, c⟩ := mem_rect.1 hp
      --> a : p.1 ≤ lastCol r + extra r * x;  b : p.2 < lastRow r + 1;  c : notched (teeth r) (notch r) p.1 p.2
      obtain ⟨u, v, w⟩ := (h2 p.1 (by omega) p.2 b).resolve_left (not_not.2 ((pr _ _).2 c))
      --> u : number r x p.1 p.2 < size (pairOf r x);  v : atX r x (number r x p.1 p.2) = p.1
      --> w : atY r x (number r x p.1 p.2) = p.2
      exact ⟨_, mem_range.2 u, Prod.ext v w⟩
  have e : EM (notched (teeth r) (notch r)) (lastRow r + 1) (Cf r) (Df r) (Af r) (Bf r) (lastCol r + extra r * x) =
      Gn (size (pairOf r x)) (Jv (pairOf r x)) (wanted r x) := by
    refine G_map _ bij (fun i hi => (h1 i (mem_range.1 hi)).1.symm) fun n hn => ?_
    --> n : ℕ × ℕ → ℝ
    --> hn : n ∈ lat (rect (notched (teeth r) (notch r)) (lastRow r + 1) 0 (lastCol r + extra r * x))
    --> ⊢ ch (Cf r) (Df r) (Af r) (Bf r) (lastCol r + extra r * x) (col n) = mf (size (pairOf r x)) (wanted r x) (pull (range (size (pairOf r x))) (fun i => (atX r x i, atY r x i)) n)
    rw [ex]
    --> ⊢ … = whole r (lastCol r + extra r * x) (∑ i ∈ range (size (pairOf r x)), pull (range (size (pairOf r x))) (fun i => (atX r x i, atY r x i)) n i • ev (atX r x i, atY r x i))
    refine congrArg (whole r _) ?_
    --> ⊢ n = ∑ i ∈ range (size (pairOf r x)), …
    rw [sum_nbij _ bij.mapsTo bij.injOn bij.surjOn (g := fun p => n p • ev p) fun i hi => by rw [pull, if_pos hi]]
    --> ⊢ n = ∑ x ∈ rect (notched (teeth r) (notch r)) (lastRow r + 1) 0 (lastCol r + extra r * x), n x • ev x
    ext p
    --> p : ℕ × ℕ
    --> ⊢ n p = (∑ x ∈ rect (notched (teeth r) (notch r)) (lastRow r + 1) 0 (lastCol r + extra r * x), n x • ev x) p
    have := hn.2 p
    --> this : p ∉ rect (notched (teeth r) (notch r)) (lastRow r + 1) 0 (lastCol r + extra r * x) → n p = 0
    simp only [Finset.sum_apply, Pi.smul_apply, ev, smul_eq_mul, mul_ite, mul_one, mul_zero, sum_ite_eq]
    --> ⊢ n p = if p ∈ rect (notched (teeth r) (notch r)) (lastRow r + 1) 0 (lastCol r + extra r * x) then n p else 0
    split_ifs with h; /-> h : p ∈ rect (notched (teeth r) (notch r)) (lastRow r + 1) 0 (lastCol r + extra r * x)  ⊢ n p = n p -/ exacts [rfl, this h]
  rw [e]
  --> ⊢ (above r = x → Gn (size (pairOf r x)) (Jv (pairOf r x)) (wanted r x) ≤ ub (pairOf r x)) ∧ (above r ≠ x → lb (pairOf r x) ≤ Gn (size (pairOf r x)) (Jv (pairOf r x)) (wanted r x))
  constructor <;> intro h
  --> h : above r = x  ⊢ Gn (size (pairOf r x)) (Jv (pairOf r x)) (wanted r x) ≤ ub (pairOf r x)
  · rw [if_pos h] at p
    --> p : psd (size (pairOf r x)) fun i j => Qm (pairOf r x) i j - wanted r x i j
    refine le_trans (gs_mono (lat _).zero_mem (fun z => (ch_nonneg c d a b _ _).trans_eq (ex z).symm) subset_rfl fun z => ?_) (ub_ok F hk)
    --> z : ℕ → ℝ  ⊢ mf (size (pairOf r x)) (wanted r x) z ≤ mf (size (pairOf r x)) (Qm (pairOf r x)) z
    have : 0 ≤ mf _ _ z := p z
    --> this : 0 ≤ mf (size (pairOf r x)) (fun i j => Qm (pairOf r x) i j - wanted r x i j) z
    rwa [mf_sub, sub_nonneg] at this
  --> h : above r ≠ x  ⊢ lb (pairOf r x) ≤ Gn (size (pairOf r x)) (Jv (pairOf r x)) (wanted r x)
  · rw [if_neg h] at p
    --> p : psd (size (pairOf r x)) fun i j => wanted r x i j - Qm (pairOf r x) i j
    refine (lb_ok F hk).trans (gs_mono (lat _).zero_mem (F.1 _ hk).1 subset_rfl fun z => ?_)
    --> z : ℕ → ℝ  ⊢ mf (size (pairOf r x)) (Qm (pairOf r x)) z ≤ mf (size (pairOf r x)) (wanted r x) z
    have : 0 ≤ mf _ _ z := p z
    --> this : 0 ≤ mf (size (pairOf r x)) (fun i j => wanted r x i j - Qm (pairOf r x) i j) z
    rwa [mf_sub, sub_nonneg] at this

lemma comb_zero (x y : ℕ) : comb 0 x y := .inl zero_ne_one

lemma strip_lower (F : Facts) {r : ℕ} (hr : r < 4) (h : above r = 0) : ∃ p : ℝ, ∀ᶠ k : ℕ in Filter.atTop,
    (2 * k + 2) * Numerics.slope r + p ≤ stripM (teeth r) gam (side r 0) (side r 1) (side r 2) (side r 3) (lastRow r) (2 * k + 1) := by
  obtain ⟨c, d, a, b⟩ := forms_pq F hr
  --> c : PQ (Cf r);  d : PQ (Df r);  a : PQ (Af r);  b : PQ (Bf r)
  have n1 : above r ≠ 1 := by omega
  have e : Af r = Df r := funext fun _ => if_neg n1
  have u := (cluster_ok F hr two_pos).1 h
  --> u : EM (notched (teeth r) (notch r)) (lastRow r + 1) (Cf r) (Df r) (Af r) (Bf r) (lastCol r + extra r * 0) ≤ ub (pairOf r 0)
  have l := (cluster_ok F hr one_lt_two).2 n1
  --> l : lb (pairOf r 1) ≤ EM (notched (teeth r) (notch r)) (lastRow r + 1) (Cf r) (Df r) (Af r) (Bf r) (lastCol r + extra r * 1)
  rw [e] at u l
  --> u : EM (notched (teeth r) (notch r)) (lastRow r + 1) (Cf r) (Df r) (Df r) (Bf r) (lastCol r + extra r * 0) ≤ ub (pairOf r 0)
  --> l : lb (pairOf r 1) ≤ EM (notched (teeth r) (notch r)) (lastRow r + 1) (Cf r) (Df r) (Df r) (Bf r) (lastCol r + extra r * 1)
  rw [mul_one] at l
  --> l : lb (pairOf r 1) ≤ EM (notched (teeth r) (notch r)) (lastRow r + 1) (Cf r) (Df r) (Df r) (Bf r) (lastCol r + extra r)
  obtain ⟨-, -, ric, -, np, nt⟩ := F.2.2.2.2.2.2.2.2.2.2.2.1 r hr
  --> ric : if above r = 1 then lastCol r % 2 = 1 ∧ teeth r = 0 ∨ lastCol r % 2 = 0 ∧ extra r % 2 = 0 else (teeth r = 0 ∨ extra r % 2 = 0) ∧ psd (2 * (lastRow r + 1)) fun i j => twoCols r 1 i j - twoCols r 0 i j
  --> np : 0 < extra r;  nt : notch r = 0 ∨ above r = 0 ∧ 0 < lastCol r
  rw [if_neg n1] at ric
  --> ric : (teeth r = 0 ∨ extra r % 2 = 0) ∧ psd (2 * (lastRow r + 1)) fun i j => twoCols r 1 i j - twoCols r 0 i j
  obtain ⟨per, ric⟩ := ric
  --> per : teeth r = 0 ∨ extra r % 2 = 0
  --> ric : psd (2 * (lastRow r + 1)) fun i j => twoCols r 1 i j - twoCols r 0 i j
  refine ⟨-(lastCol r + 1) * Numerics.slope r - (lastCol r + extra r) * (lastRow r + 1) - (extra r - 1) * |Numerics.slope r| - 2 * (lastRow r + 1), ?_⟩
  --> ⊢ ∀ᶠ (k : ℕ) in Filter.atTop, (2 * ↑k + 2) * Numerics.slope r + (-(↑(lastCol r) + 1) * Numerics.slope r - (↑(lastCol r) + ↑(extra r)) * (↑(lastRow r) + 1) - (↑(extra r) - 1) * |Numerics.slope r| - 2 * (↑(lastRow r) + 1)) ≤ …
  filter_upwards [Filter.eventually_ge_atTop (lastCol r)] with k hk
  --> k : ℕ;  hk : lastCol r ≤ k
  refine le_of_add_le_add_right (le_trans ?_ (notched_le c d (teeth r) (notch r) (lastRow r + 1) (2 * k + 1)))
  --> ⊢ … + 2 * ↑(lastRow r + 1) ≤ EM (notched (teeth r) (notch r)) (lastRow r + 1) (Cf r) (Df r) (Df r) (Df r) (2 * k + 1)
  refine le_of_eq_of_le ?_ (masked_lower (μ := notched (teeth r) (notch r)) (w := lastRow r + 1) c d b (fun u v => ?_) (lastCol r) _ np
    (by unfold notched comb; clear * - per nt; omega) (by unfold notched comb; clear * - per nt; omega) (s := Numerics.slope r)
    (by rw [Numerics.slope, if_neg n1, mul_div_cancel₀ _ (by positivity)]; exact sub_le_sub l u) _ (by omega))
  --> ⊢ … = (↑(2 * k + 1) - ↑(lastCol r)) * Numerics.slope r - (↑(lastCol r) + ↑(extra r)) * ↑(lastRow r + 1) - (↑(extra r) - 1) * |Numerics.slope r|
  · push_cast; /-> ⊢ … + 2 * (↑(lastRow r) + 1) = (2 * ↑k + 1 - ↑(lastCol r)) * Numerics.slope r - (↑(lastCol r) + ↑(extra r)) * (↑(lastRow r) + 1) - … -/ ring
  --> u v : ℕ → ℝ  ⊢ Bf r u ≤ Df r (u - v) + Cf r v + Bf r v
  have : 0 ≤ mf _ _ _ := ric fun t => (if t % 2 = 0 then u else v) (t / 2)
  --> this : 0 ≤ mf (2 * (lastRow r + 1)) (fun i j => twoCols r 1 i j - twoCols r 0 i j) fun i => (if i % 2 = 0 then u else v) (i / 2)
  have f : ∀ k ≤ 1, mf (2 * (lastRow r + 1)) (twoCols r k) (fun t => (if t % 2 = 0 then u else v) (t / 2)) =
      ch (Cf r) (Df r) (Af r) (Bf r) k fun x => if x = 0 then u else v := by
    refine fun k hk => (exact_eq F hr k _ (fun i => (i % 2, i / 2)) _).trans (ch_local r k fun x hx y hy => ?_)
    --> hk✝ : lastCol r ≤ k✝;  hk : k ≤ 1;  x : ℕ;  hx : x ≤ k;  y : ℕ;  hy : y < lastRow r + 1
    --> ⊢ col (∑ i ∈ range (2 * (lastRow r + 1)), (if i % 2 = 0 then u else v) (i / 2) • ev (i % 2, i / 2)) x y = (if x = 0 then u else v) y
    have : ∀ i, (x, y) = (i % 2, i / 2) ↔ x + 2 * y = i := fun i => by rw [Prod.mk.injEq]; clear * - hx hk; /-> i : ℕ  ⊢ x = i % 2 ∧ y = i / 2 ↔ x + 2 * y = i -/ omega
    simp only [col, Finset.sum_apply, Pi.smul_apply, ev, smul_eq_mul, mul_ite, mul_one, mul_zero, this, sum_ite_eq]
    --> ⊢ (if x + 2 * y ∈ range (2 * (lastRow r + 1)) then (if (x + 2 * y) % 2 = 0 then u else v) ((x + 2 * y) / 2) else 0) = (if x = 0 then u else v) y
    rw [if_pos (mem_range.2 (by omega)), show (x + 2 * y) % 2 = x by omega, show (x + 2 * y) / 2 = y by omega]
  rw [mf_sub, f 1 le_rfl, f 0 (by omega)] at this
  --> this : 0 ≤ (ch (Cf r) (Df r) (Af r) (Bf r) 1 fun x => if x = 0 then u else v) - ch (Cf r) (Df r) (Af r) (Bf r) 0 fun x => if x = 0 then u else v
  simp [ch, sum_range_succ] at this
  --> this : Af r u + Cf r u + Bf r u ≤ Af r u + (Cf r u + Cf r v) + Df r (u - v) + Bf r v
  linarith

lemma strip_upper (F : Facts) {r : ℕ} (hr : r < 4) (h : above r = 1) : ∃ p : ℝ, ∀ᶠ k : ℕ in Filter.atTop,
    stripM (teeth r) gam (side r 0) (side r 1) (side r 2) (side r 3) (lastRow r) (2 * k + 1) ≤ (2 * k + 2) * Numerics.slope r + p := by
  obtain ⟨c, d, a, b⟩ := forms_pq F hr
  --> c : PQ (Cf r);  d : PQ (Df r);  a : PQ (Af r);  b : PQ (Bf r)
  have e : Af r = Bf r := funext fun _ => if_pos h
  have u := (cluster_ok F hr one_lt_two).1 h
  --> u : EM (notched (teeth r) (notch r)) (lastRow r + 1) (Cf r) (Df r) (Af r) (Bf r) (lastCol r + extra r * 1) ≤ ub (pairOf r 1)
  have l := (cluster_ok F hr two_pos).2 (by omega)
  --> l : lb (pairOf r 0) ≤ EM (notched (teeth r) (notch r)) (lastRow r + 1) (Cf r) (Df r) (Af r) (Bf r) (lastCol r + extra r * 0)
  obtain ⟨-, -, kind, -, np, nt⟩ := F.2.2.2.2.2.2.2.2.2.2.2.1 r hr
  --> kind : if above r = 1 then lastCol r % 2 = 1 ∧ teeth r = 0 ∨ lastCol r % 2 = 0 ∧ extra r % 2 = 0 else (teeth r = 0 ∨ extra r % 2 = 0) ∧ psd (2 * (lastRow r + 1)) fun i j => twoCols r 1 i j - twoCols r 0 i j
  --> np : 0 < extra r;  nt : notch r = 0 ∨ above r = 0 ∧ 0 < lastCol r
  rw [if_pos h] at kind
  --> kind : lastCol r % 2 = 1 ∧ teeth r = 0 ∨ lastCol r % 2 = 0 ∧ extra r % 2 = 0
  have s := (sub_le_sub u l).trans_eq (show _ = extra r * Numerics.slope r by rw [Numerics.slope, if_pos h, mul_div_cancel₀ _ (by positivity)])
  --> s : EM (notched (teeth r) (notch r)) (lastRow r + 1) (Cf r) (Df r) (Af r) (Bf r) (lastCol r + extra r * 1) - EM (notched (teeth r) (notch r)) (lastRow r + 1) (Cf r) (Df r) (Af r) (Bf r) (lastCol r + extra r * 0) ≤ ↑(extra r) * Numerics.slope r
  rw [e, mul_one, mul_zero, add_zero, show notch r = 0 by clear * - nt h; omega, notched_zero] at s
  --> s : EM (comb (teeth r)) (lastRow r + 1) (Cf r) (Df r) (Bf r) (Bf r) (lastCol r + extra r) - EM (comb (teeth r)) (lastRow r + 1) (Cf r) (Df r) (Bf r) (Bf r) (lastCol r) ≤ ↑(extra r) * Numerics.slope r
  obtain ⟨odd, t⟩ | ⟨e1, e2⟩ := kind
  --> odd : lastCol r % 2 = 1;  t : teeth r = 0
  · obtain ⟨m, hm⟩ : ∃ m, lastCol r = 2 * m + 1 := ⟨lastCol r / 2, by omega⟩
    simp only [hm, t, stripM, EM_all comb_zero] at s ⊢
    --> s : EC (lastRow r + 1) (Cf r) (Df r) (Bf r) (Bf r) (2 * m + 1 + extra r) - EC (lastRow r + 1) (Cf r) (Df r) (Bf r) (Bf r) (2 * m + 1) ≤ ↑(extra r) * Numerics.slope r
    --> ⊢ ∃ p, ∀ᶠ (k : ℕ) in Filter.atTop, EC (lastRow r + 1) (line gam (side r 0) (side r 2) (lastRow r)) (sqs gam (side r 1) (side r 3) (lastRow r)) (sqs gam (side r 1) (side r 3) (lastRow r)) (sqs gam (side r 1) (side r 3) (lastRow r)) (2 * k + 1) ≤ (2 * ↑k + 2) * Numerics.slope r + p
    obtain ⟨m, hm⟩ := exists_step_le c d b m _ np s
    --> hm✝ : lastCol r = 2 * m✝ + 1
    --> s : EC (lastRow r + 1) (Cf r) (Df r) (Bf r) (Bf r) (2 * m✝ + 1 + extra r) - EC (lastRow r + 1) (Cf r) (Df r) (Bf r) (Bf r) (2 * m✝ + 1) ≤ ↑(extra r) * Numerics.slope r
    --> hm : EC (lastRow r + 1) (Cf r) (Df r) (Bf r) (Bf r) (2 * (m + 1) + 1) - EC (lastRow r + 1) (Cf r) (Df r) (Bf r) (Bf r) (2 * m + 1) ≤ 2 * Numerics.slope r
    refine ⟨2 * (lastRow r + 1) - 2 * m * Numerics.slope r, ?_⟩
    --> ⊢ ∀ᶠ (k : ℕ) in Filter.atTop, … ≤ (2 * ↑k + 2) * Numerics.slope r + (2 * (↑(lastRow r) + 1) - 2 * ↑m * Numerics.slope r)
    filter_upwards [Filter.eventually_ge_atTop m] with k hk
    --> k : ℕ;  hk : m ≤ k
    refine (chain_upper (w := lastRow r + 1) c d b m hm k hk).trans_eq ?_
    --> ⊢ 2 * (↑k + 1 - ↑m) * Numerics.slope r + 2 * ↑(lastRow r + 1) = …
    push_cast; /-> ⊢ … + 2 * (↑(lastRow r) + 1) = … -/ ring
  --> e1 : lastCol r % 2 = 0;  e2 : extra r % 2 = 0
  · obtain ⟨m, hm⟩ : ∃ m, lastCol r = 2 * m := ⟨lastCol r / 2, by omega⟩
    obtain ⟨n, hn⟩ : ∃ n, extra r = 2 * n := ⟨extra r / 2, by omega⟩
    rw [hm, hn, ← mul_add] at s
    --> s : EM (comb (teeth r)) (lastRow r + 1) (Cf r) (Df r) (Bf r) (Bf r) (2 * (m + n)) - EM (comb (teeth r)) (lastRow r + 1) (Cf r) (Df r) (Bf r) (Bf r) (2 * m) ≤ ↑(2 * n) * Numerics.slope r
    exact masked_upper c d b (fun x x' y h => by rw [comb, comb, h]) m n (by omega) (s.trans_eq (by push_cast; /-> ⊢ 2 * ↑n * Numerics.slope r = ↑n * (2 * Numerics.slope r) -/ ring))

theorem both (F : Facts) {lo hi : ℝ} (hg : couplingSquared = gsq) (hc : 0 < couplingSquared)
    (hl : lo * gsq < Numerics.slope 0 - Numerics.slope 1) (hh : Numerics.slope 2 - Numerics.slope 3 < hi * gsq) : Claim lo ∧ ¬Claim hi := by
  obtain ⟨⟨u1, a0, a1, m0, s, s1, s2⟩, ⟨u2, u3, a2, a3, m2, odd, t2, t3, t⟩, -⟩ := F.2.2.2.2.2.2.2.2.2.2.2.2
  --> u1 : teeth 1 = teeth 0;  a0 : above 0 = 0;  a1 : above 1 = 1;  m0 : lastRow 0 = lastRow 1 + 1
  --> s : ∀ r < 2, side r 0 = 1 ∧ side r 1 = 0 ∧ side r 2 = 0;  s1 : side 1 3 = side 0 3
  --> s2 : 4 * side 0 3 * (1 + side 0 3) ≤ 1;  u2 : teeth 2 = 0;  u3 : teeth 3 = 0;  a2 : above 2 = 1
  --> a3 : above 3 = 0;  m2 : lastRow 2 = lastRow 3 + 1;  odd : lastRow 3 % 2 = 1;  t2 : side 2 2 = side 2 0
  --> t3 : side 2 3 = side 2 1;  t : ∀ x < 4, side 3 x = side 2 x
  have nn := fun r hr => (F.2.2.2.2.2.2.2.2.2.2.2.1 r hr).1
  --> nn : ∀ r < 4, ∀ x < 4, 0 ≤ side r x
  have e : couplingSquared ^ 2 / 2 = gam := by rw [hg, gam]
  rw [← hg] at hl hh
  --> hl : lo * couplingSquared < Numerics.slope 0 - Numerics.slope 1
  --> hh : Numerics.slope 2 - Numerics.slope 3 < hi * couplingSquared
  refine ⟨claim_of_square hc hl ?_, not_claim_of_square hc hh ?_⟩ <;> rw [e]
  --> ⊢ ∃ x y, ∀ᶠ (k : ℕ) in Filter.atTop, (2 * ↑k + 2) ^ 2 * (Numerics.slope 0 - Numerics.slope 1) + (2 * ↑k + 2) * x + y ≤ strip gam 1 0 1 0 (2 * k + 1) (2 * k + 1)
  · obtain ⟨p, hp⟩ := strip_lower F (by omega) a0
    --> p : ℝ
    --> hp : ∀ᶠ (k : ℕ) in Filter.atTop, (2 * ↑k + 2) * Numerics.slope 0 + p ≤ stripM (teeth 0) gam (side 0 0) (side 0 1) (side 0 2) (side 0 3) (lastRow 0) (2 * k + 1)
    obtain ⟨q, hq⟩ := strip_upper F (by omega) a1
    --> q : ℝ
    --> hq : ∀ᶠ (k : ℕ) in Filter.atTop, stripM (teeth 1) gam (side 1 0) (side 1 1) (side 1 2) (side 1 3) (lastRow 1) (2 * k + 1) ≤ (2 * ↑k + 2) * Numerics.slope 1 + q
    simp only [s 0 (by omega), s 1 (by omega), s1, m0, u1] at hp hq
    --> hp : ∀ᶠ (k : ℕ) in Filter.atTop, (2 * ↑k + 2) * Numerics.slope 0 + p ≤ stripM (teeth 0) gam 1 0 0 (side 0 3) (lastRow 1 + 1) (2 * k + 1)
    --> hq : ∀ᶠ (k : ℕ) in Filter.atTop, stripM (teeth 0) gam 1 0 0 (side 0 3) (lastRow 1) (2 * k + 1) ≤ (2 * ↑k + 2) * Numerics.slope 1 + q
    exact square_ge gam_nonneg (nn 0 (by omega) 3 (by omega)) s2 _ _ hp hq
  --> ⊢ ∃ x y, ∀ᶠ (k : ℕ) in Filter.atTop, strip gam 1 0 1 0 (2 * k + 1) (2 * k + 1) ≤ (2 * ↑k + 2) ^ 2 * (Numerics.slope 2 - Numerics.slope 3) + (2 * ↑k + 2) * x + y
  · obtain ⟨p, hp⟩ := strip_upper F (by omega) a2
    --> p : ℝ
    --> hp : ∀ᶠ (k : ℕ) in Filter.atTop, stripM (teeth 2) gam (side 2 0) (side 2 1) (side 2 2) (side 2 3) (lastRow 2) (2 * k + 1) ≤ (2 * ↑k + 2) * Numerics.slope 2 + p
    obtain ⟨q, hq⟩ := strip_lower F (by omega) a3
    --> q : ℝ
    --> hq : ∀ᶠ (k : ℕ) in Filter.atTop, (2 * ↑k + 2) * Numerics.slope 3 + q ≤ stripM (teeth 3) gam (side 3 0) (side 3 1) (side 3 2) (side 3 3) (lastRow 3) (2 * k + 1)
    obtain ⟨m, hm⟩ : ∃ m, lastRow 3 = 2 * m + 1 := ⟨lastRow 3 / 2, by omega⟩
    simp only [t 0 (by omega), t 1 (by omega), t 2 (by omega), t 3 (by omega), t2, t3, m2, hm, u2, u3, stripM, EM_all comb_zero] at hp hq
    --> hp : ∀ᶠ (k : ℕ) in Filter.atTop, EC (2 * m + 1 + 1 + 1) (line gam (side 2 0) (side 2 0) (2 * m + 1 + 1)) (sqs gam (side 2 1) (side 2 1) (2 * m + 1 + 1)) (sqs gam (side 2 1) (side 2 1) (2 * m + 1 + 1)) (sqs gam (side 2 1) (side 2 1) (2 * m + 1 + 1)) (2 * k + 1) ≤ (2 * ↑k + 2) * Numerics.slope 2 + p
    --> hq : ∀ᶠ (k : ℕ) in Filter.atTop, (2 * ↑k + 2) * Numerics.slope 3 + q ≤ EC (2 * m + 1 + 1) (line gam (side 2 0) (side 2 0) (2 * m + 1)) (sqs gam (side 2 1) (side 2 1) (2 * m + 1)) (sqs gam (side 2 1) (side 2 1) (2 * m + 1)) (sqs gam (side 2 1) (side 2 1) (2 * m + 1)) (2 * k + 1)
    exact square_upper gam_nonneg (nn 2 (by omega) 0 (by omega)) (nn 2 (by omega) 1 (by omega)) m hp hq

end U1
end

theorem main : Facts → Claim (-0.232545433632880) ∧ ¬Claim (-0.232545397797424) :=
  fun F => U1.both F (by norm_num [couplingSquared, Numerics.gsq]) (by norm_num [couplingSquared])
    F.2.2.2.2.2.2.2.2.2.2.2.2.2.2.1 F.2.2.2.2.2.2.2.2.2.2.2.2.2.2.2.1
```
